# Entropy of an ice model with sources and sinks on the cubic lattice: bounds proved in Lean

## Problem

Each bond of the cubic lattice carries an arrow. At each site, either three arrows point out and three in, or all six point out, or all six point in. (These are the nowhere-zero flows modulo 3.) Take the 3L³ bonds that go in a positive direction from a site of an L by L by L cube, and let N(L) be the number of ways to put arrows on them so that the rule holds at each site whose six bonds are all among them. The number is the entropy per site: the limit of log N(L) / L³, with the natural logarithm.

## Result

The exact value is between 1.011825398098579767551173978509127163915620 and 1.011825398098579767551290640307028476331875. The bounds differ by 1.2e-22 of the upper one. This result is probabilistic: some of the numerical facts use random numbers, and the proof shows that the chance of a false bound passing is at most 10⁻⁹.

## The claim in Lean 4

```lean
import Mathlib

namespace Problem

noncomputable section

abbrev Site := Fin 3 → ℤ

def cube (L : ℕ) : Finset Site := Fintype.piFinset fun _ => Finset.Ico (0 : ℤ) L

/-- The bond `(x, i)` joins `x` to `x + Pi.single i 1`. Its arrow leaves `x` if the bond is in `S`,
and enters `x` otherwise. -/
def arrowsOut (S : Finset (Site × Fin 3)) (x : Site) : ℕ :=
  ∑ i : Fin 3, ((if (x, i) ∈ S then 1 else 0) + (if (x - Pi.single i 1, i) ∈ S then 0 else 1))

/-- The rule holds at each site whose six bonds are all in `cube L ×ˢ Finset.univ`. -/
def count (L : ℕ) : ℕ :=
  Nat.card {S : Finset (Site × Fin 3) // S ⊆ cube L ×ˢ Finset.univ ∧
    ∀ x ∈ cube L, (∀ i, 0 < x i) → 3 ∣ arrowsOut S x}

end

end Problem

noncomputable def value : ℝ :=
  Filter.limsup (fun L : ℕ => Real.log (Problem.count L) / (L : ℝ) ^ 3) Filter.atTop

def Lower (b : ℝ) : Prop := b ≤ value

def Upper (b : ℝ) : Prop := value ≤ b
```

## Numerical facts for the lower bound

These assertions were checked in ball arithmetic. The proof assumes them, as the proposition `Facts` about exact real numbers, with their definitions in the namespace `Numerics`. A body of `...` stands for an array in the certificate.

```python
from chance import *
def mul(p:Nat,a:Nat,b:Nat)->Nat: return a*b%p if a<65536 else (((a//35184372088832*b%p*32768+a//1073741824%32768*b)%p*32768+a//32768%32768*b)%p*32768+a%32768*b)%p
def sqm(p:Nat,a:Nat)->Nat: return mul(p,a,a)
def mag(z:Nat)->Nat: return z//2%36028797018963968
def smul(p:Nat,z:Nat,b:Nat)->Nat: return mul(p,mag(z),b if z%2==0 else p-b)
def sv(z:Nat)->Real: return (-1)**(z%2)*mag(z)
def gr(k:Nat,o:Nat)->Nat: return 0 if k==0 else 2-o%2
def wt(n:Nat)->Nat: return 11 if n==0 else 3**(n//2-1) if n%2==0 else 0
RR = 70368744177664
deg = 6997
D = 8
uA = 0.00000004234071420248019719803519982020306723396202
uW = 8/3/2.7506174069524200047938063652749821929084
nfine = 724
npset = 608
def NN(x0:Nat,x1:Nat,x2:Nat,x3:Nat,x4:Nat,x5:Nat,x6:Nat,x7:Nat,x8:Nat)->Real:...
def xoff(x0:Nat,x1:Nat,x2:Nat,x3:Nat,x4:Nat,x5:Nat,x6:Nat,x7:Nat,x8:Nat,x9:Nat)->Nat:...
def xval(x0:Nat)->Nat:...
def xlen(x0:Nat,x1:Nat,x2:Nat)->Nat:...
def xrank(x0:Nat,x1:Nat)->Nat:...
def freq(x0:Nat,x1:Nat,x2:Nat)->Nat:...
def fine(x0:Nat,x1:Nat,x2:Nat,x3:Nat,x4:Nat)->Nat:...
def cz(x0:Nat,x1:Nat)->Nat:...
def sa(x0:Nat,x1:Nat)->Nat:...
def lg(x0:Nat,x1:Nat)->Nat:...
def fb(x0:Nat,x1:Nat)->Nat:...
def lb(x0:Nat,x1:Nat)->Nat:...
def lens(x0:Nat,x1:Nat,x2:Nat,x3:Nat)->Nat:...
def ko(x0:Nat,x1:Nat)->Nat:...
def chi(x0:Nat)->Nat:...
def full(x0:Nat)->Nat:...
def pset(x0:Nat,x1:Nat,x2:Nat)->Nat:...
def ncols(x0:Nat)->Nat:...
def kk(x0:Nat,x1:Nat,x2:Nat)->Nat:...
def depth(x0:Nat,x1:Nat)->Nat:...
def nb(x0:Nat,x1:Nat)->Real:...
def start(x0:Nat)->Nat:...
def gbits(x0:Nat)->Nat:...
def gfirst(x0:Nat)->Nat:...
def odd(x0:Nat)->Nat:...
def Az(x0:Nat,x1:Nat,x2:Nat,x3:Nat,x4:Nat)->Nat:...
def score(x0:Nat,x1:Nat)->Nat:...
def rate(x0:Nat)->Nat:...
def words(x0:Nat)->Nat:...
@table(64)
def P2(i:Nat)->Nat: return 2**i
@table(65536)
def pop16(i:Nat)->Nat: return 0 if i==0 else pop16(i//2)+i%2
def pop(i:Nat)->Nat: return pop16(i%65536)+pop16(i//65536)
@table(131072)
def blen(i:Nat)->Nat: return 0 if i==0 else blen(i//2)+1
def select(m:Nat,i:Nat)->Nat:
 z_5 = 0
 z_4 = z_5+(16 if pop(m%P2(z_5+16))<=i else 0)
 z_3 = z_4+(8 if pop(m%P2(z_4+8))<=i else 0)
 z_2 = z_3+(4 if pop(m%P2(z_3+4))<=i else 0)
 z_1 = z_2+(2 if pop(m%P2(z_2+2))<=i else 0)
 z_0 = z_1+(1 if pop(m%P2(z_1+1))<=i else 0)
 return z_0
def xor(a:Nat,b:Nat)->Nat: return (a+b)%2+(a//2+b//2)%2*2
def powm(p:Nat,a:Nat,e:Nat)->Nat: return 1 if e==0 else mul(p,a if e%2==1 else 1,powm(p,sqm(p,a),e//2))
def lit0(i:Nat)->Real: return ((0x7c02018086ac43a0a0507e…(3314 characters))if(i<1)else(0x298a8f034b24005e4bf744…(3314 characters)))
bits = 13312
huge = real(2)**13200
def flo(x:Real)->Nat:
 z_64 = 0
 z_63 = z_64+(9223372036854775808 if z_64+9223372036854775808<x else 0)
 z_62 = z_63+(4611686018427387904 if z_63+4611686018427387904<x else 0)
 z_61 = z_62+(2305843009213693952 if z_62+2305843009213693952<x else 0)
 z_60 = z_61+(1152921504606846976 if z_61+1152921504606846976<x else 0)
 z_59 = z_60+(576460752303423488 if z_60+576460752303423488<x else 0)
 z_58 = z_59+(288230376151711744 if z_59+288230376151711744<x else 0)
 … (57 more lines like those above)
 z_0 = z_1+(1 if z_1+1<x else 0)
 return z_0
def frac(x:Real)->Real: return (x-flo(x+huge-huge))*real(4294967296)**2
@table(414)
def litR(j:Nat)->Real:
 i = j//207
 return frac(litR(j-1)) if 0<j%207 else ((lit0(i))+0.5)/real(2)**13184
@table(414)
def litW(i:Nat)->Nat: return flo(litR(i)+huge-huge)
@table(3645318)
def word(i:Nat)->Nat: return (words(i//2) if i//2<1822245 else litW(i//2-1822245))//P2(i%2*32)%4294967296
def rd32(i:Nat)->Nat: return (word(i//32)+word(i//32+1)*4294967296)//P2(i%32)%4294967296
def rd(i:Nat,n:Nat)->Nat: return 0 if n==0 else (rd32(i)+(rd32(i+32)*4294967296 if n>32 else 0))%P2(n)
def gsize(i:Nat)->Nat: return 8*gbits(i)+8
@table(5117+1)
def gpos(i:Nat)->Nat: return 0 if i==0 else gpos(i-1)+gsize(i-1)
def piece(n:Nat,m:Nat,i:Nat,j:Nat)->Nat:
 g = gfirst(n*38+m)+i//8
 w = gbits(g)
 x = gpos(g)+i%8*(w+1)
 return rd(x,1)+2*rd(x+1+48*j,min(48,w-48*j))
def limb(n:Nat,m:Nat,j:Nat)->Nat: return piece(n,m,0,j)
def xs(u:Nat,v:Nat,t:Nat,o:Nat,q:Nat,K:Nat,J:Nat,L:Nat,I:Nat,e:Nat,k:Nat,l:Nat,i:Nat)->Nat:
 x = xoff(u,v,t,o,q,K,J,L,I,e)
 c = xval(x+(xrank(u,k)*xlen(u,v,L)**((o+e)%2)+xrank(u,l))*xlen(u,v,I)**((q+e)%2)+xrank(u,i))
 return (64+c%64)*P2(c//64)-1
@table(256,257)
def cum(x:Nat,c:Nat)->Nat: return 0 if c==0 else cum(x,c-1)+sum(freq(n,x,c-1)*P2(20*n) for n in range(3))
def rawn(c:Nat)->Nat: return c//4-1+min(c,1)
def wide(h:Nat)->Nat: return D if h==0 else 2*D
@table(2*D)
def pa(k:Nat)->Nat: return k//D+odd(k%D)
def az(s:Nat,k:Nat,j:Nat,l:Nat,i:Nat)->Nat: return Az(s,k%D,j%D,l%D,i%D)
def ww(s:Nat,t:Nat,k:Nat,j:Nat,l:Nat,i:Nat)->Nat: return wt(s+t+k//D+j//D+l//D+i//D)
@table(2,2,2*D,2*D,2*D,2*D)
def TT(h:Nat,s:Nat,k:Nat,j:Nat,l:Nat,i:Nat)->Real: return sv(az(s,k,j,l,i)) if h==0 else sum(ww(s,t,k,j,l,i)*sv(az(t,k,j,l,i)) for t in range(2))
def sT(h:Nat)->Real: return uA if h==0 else uA*(uW*3/32)
def sc(n:Nat)->Real: return sT(n//2)*sT(min(n,1))
def nW(s:Nat,t:Nat,k:Nat,j:Nat,l:Nat,i:Nat)->Real: return wt(s+t+k+j+l+i)
def aP(a:Nat,b:Nat,s:Nat,u:Nat,k:Nat,j:Nat,l:Nat,i:Nat)->Real: return TT(0,s,k,j,l,i) if (a==0 or l==0) and (b==0 or i==0) else 0
@table(6,4,1,D*D,D*D)
def aL(w:Nat,s:Nat,u:Nat,x:Nat,m:Nat)->Real: return sum(aP(w%3,w//3,s//2,u//1,k//D,m//D,x//D,k%D)*aP(w%3//2,0,s%2,u%1,k//D,m%D,x%D,k%D) for k in range(D*D))
@table(6,16,1,D*D,D*D)
def aS(w:Nat,s:Nat,u:Nat,x:Nat,y:Nat)->Real: return sum(aL(w,s//4,u//(1*1),x,m)*aL(w,s%4,u%(1*1),y,m) for m in range(D*D))
@table(6,256,1)
def aR(w:Nat,s:Nat,u:Nat)->Real: return sum(aS(w,s//16,u//(1*1*(1*1)),x,y)*aS(w,s%16,u%(1*1*(1*1)),x,y) for x in range(D*D) for y in range(D*D))
def wP(a:Nat,b:Nat,s:Nat,u:Nat,k:Nat,j:Nat,l:Nat,i:Nat)->Real: return nW(s,u,k,j,l,i) if (a==0 or l==0) and (b==0 or i==0) else 0
@table(6,4,4,2*2,2*2)
def wL(w:Nat,s:Nat,u:Nat,x:Nat,m:Nat)->Real: return sum(wP(w%3,w//3,s//2,u//2,k//2,m//2,x//2,k%2)*wP(w%3//2,0,s%2,u%2,k//2,m%2,x%2,k%2) for k in range(2*2))
@table(6,16,16,2*2,2*2)
def wS(w:Nat,s:Nat,u:Nat,x:Nat,y:Nat)->Real: return sum(wL(w,s//4,u//(2*2),x,m)*wL(w,s%4,u%(2*2),y,m) for m in range(2*2))
@table(6,256,256)
def wR(w:Nat,s:Nat,u:Nat)->Real: return sum(wS(w,s//16,u//(2*2*(2*2)),x,y)*wS(w,s%16,u%(2*2*(2*2)),x,y) for x in range(2*2) for y in range(2*2))
@table(2,6,256)
def rX(h:Nat,w:Nat,s:Nat)->Real: return aR(w,s,0) if h==0 else sum(wR(w,s,u)*aR(w,u,0) for u in range(256))
@table(3,6)
def rv(n:Nat,w:Nat)->Real: return sc(n)**8*sum(rX(n//2,w,s)*rX(min(n,1),w,s) for s in range(256))
def Np(n:Nat,o:Nat,q:Nat,k:Nat,j:Nat,l:Nat,i:Nat)->Real: return sum(NN(0,n//2,s,o,q,k//3,j//3,l//3,i//3)*NN(0,min(n,1),s,o,q,k%3,j%3,l%3,i%3) for s in range(2))
@table(3,3,2,2,9,9,3,3)
def Nb(n:Nat,t:Nat,o:Nat,q:Nat,k:Nat,j:Nat,l:Nat,i:Nat)->Real: return ((real(wide(n//2)*wide(min(n,1))) if o==q else 1) if l==i else 0) if t==0 else NN(1,n,0,o,q,k,j,l,i) if t==1 else sum(min(NN(1,n,0,o,1,k//3,j//3,l,m)*NN(1,n,0,0,q,k%3,j%3,m,i),NN(1,n,0,o,0,k//3,j//3,l,m)*NN(1,n,0,1,q,k%3,j%3,m,i)) for m in range(3))
def Ne(n:Nat,o:Nat,a:Nat,b:Nat,l:Nat)->Real: return nb(n,b*9+a*3+l) if o==0 else nb(n,a*9+b*3+l)
def Ntop(n:Nat,o:Nat,q:Nat,a:Nat,b:Nat,l:Nat,i:Nat)->Real: return Ne(n,q,a,b,i)
def Nbot(n:Nat,o:Nat,q:Nat,a:Nat,b:Nat,l:Nat,i:Nat)->Real: return Ne(n,o,a,b,l)
def Nlow(n:Nat,t:Nat,o:Nat,q:Nat,k:Nat,j:Nat,l:Nat,i:Nat)->Real: return sum(min(Nb(n,t,o,1,k//3,j//3,l,m)*Nbot(n,0,q,k%3,j%3,m,i),Nb(n,t,o,0,k//3,j//3,l,m)*Nbot(n,1,q,k%3,j%3,m,i)) for m in range(3))
def Nall(u:Nat,v:Nat,t:Nat,o:Nat,q:Nat,k:Nat,j:Nat,l:Nat,i:Nat)->Real: return TT(v,t,k,j,l,i) if u==0 else Np(v,o,q,k,j,l,i) if u==1 else sum(min(Ntop(v,o,1,k//(3**t*3),j//(3**t*3),l,m)*Nlow(v,t,0,q,k%(3**t*3),j%(3**t*3),m,i),Ntop(v,o,0,k//(3**t*3),j//(3**t*3),l,m)*Nlow(v,t,1,q,k%(3**t*3),j%(3**t*3),m,i)) for m in range(3))
def Ng(u:Nat,k:Nat)->Nat: return gr(k,pa(k) if u==0 else k)
def Nn(u:Nat,v:Nat,t:Nat)->Nat: return wide(v) if u==0 else 3*(3**t*3)
def Nm(u:Nat,v:Nat)->Nat: return wide(v) if u==0 else 9 if u==1 else 1
def Nx(u:Nat,v:Nat,t:Nat,o:Nat,q:Nat,K:Nat,J:Nat,L:Nat,I:Nat,e:Nat,k:Nat,l:Nat,i:Nat)->Real: return xs(u,v,t,o,q,K,J,L,I,e,k,l,i)+1
assert (0<D and D<=16 and all(0<chi(n) and chi(n)<=8192 for n in range(3)) and 70368744177664<=RR and RR<=140737488000000 and (30208+deg)*1000000000<=RR) and (odd(0)==0 and all(TT(h,s,k,j,l,i)==TT(h,s,j,k,l,i) and TT(h,s,k,j,l,i)==TT(h,s,l,i,k,j) and ((s+pa(k)+pa(j)+pa(l)+pa(i))%2==0 or TT(h,s,k,j,l,i)==0) for h in range(2) for s in range(2) for k in range(wide(h)) for j in range(wide(h)) for l in range(wide(h)) for i in range(wide(h)))) and all(0<=NN(u,v,t,o,q,K,J,L,I) and all(Ng(u,k)!=(K if e==0 else J) or all(sum(sum(abs(Nall(u,v,t,o,q,k,j,l+x,i+y) if e==0 else Nall(u,v,t,o,q,j,k,l+x,i+y))*Nx(u,v,t,o,q,K,J,L,I,1-e,j,x,y) if Ng(u,l+x)==L and Ng(u,i+y)==I else 0 for x in range(Nm(u,v)**(1-(o+e)%2)) for y in range(Nm(u,v)**(1-(q+e)%2))) if Ng(u,j)==(J if e==0 else K) else 0 for j in range(Nn(u,v,t)))<=NN(u,v,t,o,q,K,J,L,I)*Nx(u,v,t,o,q,K,J,L,I,e,k,l,i) for l in range(Nm(u,v)**((o+e)%2)) for i in range(Nm(u,v)**((q+e)%2))) for e in range(2) for k in range(Nn(u,v,t))) for u in range(3) for v in range(2+min(u,1)) for t in range((4-u)%3+1) for o in range(2) for q in range(2) for K in range(3) for J in range(3) for L in range(1 if u==2 else 3) for I in range(1 if u==2 else 3))
def bg(n:Nat,m:Nat,t:Nat)->Real: return sum(sv(limb(n,m,j))*real(281474976710656)**j for j in range(t))
def zz(n:Nat,m:Nat)->Real: return bg(n,m,24)
def mu(n:Nat)->Real: return bg(n,37,3)
@table(3)
def c4(n:Nat)->Real: return sum(sv(cz(n,a))**4 for a in range(chi(n)))
def uE(n:Nat)->Real: return 1/(sc(n)*mu(n))
def sz(n:Nat,i:Nat,j:Nat)->Real: return (1/sqrt(sqrt(c4(n))))**4*uE(n)**i*sc(n)**j
def resid(e:Real,f:Real,s:Real,c:Real)->Real: return (1+e)*s+(2+2/e)*f**2*c+(1+(2+1/e)**2/2)*c**2
def z22(n:Nat)->Real: return sz(n,8,4)*(2*mu(n)**2*zz(n,33)-mu(n)**4*zz(n,29)+resid(nb(n,32),mu(n)*nb(n,31),zz(n,36)/2+3*mu(n)**4*zz(n,30),zz(n,34)-zz(n,35)/2))
def gp(n:Nat,t:Nat,a:Nat,b:Nat)->Real: return uE(n)**2*sc(n)**t*NN(2,n,t,0,0,a,b,0,0)
def dp(n:Nat,m:Nat)->Nat: return depth(n,m)%5
assert (0<=sc(0) and dp(0,27)==1 and dp(0,28)==1 and dp(0,29)==2 and all(dp(0,M)!=0 and 0<=nb(0,M) and zz(0,M)<=(nb(0,M)**2)**dp(0,M) for M in range(27))) and sz(0,0,0)*c4(0)<=1.000000000000000000000000000000000000000100000001 and 1.00000000000000000050391634956673<=sz(0,2,0)*zz(0,28) and sz(0,2,0)*zz(0,28)<=1.00000000000000000050391634956674 and sz(0,4,0)*zz(0,29)<=1.00000000000000000100783277224017 and 1.00000000000000000100783269913346<=sz(0,4,1)*zz(0,32) and sz(0,4,1)*zz(0,32)<=1.00000000000000000100783269913347 and 1.00000000000000000151174923076025<=sz(0,6,2)*zz(0,33) and sz(0,6,2)*zz(0,33)<=1.00000000000000000151174923076026 and all(gp(0,j,1,1)<=0.168843841809984 and gp(0,j,2,2)+gp(0,j,0,2)**2/0.99<=0.052474627173027 for j in range(3)) and 0.052474627173027<=0.168843841809984 and (0<1.000000000000000000000000000000000000000100000001 and 0.99*1.000000000000000000000000000000000000000100000001<=1.00000000000000000050391634956673) and (0<1.00000000000000000050391634956674 and 0.99*1.00000000000000000050391634956674<=1.00000000000000000100783269913346) and 0<1.00000000000000000100783277224017 and 0.99*1.00000000000000000100783277224017<=1.00000000000000000151174923076025
assert (full(0)!=0 and 0<=mu(0) and 0<nb(0,32) and dp(0,30)==2 and (dp(0,31)!=0 and 0<=nb(0,31) and zz(0,31)<=(nb(0,31)**2)**dp(0,31))) and z22(0)<=1.00000000000000000201566602884814 and (uE(0)**2*zz(0,27))**2<=1.965333056137750 and 0<=0.43502095271243 and 0<=rv(0,0)**2-(2*rv(0,1)-rv(0,2))**2 and sqrt(rv(0,0)**2-(2*rv(0,1)-rv(0,2))**2)+(rv(0,3)-rv(0,5))<=0.43502095271243**2 and 0.99814766154151202**2<=rv(0,5) and rv(0,3)<=0.99868265404666857
assert (0<=sc(1) and dp(1,27)==1 and dp(1,28)==1 and dp(1,29)==2 and all(dp(1,M)!=0 and 0<=nb(1,M) and zz(1,M)<=(nb(1,M)**2)**dp(1,M) for M in range(27))) and sz(1,0,0)*c4(1)<=1.000000000000000000000000000000000000000100000001 and 1.00000000000000000188921437973516<=sz(1,2,0)*zz(1,28) and sz(1,2,0)*zz(1,28)<=1.00000000000000000188921437973517 and sz(1,4,0)*zz(1,29)<=1.0000000000000000037784288153633 and 1.0000000000000000037784287594703<=sz(1,4,1)*zz(1,32) and sz(1,4,1)*zz(1,32)<=1.0000000000000000037784287594704 and 1.0000000000000000056676434434965<=sz(1,6,2)*zz(1,33) and sz(1,6,2)*zz(1,33)<=1.0000000000000000056676434434966 and all(gp(1,j,1,1)<=0.176928481343982 and gp(1,j,2,2)+gp(1,j,0,2)**2/0.99<=0.063545137246328 for j in range(3)) and 0.063545137246328<=0.176928481343982 and (0<1.000000000000000000000000000000000000000100000001 and 0.99*1.000000000000000000000000000000000000000100000001<=1.00000000000000000188921437973516) and (0<1.00000000000000000188921437973517 and 0.99*1.00000000000000000188921437973517<=1.0000000000000000037784287594703) and 0<1.0000000000000000037784288153633 and 0.99*1.0000000000000000037784288153633<=1.0000000000000000056676434434965
def net(nn:Nat,r0:Nat,rx:Nat,r1:Nat,r2:Nat,r3:Nat,r4:Nat)->Nat:
 nX = chi(nn)
 d1 = wide(nn//2)
 d2 = wide(min(nn,1))
 nK = d1*d2
 @table(nK)
 def par(k:Nat)->Nat: return pa(k//d2)+pa(k%d2)
 def off(r:Nat)->Nat:
  n = RR+r%RR
  @table(512)
  def isP(i:Nat)->Nat: return 1 if powm(n+i,2,n+i-1)==1 and powm(n+i,3,n+i-1)==1 else 0
  return sum(1-sum(isP(j) for j in range(i+1)) for i in range(511))
 pp = RR+r0%RR+off(r0)
 pinv = 9223372036854775808//pp
 def red(y:Nat)->Nat: return y-y//140737488355328*pinv//65536*pp
 def inv(a:Nat)->Nat: return powm(pp,a%pp,pp-2)
 @table(256,257)
 def cumn(x:Nat,c:Nat)->Nat: return cum(x,c)//P2(20*nn)%1048576
 @table(256,65536)
 def lookup(x:Nat,y:Nat)->Nat:
  z_8 = 0
  z_7 = z_8+(128 if cumn(x,z_8+128)<=y else 0)
  z_6 = z_7+(64 if cumn(x,z_7+64)<=y else 0)
  z_5 = z_6+(32 if cumn(x,z_6+32)<=y else 0)
  z_4 = z_5+(16 if cumn(x,z_5+16)<=y else 0)
  z_3 = z_4+(8 if cumn(x,z_4+8)<=y else 0)
  z_2 = z_3+(4 if cumn(x,z_3+4)<=y else 0)
  z_1 = z_2+(2 if cumn(x,z_2+2)<=y else 0)
  z_0 = z_1+(1 if cumn(x,z_1+1)<=y else 0)
  return z_0
 nR = nX//4
 nRp = nR+8
 nRw = nR//32
 def lenS(b:Nat,a:Nat)->Nat: return lens(nn,lb(nn,b//4),lb(nn,a//4),xor(a,b))
 def len(b:Nat,a:Nat)->Nat: return lenS(b,a) if a<=b else 0
 def plen(i:Nat)->Nat: return len(i//nX,i%nX)
 @table(nX*nX+1)
 def poff(i:Nat)->Nat: return 0 if i==0 else poff(i-1)+plen(i-1)
 def fineof(b:Nat,a:Nat,t:Nat)->Nat: return fine(nn,a,t,b%4,fb(nn,b//4)) if a<nfine else 0
 @table(4*poff(nX*nX))
 def dec(i:Nat)->Nat:
  def get(j:Nat)->Nat: return dec(j) if j<i else 0
  def cursor(w:Nat)->Nat: return w+1 if i//4<poff(w//2097152*nX+w//256%8192+1) else (w//256+1)*256 if w//256%8192<w//2097152 else (w//2097152+1)*2097152
  def prior(b:Nat,a:Nat,t:Nat)->Nat:
   r = get((poff(max(a,b-4)*nX+min(a,b-4))+min(t,lenS(b-4,a)-1))*4+3)%65536 if b>3 else 30000
   x = get(i-2)//65536%65536 if t>0 else 4096
   y = get((poff(b*nX+a-4)+t)*4+3)//4294967296 if a>3 and t<len(b,a-4) else 4096
   return r+x*65536+y*4294967296+min((r+x+y+fineof(b,a,t)*256-lg(nn,a)-lg(nn,b)-25600)//64,255)*281474976710656
  def symbol(x:Nat,w:Nat)->Nat:
   c = lookup(x,w%65536) if w%65536>=cumn(x,1) else 0
   y = (cumn(x,c+1)-cumn(x,c))*(w//65536%256)+w%65536-cumn(x,c)
   n = 17-blen(y//128)
   return y*P2(n)+rd(w//4294967296,n)+c*16777216+(w//4294967296+n+rawn(c))*4294967296
  def learn(b:Nat,w:Nat,g:Nat)->Nat:
   e = rate(1)+rate(2)//(b//4+16)
   def f(x:Nat,j:Nat)->Nat: return (x%65536*(256-rate(j))+4096*rate(j)+g*rate(j+1)-24*rate(j+1))//256
   return (w%65536*256+g*e+128-24*e)//256+f(w//65536,3)*65536+f(w//4294967296,5)*4294967296
  u = get(i-1)
  return (cursor(get(i-4)) if i>0 else 0) if i%4==0 else prior(u//2097152,u//256%8192,u%256) if i%4==1 else symbol(u//281474976710656,get(i-4) if i>4 else rd(start(nn),24)+(start(nn)+24)*4294967296) if i%4==2 else learn(get(i-3)//2097152,get(i-2),score(get(i-2)//281474976710656,u//16777216%256))
 @table(poff(nX*nX))
 def small(i:Nat)->Nat:
  w = dec(4*i+2)
  c = w//16777216%256
  return (c if c<8 else 4+c%4)*P2(rawn(c))+rd(w//4294967296-rawn(c),rawn(c))
 def val(b:Nat,a:Nat,t:Nat)->Nat:
  z = small(poff(b*nX+a)+t)
  return 0 if z==0 else z//2*max(1,sa(nn,a)*sa(nn,b)//P2(12+fineof(b,a,t)))*2+z%2
 def cls(b:Nat,a:Nat)->Nat: return xor(a,b)
 ncls = 4
 nlen = ko(nn,1)
 @table(nK)
 def sec(j:Nat)->Nat: return sum(min(1,j+1-ko(nn,s+1)) for s in range(3))
 @table(nK)
 def mult(j:Nat)->Nat: return 1 if kk(nn,j,0)==kk(nn,j,1) else 2
 @table(nK,2)
 def jof(k:Nat,m:Nat)->Nat: return sum(0 if sec(j)//2!=m else j*4+2 if kk(nn,j,0)==k else j*4+2+m if kk(nn,j,1)==k else 0 for j in range(nK))
 def basis(s:Nat,t:Nat,k:Nat)->Nat: return jof(k,s//2)%4 if jof(k,s//2)//4==ko(nn,s)+t else 0
 def blocks(m:Nat)->Nat: return 4 if m<32 else 1
 cols = ncols(nn)
 def cand(i:Nat)->Nat:
  g = i//(nR*nK)
  j = i%nK
  a = i//nK%nR*4+xor(g,sec(j))
  return pset(nn,a,j-ko(nn,sec(j))+sec(j)*ko(nn,1)) if a<npset and sec(j)<2 and mult(j)==1+g//4 else 0
 @table(8*nRw*nK)
 def plM(i:Nat)->Nat: return sum(P2(j) if cand(i*32+j)!=0 else 0 for j in range(32))
 def plC(i:Nat)->Nat: return pop(plM(i))
 @table(8*nRw*nK+1)
 def plP(i:Nat)->Nat: return 0 if i==0 else plP(i-1)+plC(i-1)
 def plN(i:Nat)->Nat: return plP(i//32)+pop(plM(i//32)%P2(i%32))
 def pl(i:Nat)->Nat:
  z_25 = 0
  z_24 = z_25+(16777216 if plP(min(z_25+16777216,8*nRw*nK))<=i else 0)
  z_23 = z_24+(8388608 if plP(min(z_24+8388608,8*nRw*nK))<=i else 0)
  z_22 = z_23+(4194304 if plP(min(z_23+4194304,8*nRw*nK))<=i else 0)
  z_21 = z_22+(2097152 if plP(min(z_22+2097152,8*nRw*nK))<=i else 0)
  z_20 = z_21+(1048576 if plP(min(z_21+1048576,8*nRw*nK))<=i else 0)
  z_19 = z_20+(524288 if plP(min(z_20+524288,8*nRw*nK))<=i else 0)
  … (18 more lines like those above)
  z_0 = z_1+(1 if plP(min(z_1+1,8*nRw*nK))<=i else 0)
  return z_0*32+select(plM(z_0),i-plP(z_0))
 nself = plP(nRw*nK)
 npair = plP(5*nRw*nK)-4*nself
 def rowof(i:Nat,m:Nat)->Nat: return (i//nK%nR*4+xor(i//(nR*nK),sec(i%nK)))*nK+kk(nn,i%nK,m)
 def mate(s:Nat)->Nat: return s//8*8+(s+4)%8 if s<4*nself else s+2 if s%8<2 else s-2 if s%8<4 else s-6 if s%8<6 else s+6
 @table(cols)
 def row(s:Nat)->Nat:
  t = min(s,mate(s))
  return rowof(pl(s%4*nself+s//4),0) if s<4*nself else rowof(pl(4*nself+t%4*npair+min((t-4*nself)//8,npair-1)),min(1,s-t))
 @table(nX,nK)
 def slot(a:Nat,k:Nat)->Nat:
  j = jof(k,0)//4
  g = xor(a,sec(j))
  i = ((mult(j)*4-4+g)*nR+a//4)*nK+j
  s = 4*nself+(plN(i)-4*nself-g*npair)*8+g+g//2*4
  return cols if cand(i)==0 else (plN(i)-g*nself)*4+g if mult(j)==1 else s if kk(nn,j,0)==k else mate(s)
 @table(nX)
 def sm(a:Nat)->Nat: return mul(pp,sa(nn,a),inv(64))
 @table(nX)
 def smi(a:Nat)->Nat: return inv(sm(a))
 @table(nX)
 def smc(a:Nat)->Nat: return smul(pp,cz(nn,a),sm(a))
 @table(nX)
 def smci(a:Nat)->Nat: return inv(smc(a))
 @table(nX)
 def smY(a:Nat)->Nat: return mul(pp,mul(pp,smc(a),sm(a)),inv(4*3**nn))
 def entry(i:Nat,m:Nat)->Nat:
  j = i//nR//nX
  x = i//nR%nR*4+i//nR//nR%4
  y = i%nR*4+xor(x,sec(j))
  a = min(x,y)
  b = max(x,y)
  t = j-ko(nn,sec(j))
  z = small(poff(b*nX+a)+t) if t<len(b,a) else 0
  return z if m==0 else i%nR+2048*((32768+z//2 if z%2==0 else 32768-z//2) if z<65536 and fineof(b,a,t)==0 and sa(nn,a)*sa(nn,b)%4096==0 else 65536+smul(pp,val(b,a,t),mul(pp,smi(a),smi(b))))
 def nonzero(i:Nat)->Nat: return entry(i,0)
 @table(nK*nX*nRw)
 def elM(i:Nat)->Nat: return sum(P2(j) if nonzero(i*32+j)!=0 else 0 for j in range(32))
 def elC(i:Nat)->Nat: return pop(elM(i))
 @table(nK*nX*nRw+1)
 def elP(i:Nat)->Nat: return 0 if i==0 else elP(i-1)+elC(i-1)
 def elN(i:Nat)->Nat: return elP(i//32)+pop(elM(i//32)%P2(i%32))
 def el(i:Nat)->Nat:
  z_25 = 0
  z_24 = z_25+(16777216 if elP(min(z_25+16777216,nK*nX*nRw))<=i else 0)
  z_23 = z_24+(8388608 if elP(min(z_24+8388608,nK*nX*nRw))<=i else 0)
  z_22 = z_23+(4194304 if elP(min(z_23+4194304,nK*nX*nRw))<=i else 0)
  z_21 = z_22+(2097152 if elP(min(z_22+2097152,nK*nX*nRw))<=i else 0)
  z_20 = z_21+(1048576 if elP(min(z_21+1048576,nK*nX*nRw))<=i else 0)
  z_19 = z_20+(524288 if elP(min(z_20+524288,nK*nX*nRw))<=i else 0)
  … (18 more lines like those above)
  z_0 = z_1+(1 if elP(min(z_1+1,nK*nX*nRw))<=i else 0)
  return z_0*32+select(elM(z_0),i-elP(z_0))
 @table(elP(nK*nX*nRw))
 def terms(i:Nat)->Nat: return entry(el(i),1)
 @table(nK*nX+1)
 def first(i:Nat)->Nat: return elP(i*nRw)
 DD = D*D
 hA = nn//2
 hB = min(nn,1)
 mA = (2+hA)*DD
 mB = (2+hB)*DD
 def qq(x:Nat)->Nat: return (odd(x//D%D)+odd(x%D))%2
 def inC(h:Nat,s:Nat,x:Nat,w:Nat)->Nat:
  n = s+w%2+w//2%2
  return (1 if w%4==0 and x//DD==s else 0) if h==0 else 32*(1-n) if x<DD else 3**(n//2)*((n+qq(x)+x//DD)%2)
 def inE(i:Nat)->Nat:
  x = i//128//mB
  y = i//128%mB
  u = jof(((i%2*D+x//D%D)*d2+i//4%2*D+y//D%D)%nK,i//16%2)
  v = jof(((i//2%2*D+x%D)*d2+i//8%2*D+y%D)%nK,i//32%2)
  c = inC(hA,i//64%2,x,i)*inC(hB,i//64%2,y,i//4)*(u//2%2)*(v//2%2)
  return 0 if c==0 else (u//4*nK+v//4)*nRp*4096+c*2+(u+v)%2
 @table(mA*mB*4)
 def inTLM(i:Nat)->Nat: return sum(P2(j) if inE(i*32+j)!=0 else 0 for j in range(32))
 def inTLC(i:Nat)->Nat: return pop(inTLM(i))
 @table(mA*mB*4+1)
 def inTLP(i:Nat)->Nat: return 0 if i==0 else inTLP(i-1)+inTLC(i-1)
 def inTLN(i:Nat)->Nat: return inTLP(i//32)+pop(inTLM(i//32)%P2(i%32))
 def inTL(i:Nat)->Nat:
  z_25 = 0
  z_24 = z_25+(16777216 if inTLP(min(z_25+16777216,mA*mB*4))<=i else 0)
  z_23 = z_24+(8388608 if inTLP(min(z_24+8388608,mA*mB*4))<=i else 0)
  z_22 = z_23+(4194304 if inTLP(min(z_23+4194304,mA*mB*4))<=i else 0)
  z_21 = z_22+(2097152 if inTLP(min(z_22+2097152,mA*mB*4))<=i else 0)
  z_20 = z_21+(1048576 if inTLP(min(z_21+1048576,mA*mB*4))<=i else 0)
  z_19 = z_20+(524288 if inTLP(min(z_20+524288,mA*mB*4))<=i else 0)
  … (18 more lines like those above)
  z_0 = z_1+(1 if inTLP(min(z_1+1,mA*mB*4))<=i else 0)
  return z_0*32+select(inTLM(z_0),i-inTLP(z_0))
 @table(inTLP(mA*mB*4))
 def inT(i:Nat)->Nat: return inE(inTL(i))
 def outC(h:Nat,c:Nat,k:Nat,l:Nat)->Nat: return 1 if h==0 else 1-k//D-l//D if c==0 else 3**(k//D*(l//D))
 def outX(h:Nat,c:Nat,k:Nat,l:Nat)->Nat: return c*(1+h*((pa(k)+pa(l))%2))*DD+k%D*D+l%D
 def outE(i:Nat)->Nat:
  u = i//32//nK
  v = i//32%nK
  l = kk(nn,u,i%2)
  k = kk(nn,v,i//2%2)
  c = outC(hA,i//4%2,k//d2,l//d2)*outC(hB,i//8%2,k%d2,l%d2)*(1-i//16%2)
  return 0 if c==0 else (outX(hB,i//8%2,k%d2,l%d2)*mA+outX(hA,i//4%2,k//d2,l//d2))*nRp*4096+c*2+(sec(u)//2*i+sec(v)//2*(i//2))%2
 @table(nK*nK*1)
 def outTLM(i:Nat)->Nat: return sum(P2(j) if outE(i*32+j)!=0 else 0 for j in range(32))
 def outTLC(i:Nat)->Nat: return pop(outTLM(i))
 @table(nK*nK*1+1)
 def outTLP(i:Nat)->Nat: return 0 if i==0 else outTLP(i-1)+outTLC(i-1)
 def outTLN(i:Nat)->Nat: return outTLP(i//32)+pop(outTLM(i//32)%P2(i%32))
 def outTL(i:Nat)->Nat:
  z_25 = 0
  z_24 = z_25+(16777216 if outTLP(min(z_25+16777216,nK*nK*1))<=i else 0)
  z_23 = z_24+(8388608 if outTLP(min(z_24+8388608,nK*nK*1))<=i else 0)
  z_22 = z_23+(4194304 if outTLP(min(z_23+4194304,nK*nK*1))<=i else 0)
  z_21 = z_22+(2097152 if outTLP(min(z_22+2097152,nK*nK*1))<=i else 0)
  z_20 = z_21+(1048576 if outTLP(min(z_21+1048576,nK*nK*1))<=i else 0)
  z_19 = z_20+(524288 if outTLP(min(z_20+524288,nK*nK*1))<=i else 0)
  … (18 more lines like those above)
  z_0 = z_1+(1 if outTLP(min(z_1+1,nK*nK*1))<=i else 0)
  return z_0*32+select(outTLM(z_0),i-outTLP(z_0))
 @table(outTLP(nK*nK*1))
 def outT(i:Nat)->Nat: return outE(outTL(i))
 @table(6*DD*DD)
 def mid(i:Nat)->Nat:
  c = i//DD//DD
  x = i//DD%DD
  y = i%DD
  z = Az(c%2 if c<3 else 0 if c==3 else (qq(x)+qq(y))%2,x//D,y//D,x%D,y%D)
  w = z//2*(3 if c>3 and (c+qq(x))%2+(c+qq(y))%2>0 else 1)
  return 1073741824+w if z%2==0 else 1073741824-w
 p = RR+r0%RR+off(r0)%512
 @table(nX,nK)
 def inP(a:Nat,k:Nat)->Nat:
  s = slot(a,k)
  return 1 if s<cols and row(s)==a*nK+k and mate(s)<cols and mate(mate(s))==s and mate(s)!=s else 0
 @table(nX)
 def cm(a:Nat)->Nat: return smul(p,cz(nn,a),1)
 @table(2,2,d2,d2,d2,d2)
 def Tm(h:Nat,s:Nat,k:Nat,j:Nat,l:Nat,i:Nat)->Nat: return smul(p,az(s,k,j,l,i),1) if h==0 else (sum(mul(p,ww(s,t,k,j,l,i),smul(p,az(t,k,j,l,i),1)) for t in range(2))%p)
 @table(25)
 def pw(j:Nat)->Nat: return powm(p,281474976710656%p,j)
 @table(37,deg)
 def coef(m:Nat,i:Nat)->Nat: return (sum(mul(p,smul(p,piece(nn,m,i,j),1),pw(j)) for j in range(24))%p) if gfirst(nn*38+m)+i//8<gfirst(nn*38+m+1) else 0
 @table(deg+2)
 def CxT(i:Nat)->Nat: return 2 if i==0 else rx if i==1 else (mul(p,rx,CxT(i-1))+p-CxT(i-2))%p
 def Cx(i:Nat)->Nat: return CxT(i)
 def pr(B:Nat,b:Nat,s:Nat)->Nat: return Cx(s//B+1) if s%B==b else 0
 @table(nK+2)
 def R1T(i:Nat)->Nat: return 2 if i==0 else r1 if i==1 else (mul(p,r1,R1T(i-1))+p-R1T(i-2))%p
 def R1(i:Nat)->Nat: return R1T(i)
 @table(nK+2)
 def R2T(i:Nat)->Nat: return 2 if i==0 else r2 if i==1 else (mul(p,r2,R2T(i-1))+p-R2T(i-2))%p
 def R2(i:Nat)->Nat: return R2T(i)
 @table(nX+2)
 def R3T(i:Nat)->Nat: return 2 if i==0 else r3 if i==1 else (mul(p,r3,R3T(i-1))+p-R3T(i-2))%p
 def R3(i:Nat)->Nat: return R3T(i)
 @table(nK+2)
 def R4T(i:Nat)->Nat: return 2 if i==0 else r4 if i==1 else (mul(p,r4,R4T(i-1))+p-R4T(i-2))%p
 def R4(i:Nat)->Nat: return R4T(i)
 @table((4)*nR)
 def erI(q:Nat)->Nat:
  u = q//nR
  a = q%nR*4+u
  return mul(pp,R3(a),sm(a))
 def erD(j:Nat,a:Nat,x:Nat)->Nat:
  i = (j*4+a%4)*nR+a//4
  o = first(i)
  def f(t:Nat)->Nat:
   w = terms(o+t)
   v = erI(x+w%2048)
   return red(w//2048*v+(pp-v)*32768) if w<134217728 else mul(pp,w//2048-65536,v)
  return sum(f(t) for t in range(first(i+1)-o))%pp
 @table(4,nK,nR)
 def erO(u:Nat,j:Nat,r:Nat)->Nat:
  a = r*4+xor(u,sec(j))
  return mul(pp,erD(j,a,u*nR),sm(a))
 @table(4,nX,nK)
 def er(u:Nat,a:Nat,k:Nat)->Nat:
  z = jof(k,xor(a,u)//2)
  return smul(pp,z%4,erO(u,z//4,a//4)) if (a+u+par(k))%2==0 else 0
 @table(nX,nK)
 def Er(a:Nat,k:Nat)->Nat: return sum(er(u,a,k) for u in range(4))%p
 @table(nK)
 def R1s(j:Nat)->Nat: return R1(kk(nn,j,0))+smul(p,mult(j)*2-2+sec(j)//2,R1(kk(nn,j,1)))
 def bigm(m:Nat,t:Nat)->Nat: return (sum(mul(p,smul(p,limb(nn,m,j),1),pw(j)) for j in range(t))%p)
 mu2 = sqm(p,bigm(37,3))
 def poly(m:Nat)->Nat: return (sum(mul(p,coef(m,i),Cx(i)) for i in range(deg))%p)
 @table(2,ncls,nlen)
 def Rb(o:Nat,s:Nat,t:Nat)->Nat: return sum(smul(p,basis(s,t,k)%512,R4(k)%p) if (par(k)+o)%2==0 else 0 for k in range(nK))%p
 @table(nX,nX)
 def GG(a:Nat,b:Nat)->Nat:
  s = cls(a,b)
  return sum(smul(p,val(a,b,t),Rb((a+b)%2,s,t)) for t in range(len(a,b)%1024))%p
 @table(2,d2,d1,d1,d1)
 def t1(s:Nat,k:Nat,j:Nat,l:Nat,i:Nat)->Nat: return (sum(mul(p,Tm(nn//2,s,t,j,l,i),R1(t*d2+k)) for t in range(d1))%p)
 @table(2,d2,d1,d2,d1)
 def t2(s:Nat,k:Nat,j:Nat,l:Nat,i:Nat)->Nat: return (sum(mul(p,t1(s,k,j,t,i),R2(t*d2+l)) for t in range(d1))%p)
 @table(nK,nK)
 def t3(i:Nat,j:Nat)->Nat: return sum((sum((sum(mul(p,Tm(min(nn,1),s,k,j%d2,l,i%d2),t2(s,k,j//d2,l,i//d2)) for l in range(d2))%p) for k in range(d2))%p) for s in range(2))%p
 @table(nX,nK)
 def Ea(a:Nat,i:Nat)->Nat: return (sum(mul(p,Er(a,j),t3(i,j)) for j in range(nK))%p)
 def runN(m:Nat)->Nat:
  B = blocks(m)
  h = dp(nn,m)
  @table(nX,nK)
  def omm(a:Nat,k:Nat)->Nat: return (0 if m<27 and (gr(a,a)!=m//9 or gr(k,par(k))!=m%3) else 1) if m<28 else cm(a) if m<30 else (1-inP(a,k))*cm(a)
  @table(nX)
  def wm(a:Nat)->Nat: return cm(a) if m==28 else 0 if m<27 and gr(a,a)!=m//3%3 else 1
  @table((4*min(h,1))*nR)
  def naI(q:Nat)->Nat:
   u = q//nR
   a = q%nR*4+u
   return mul(pp,mul(p,wm(a),pr(4,u,a)),sm(a))
  def naD(j:Nat,a:Nat,x:Nat)->Nat:
   i = (j*4+a%4)*nR+a//4
   o = first(i)
   def f(t:Nat)->Nat:
    w = terms(o+t)
    v = naI(x+w%2048)
    return red(w//2048*v+(pp-v)*32768) if w<134217728 else mul(pp,w//2048-65536,v)
   return sum(f(t) for t in range(first(i+1)-o))%pp
  @table(4*min(h,1),nK,nR)
  def naO(u:Nat,j:Nat,r:Nat)->Nat:
   a = r*4+xor(u,sec(j))
   return mul(pp,naD(j,a,u*nR),sm(a))
  @table(4*min(h,1),nX,nK)
  def na(u:Nat,a:Nat,k:Nat)->Nat:
   z = jof(k,xor(a,u)//2)
   return smul(pp,z%4,naO(u,z//4,a//4)) if (a+u+par(k))%2==0 else 0
  @table((4*min(h-1,1))*nK*nR)
  def ndI(q:Nat)->Nat:
   u = q//nR//nK
   j = q//nR%nK
   a = q%nR*4+xor(u,sec(j))
   k = kk(nn,j,0)
   return mul(pp,mult(j)*mul(p,sqm(p,omm(a,k)),na(u,a,k)),sm(a))
  def ndD(j:Nat,a:Nat,x:Nat)->Nat:
   i = (j*4+a%4)*nR+a//4
   o = first(i)
   def f(t:Nat)->Nat:
    w = terms(o+t)
    v = ndI(x+w%2048)
    return red(w//2048*v+(pp-v)*32768) if w<134217728 else mul(pp,w//2048-65536,v)
   return sum(f(t) for t in range(first(i+1)-o))%pp
  @table(4*min(h-1,1),nX)
  def nd(u:Nat,a:Nat)->Nat: return mul(pp,sum(ndD(j,a,(u*nK+j)*nR) for j in range(nK)),sm(a)) if a%4==u else 0
  @table((4*min(h-2,1))*nR)
  def neI(q:Nat)->Nat:
   u = q//nR
   a = q%nR*4+u
   return mul(pp,mul(p,sqm(p,wm(a)),nd(u,a)),sm(a))
  def neD(j:Nat,a:Nat,x:Nat)->Nat:
   i = (j*4+a%4)*nR+a//4
   o = first(i)
   def f(t:Nat)->Nat:
    w = terms(o+t)
    v = neI(x+w%2048)
    return red(w//2048*v+(pp-v)*32768) if w<134217728 else mul(pp,w//2048-65536,v)
   return sum(f(t) for t in range(first(i+1)-o))%pp
  @table(4*min(h-2,1),nK,nR)
  def neO(u:Nat,j:Nat,r:Nat)->Nat:
   a = r*4+xor(u,sec(j))
   return mul(pp,neD(j,a,u*nR),sm(a))
  @table(4*min(h-2,1),nX,nK)
  def ne(u:Nat,a:Nat,k:Nat)->Nat:
   z = jof(k,xor(a,u)//2)
   return smul(pp,z%4,neO(u,z//4,a//4)) if (a+u+par(k))%2==0 else 0
  @table((4*(h-3))*nK*nR)
  def nfI(q:Nat)->Nat:
   u = q//nR//nK
   j = q//nR%nK
   a = q%nR*4+xor(u,sec(j))
   k = kk(nn,j,0)
   return mul(pp,mult(j)*mul(p,sqm(p,omm(a,k)),ne(u,a,k)),sm(a))
  def nfD(j:Nat,a:Nat,x:Nat)->Nat:
   i = (j*4+a%4)*nR+a//4
   o = first(i)
   def f(t:Nat)->Nat:
    w = terms(o+t)
    v = nfI(x+w%2048)
    return red(w//2048*v+(pp-v)*32768) if w<134217728 else mul(pp,w//2048-65536,v)
   return sum(f(t) for t in range(first(i+1)-o))%pp
  @table(4*(h-3),nX)
  def nf(u:Nat,a:Nat)->Nat: return mul(pp,sum(nfD(j,a,(u*nK+j)*nR) for j in range(nK)),sm(a)) if a%4==u else 0
  def nph(b:Nat,i:Nat,a:Nat,k:Nat)->Nat: return na(b,a,k) if i==0 else ne(b,a,k)
  def nco(b:Nat,i:Nat,a:Nat)->Nat: return nd(b,a) if i==0 else nf(b,a)
  def vn(b:Nat,i:Nat,a:Nat)->Nat: return pr(B,b,a) if i==0 else mul(p,wm(a),nco(b,i-1,a))
  @table(B,(h+1)//2,nX)
  def wn(b:Nat,i:Nat,a:Nat)->Nat: return mul(p,wm(a),vn(b,i,a))
  def fn(b:Nat,i:Nat,a:Nat,k:Nat)->Nat: return mul(p,omm(a,k),nph(b,i,a,k))
  return 1 if all(all((sum(mul(p,nph(b,i,a,k),R3(a)) for a in range(nX))%p)==(sum(mul(p,wn(b,i,a),Er(a,k)) for a in range(nX))%p) for k in range(nK)) for b in range(B) for i in range((h+1)//2)) and all((sum(mul(p,nco(b,i,a),R3(a)) for a in range(nX))%p)==(sum((sum(mul(p,mul(p,omm(a,k),fn(b,i,a,k)),Er(a,k)) for k in range(nK))%p) for a in range(nX))%p) for b in range(B) for i in range(h//2)) and (0<B and 2*((nX-1)//B)+2<deg) and poly(m)==sum((sum(mul(p,vn(b,h//2,a),vn(b,h//2,a)) for a in range(nX))%p) if h%2==0 else (sum((sum(mul(p,fn(b,h//2,a,k),fn(b,h//2,a,k)) for k in range(nK))%p) for a in range(nX))%p) for b in range(B))%p else 0
 def runM(m:Nat)->Nat:
  B = blocks(32+m)*4
  nc = 3 if m==0 and full(nn)!=0 else 2
  def runB(bb:Nat)->Nat:
   def pb(s:Nat)->Nat: return pr(B,bb,s)
   def pe(s:Nat)->Nat: return (pb(mate(s))+mul(p,pb(s),1 if s<mate(s) else p-1))%p
   sS = bb%4
   def vP(a:Nat,k:Nat)->Nat: return 0 if inP(a,k)==0 else pe(slot(a,k))
   @table((m)*nK*nR)
   def caI(q:Nat)->Nat:
    u = q//nR//nK
    j = q//nR%nK
    a = q%nR*4+xor(sS,sec(j))
    k = kk(nn,j,0)
    return mul(pp,mult(j)*mul(p,vP(a,k),cm(a)),sm(a))
   def caD(j:Nat,a:Nat,x:Nat)->Nat:
    i = (j*4+a%4)*nR+a//4
    o = first(i)
    def f(t:Nat)->Nat:
     w = terms(o+t)
     v = caI(x+w%2048)
     return red(w//2048*v+(pp-v)*32768) if w<134217728 else mul(pp,w//2048-65536,v)
    return sum(f(t) for t in range(first(i+1)-o))%pp
   @table(m,nX)
   def ca(u:Nat,a:Nat)->Nat: return mul(pp,sum(caD(j,a,(u*nK+j)*nR) for j in range(nK)),sm(a)) if a%4==sS else 0
   @table((1)*nR)
   def phaI(q:Nat)->Nat:
    u = q//nR
    a = q%nR*4+sS
    return mul(pp,(pb(a) if m==0 else ca(0,a)),sm(a))
   def phaD(j:Nat,a:Nat,x:Nat)->Nat:
    i = (j*4+a%4)*nR+a//4
    o = first(i)
    def f(t:Nat)->Nat:
     w = terms(o+t)
     v = phaI(x+w%2048)
     return red(w//2048*v+(pp-v)*32768) if w<134217728 else mul(pp,w//2048-65536,v)
    return sum(f(t) for t in range(first(i+1)-o))%pp
   @table(1,nK,nR)
   def phaO(u:Nat,j:Nat,r:Nat)->Nat:
    a = r*4+xor(sS,sec(j))
    return mul(pp,phaD(j,a,u*nR),sm(a))
   @table(1,nX,nK)
   def pha(u:Nat,a:Nat,k:Nat)->Nat:
    z = jof(k,xor(a,sS)//2)
    return smul(pp,z%4,phaO(u,z//4,a//4)) if (a+sS+par(k))%2==0 else 0
   def ph(a:Nat,k:Nat)->Nat: return pha(0,a,k)
   def vin(a:Nat,k:Nat)->Nat: return mul(p,ph(a,k),cm(a)) if m==0 else vP(a,k)
   @table((1)*nK*nR)
   def yaI(q:Nat)->Nat:
    u = q//nR//nK
    j = q//nR%nK
    a = q%nR*4+xor(sS,sec(j))
    k = kk(nn,j,0)
    return mul(pp,vin(a,k),sm(a))
   def yaD(j:Nat,a:Nat,x:Nat)->Nat:
    i = (j*4+a%4)*nR+a//4
    o = first(i)
    def f(t:Nat)->Nat:
     w = terms(o+t)
     v = yaI(x+w%2048)
     return red(w//2048*v+(pp-v)*32768) if w<134217728 else mul(pp,w//2048-65536,v)
    return sum(f(t) for t in range(first(i+1)-o))%pp
   @table(nK*nK*nRp*1)
   def yaY(q:Nat)->Nat:
    j = q//nRp//nK
    i = q//nRp%nK
    a = q%nRp*4+xor(sS,xor(sec(i),sec(j)))
    return mul(pp,yaD(j,a,i*nR),smY(a)) if a<nX else 0
   @table(mA*mB*nRp*1)
   def yaA(q:Nat)->Nat:
    r = q%nRp
    o = inTLP(q//nRp*4)
    def f(w:Nat)->Nat: return w//2%2048*(yaY(w//4096+r) if w%2==0 else pp-yaY(w//4096+r))
    return sum(f(inT(o+t)) for t in range(inTLP(q//nRp*4+4)-o))%pp
   @table(mA,mB//DD,nRp*1)
   def yaBS(u:Nat,c:Nat,r:Nat)->Nat: return mul(pp,sum(yaA((u*mB+(c*DD+t)*1)*nRp+r) for t in range(DD)),pp-1073741824)
   @table(mA*mB*nRp*1)
   def yaB(q:Nat)->Nat:
    r = q%nRp
    x = q//nRp%mB
    u = q//nRp//mB
    o = (hB*3*DD+x)*DD
    i = (u*mB+x//DD*DD*1)*nRp+r
    s = 1*nRp
    return (red(red(sum(mid(o+t)*(yaA(i+t*s)//16777216) for t in range(DD)))*4096)*4096+sum(mid(o+t)*(yaA(i+t*s)%16777216) for t in range(DD))+yaBS(u,x//DD,r))%pp
   @table(mB,mA//DD,nRp*1)
   def yaCS(u:Nat,c:Nat,r:Nat)->Nat: return mul(pp,sum(yaB((u*1+(c*DD+t)*mB)*nRp+r) for t in range(DD)),pp-1073741824)
   @table(mA*mB*nRp*1)
   def yaC(q:Nat)->Nat:
    r = q%nRp
    x = q//nRp%mA
    u = q//nRp//mA
    o = (hA*3*DD+x)*DD
    i = (u*1+x//DD*DD*mB)*nRp+r
    s = mB*nRp
    return (red(red(sum(mid(o+t)*(yaB(i+t*s)//16777216) for t in range(DD)))*4096)*4096+sum(mid(o+t)*(yaB(i+t*s)%16777216) for t in range(DD))+yaCS(u,x//DD,r))%pp
   @table(nK*nK*nRp*1)
   def yaZ(q:Nat)->Nat:
    r = q%nRp
    o = outTLP(q//nRp*1)
    def f(w:Nat)->Nat: return w//2%2048*(yaC(w//4096+r) if w%2==0 else pp-yaC(w//4096+r))
    return sum(f(outT(o+t)) for t in range(outTLP(q//nRp*1+1)-o))%pp
   def yaE(j:Nat,a:Nat,x:Nat)->Nat:
    i = (j*4+a%4)*nR+a//4
    o = first(i)
    def f(t:Nat)->Nat:
     w = terms(o+t)
     v = yaZ(x+w%2048)
     return red(w//2048*v+(pp-v)*32768) if w<134217728 else mul(pp,w//2048-65536,v)
    return sum(f(t) for t in range(first(i+1)-o))%pp
   @table(nK*1,nK,nR)
   def yaW(l:Nat,k:Nat,r:Nat)->Nat: return mult(l)*yaE(l,r*4+xor(sS,sec(k)),(l*nK+k)*nRp)
   @table(1,nK,nR)
   def yaO(u:Nat,k:Nat,r:Nat)->Nat: return mul(pp,sum(yaW(l,k,r) for l in range(nK)),sm(r*4+xor(sS,sec(k))))
   @table(1,nX,nK)
   def ya(u:Nat,a:Nat,k:Nat)->Nat:
    z = jof(k,xor(a,sS)//2)
    return smul(pp,z%4,yaO(u,z//4,a//4)) if (a+sS+par(k))%2==0 else 0
   @table(1,nK,nX)
   def yaV(u:Nat,l:Nat,a:Nat)->Nat:
    s = xor(sS,xor(a,sec(l)))
    return mul(pp,(sum(mul(p,yaZ((l*nK+ko(nn,s)+t)*nRp+a//4),R1s(ko(nn,s)+t)) for t in range(ko(nn,s+1)-ko(nn,s)))%p),smci(a))
   @table(1,nX,nK)
   def yaU(u:Nat,a:Nat,l:Nat)->Nat: return sum(smul(pp,jof(l,t)%4,yaV(u,jof(l,t)//4,a)) for t in range(2))%pp
   def vout(i:Nat,a:Nat,k:Nat)->Nat: return vin(a,k) if i==0 else (2-i+m*(1-inP(a,k)))*ya(0,a,k)
   @table((3)*nK*nR)
   def coI(q:Nat)->Nat:
    u = q//nR//nK
    j = q//nR%nK
    a = q%nR*4+xor(sS,sec(j))
    k = kk(nn,j,0)
    return mul(pp,mult(j)*mul(p,vout(u,a,k),cm(a)),sm(a))
   def coD(j:Nat,a:Nat,x:Nat)->Nat:
    i = (j*4+a%4)*nR+a//4
    o = first(i)
    def f(t:Nat)->Nat:
     w = terms(o+t)
     v = coI(x+w%2048)
     return red(w//2048*v+(pp-v)*32768) if w<134217728 else mul(pp,w//2048-65536,v)
    return sum(f(t) for t in range(first(i+1)-o))%pp
   @table(3,nX)
   def co(u:Nat,a:Nat)->Nat: return mul(pp,sum(coD(j,a,(u*nK+j)*nR) for j in range(nK)),sm(a)) if a%4==sS else 0
   @table((m)*nK*nR)
   def ybI(q:Nat)->Nat:
    u = q//nR//nK
    j = q//nR%nK
    a = q%nR*4+xor(sS,sec(j))
    k = kk(nn,j,0)
    return mul(pp,vout(1,a,k),sm(a))
   def ybD(j:Nat,a:Nat,x:Nat)->Nat:
    i = (j*4+a%4)*nR+a//4
    o = first(i)
    def f(t:Nat)->Nat:
     w = terms(o+t)
     v = ybI(x+w%2048)
     return red(w//2048*v+(pp-v)*32768) if w<134217728 else mul(pp,w//2048-65536,v)
    return sum(f(t) for t in range(first(i+1)-o))%pp
   @table(nK*nK*nRp*m)
   def ybY(q:Nat)->Nat:
    j = q//nRp//nK
    i = q//nRp%nK
    a = q%nRp*4+xor(sS,xor(sec(i),sec(j)))
    return mul(pp,ybD(j,a,i*nR),smY(a)) if a<nX else 0
   @table(mA*mB*nRp*m)
   def ybA(q:Nat)->Nat:
    r = q%nRp
    o = inTLP(q//nRp*4)
    def f(w:Nat)->Nat: return w//2%2048*(ybY(w//4096+r) if w%2==0 else pp-ybY(w//4096+r))
    return sum(f(inT(o+t)) for t in range(inTLP(q//nRp*4+4)-o))%pp
   @table(mA,mB//DD,nRp*m)
   def ybBS(u:Nat,c:Nat,r:Nat)->Nat: return mul(pp,sum(ybA((u*mB+(c*DD+t)*1)*nRp+r) for t in range(DD)),pp-1073741824)
   @table(mA*mB*nRp*m)
   def ybB(q:Nat)->Nat:
    r = q%nRp
    x = q//nRp%mB
    u = q//nRp//mB
    o = (hB*3*DD+x)*DD
    i = (u*mB+x//DD*DD*1)*nRp+r
    s = 1*nRp
    return (red(red(sum(mid(o+t)*(ybA(i+t*s)//16777216) for t in range(DD)))*4096)*4096+sum(mid(o+t)*(ybA(i+t*s)%16777216) for t in range(DD))+ybBS(u,x//DD,r))%pp
   @table(mB,mA//DD,nRp*m)
   def ybCS(u:Nat,c:Nat,r:Nat)->Nat: return mul(pp,sum(ybB((u*1+(c*DD+t)*mB)*nRp+r) for t in range(DD)),pp-1073741824)
   @table(mA*mB*nRp*m)
   def ybC(q:Nat)->Nat:
    r = q%nRp
    x = q//nRp%mA
    u = q//nRp//mA
    o = (hA*3*DD+x)*DD
    i = (u*1+x//DD*DD*mB)*nRp+r
    s = mB*nRp
    return (red(red(sum(mid(o+t)*(ybB(i+t*s)//16777216) for t in range(DD)))*4096)*4096+sum(mid(o+t)*(ybB(i+t*s)%16777216) for t in range(DD))+ybCS(u,x//DD,r))%pp
   @table(nK*nK*nRp*m)
   def ybZ(q:Nat)->Nat:
    r = q%nRp
    o = outTLP(q//nRp*1)
    def f(w:Nat)->Nat: return w//2%2048*(ybC(w//4096+r) if w%2==0 else pp-ybC(w//4096+r))
    return sum(f(outT(o+t)) for t in range(outTLP(q//nRp*1+1)-o))%pp
   def ybE(j:Nat,a:Nat,x:Nat)->Nat:
    i = (j*4+a%4)*nR+a//4
    o = first(i)
    def f(t:Nat)->Nat:
     w = terms(o+t)
     v = ybZ(x+w%2048)
     return red(w//2048*v+(pp-v)*32768) if w<134217728 else mul(pp,w//2048-65536,v)
    return sum(f(t) for t in range(first(i+1)-o))%pp
   @table(nK*m,nK,nR)
   def ybW(l:Nat,k:Nat,r:Nat)->Nat: return mult(l)*ybE(l,r*4+xor(sS,sec(k)),(l*nK+k)*nRp)
   @table(m,nK,nR)
   def ybO(u:Nat,k:Nat,r:Nat)->Nat: return mul(pp,sum(ybW(l,k,r) for l in range(nK)),sm(r*4+xor(sS,sec(k))))
   @table(m,nX,nK)
   def yb(u:Nat,a:Nat,k:Nat)->Nat:
    z = jof(k,xor(a,sS)//2)
    return smul(pp,z%4,ybO(u,z//4,a//4)) if (a+sS+par(k))%2==0 else 0
   @table(m,nK,nX)
   def ybV(u:Nat,l:Nat,a:Nat)->Nat:
    s = xor(sS,xor(a,sec(l)))
    return mul(pp,(sum(mul(p,ybZ((l*nK+ko(nn,s)+t)*nRp+a//4),R1s(ko(nn,s)+t)) for t in range(ko(nn,s+1)-ko(nn,s)))%p),smci(a))
   @table(m,nX,nK)
   def ybU(u:Nat,a:Nat,l:Nat)->Nat: return sum(smul(pp,jof(l,t)%4,ybV(u,jof(l,t)//4,a)) for t in range(2))%pp
   def yy(i:Nat,a:Nat,k:Nat)->Nat: return ya(0,a,k) if i==0 else yb(0,a,k)
   def uu(i:Nat,a:Nat,k:Nat)->Nat: return yaU(0,a,k) if i==0 else ybU(0,a,k)
   nzs = 1
   nzm = nK*nK
   def zn(s:Nat)->Nat: return nzm
   def zS(a:Nat)->Nat: return 0
   def zq(s:Nat,i:Nat)->Nat: return i//8
   def zw(s:Nat,i:Nat)->Nat: return 1
   def zi(s:Nat,q:Nat)->Nat: return 8*q
   def zpart(l:Nat,k:Nat,r:Nat)->Nat: return smul(p,l//2%2*(k//2%2)*2+(l+k)%2,yaZ((l//4*nK+k//4)*nRp+r))
   def Zc(a:Nat,i:Nat)->Nat: return 0 if (a+sS+par(i%nK)+par(i//nK))%2==1 else mul(p,sum(zpart(jof(i%nK,t),jof(i//nK,(t+a//2+sS//2)%2),a//4) for t in range(2)),smci(a))
   def V0(a:Nat,k:Nat)->Nat: return mul(p,ph(a,k),cm(a)) if m==0 else 0 if inP(a,k)==0 else pe(slot(a,k))
   @table(3,nX,nK)
   def V(i:Nat,a:Nat,k:Nat)->Nat: return V0(a,k) if i==0 else (2-i+m*(1-inP(a,k)))*yy(0,a,k)%p
   @table(nX)
   def wn(a:Nat)->Nat: return pb(a) if m==0 else co(0,a)
   def zW(s:Nat,i:Nat)->Nat: return zw(s,i) if zq(s,i)<nK*nK and zi(s,zq(s,i))==i else 0
   @table(nzs,nzm)
   def zM(s:Nat,i:Nat)->Nat: return (sum(mul(p,zW(s,i*8+j),zW(s,i*8+j)) for j in range(8))%p)
   @table(nzs,nzm)
   def zR(s:Nat,i:Nat)->Nat: return (sum(mul(p,zW(s,i*8+j),mul(p,R1(zq(s,i*8+j)//nK),R2(zq(s,i*8+j)%nK))) for j in range(8))%p)
   def zsq(a:Nat,s:Nat)->Nat: return (sum(mul(p,zM(s,i),sqm(p,Zc(a,i))) for i in range(zn(s)))%p)
   def zdot(a:Nat,s:Nat)->Nat: return (sum(mul(p,Zc(a,i),zR(s,i)) for i in range(zn(s)))%p)
   def ff(a:Nat,k:Nat)->Nat: return mul(p,mul(p,ph(a,k),cm(a)),mu2)
   def co2(i:Nat)->Nat: return (sum(mul(p,co(i,a),co(i,a)) for a in range(nX))%p)
   def term(i:Nat)->Nat: return ((sum(mul(p,mul(p,pb(a),cm(a)),co(1,a)) for a in range(nX))%p) if i==0 else (sum((sum(mul(p,yy(0,a,k),yy(0,a,k)) for k in range(nK))%p) for a in range(nX))%p) if i==1 else sum(zsq(a,zS(a)) for a in range(nX))%p) if m==0 else (sum((sum(mul(p,yy(0,a,k),V(1,a,k)) for k in range(nK))%p) for a in range(nX))%p) if i==0 else (sum((sum(mul(p,inP(a,k)*yy(1,a,k),yy(1,a,k)) for k in range(nK))%p) for a in range(nX))%p)+(sum((sum(mul(p,(1+(1-inP(a,k)))*ff(a,k),ff(a,k)) for k in range(nK))%p) for a in range(nX))%p) +mul(p,(sum((sum(mul(p,inP(a,k)*yy(1,a,k),ff(a,k)) for k in range(nK))%p) for a in range(nX))%p)+mul(p,co2(1)+2*co2(2),mu2),p-1)
   return (sum(mul(p,term(t),R3(t)) for t in range(nc))%p) if all((sum(mul(p,ph(a,k),R3(a)) for a in range(nX))%p)==(sum(mul(p,wn(a),Er(a,k)) for a in range(nX))%p) for k in range(nK)) and all((sum(mul(p,co(i,a),R3(a)) for a in range(nX))%p)==(sum((sum(mul(p,mul(p,V(i,a,k),cm(a)),Er(a,k)) for k in range(nK))%p) for a in range(nX))%p) for i in range(3)) and all((sum(mul(p,(sum(mul(p,uu(i,a,k),R2(k)) for k in range(nK))%p),R3(a)) for a in range(nX))%p)==(sum((sum(mul(p,V(i,a,k),Ea(a,k)) for k in range(nK))%p) for a in range(nX))%p) and (sum(mul(p,(sum(mul(p,yy(i,a,k),R1(k)) for k in range(nK))%p),R3(a)) for a in range(nX))%p)==(sum((sum(mul(p,mul(p,uu(i,a,k),cm(a)),Er(a,k)) for k in range(nK))%p) for a in range(nX))%p) for i in range(1+m)) and (nc==2 or all((sum(mul(p,uu(0,a,k),R2(k)) for k in range(nK))%p)==zdot(a,zS(a)) for a in range(nX))) else 1152921504606846976
  total = sum(runB(i*4+j) for i in range(blocks(32+m)) for j in range(4))
  return 1 if (0<B and 2*(((nX if m==0 else cols)-1)//B)+2<deg) and total<1152921504606846976 and (sum(mul(p,poly(32+3*m+i),R3(i)) for i in range(nc))%p)==total%p else 0
 return 1 if ((R4(0)==2 and R4(1)==r4 and all((R4(i+2)+R4(i))%p==mul(p,r4,R4(i+1)) for i in range(nK))) and all((sum(mul(p,Er(a,k),R4(k)) for k in range(nK))%p)==(sum(mul(p,GG(max(a,b),min(a,b)),R3(b)) for b in range(nX))%p) for a in range(nX))) and (all(p%(i+2)!=0 for i in range(16777216)) and pw(0)==1 and all(pw(j+1)==mul(p,281474976710656,pw(j)) for j in range(24)) and cols<=8388608 and all(coef(m,0)==bigm(m,24) for m in range(37))) and (Cx(0)==2 and Cx(1)==rx and all((Cx(i+2)+Cx(i))%p==mul(p,rx,Cx(i+1)) for i in range(deg))) and (R1(0)==2 and R1(1)==r1 and all((R1(i+2)+R1(i))%p==mul(p,r1,R1(i+1)) for i in range(nK))) and (R2(0)==2 and R2(1)==r2 and all((R2(i+2)+R2(i))%p==mul(p,r2,R2(i+1)) for i in range(nK))) and (R3(0)==2 and R3(1)==r3 and all((R3(i+2)+R3(i))%p==mul(p,r3,R3(i+1)) for i in range(nX))) and all(32<=i*5+j or runN(i*5+j)==1 for i in range(7) for j in range(5)) and all(runM(m)==1 for m in range(1+full(nn))) else 0
assert net(0,randint(draw,0,RR),randint(draw,1,RR),randint(draw,2,RR),randint(draw,3,RR),randint(draw,4,RR),randint(draw,5,RR))==1
assert net(1,randint(draw,0,RR),randint(draw,1,RR),randint(draw,2,RR),randint(draw,3,RR),randint(draw,4,RR),randint(draw,5,RR))==1
```

The certificate's arrays, by value or by size: NN: 3 × 3 × 3 × 2 × 2 × 9 × 9 × 3 × 3; xoff: 3 × 3 × 3 × 2 × 2 × 3 × 3 × 3 × 3 × 2; xval: 20670; xlen = [[[1, 4, 3], [1, 8, 7], [0, 0, 0]], [[1, 4, 4], [1, 4, 4], [1, 4, 4]], [[1, 0, 0], [1, 0, 0], [1, 0, 0]]]; xrank: 3 × 81; freq: 3 × 256 × 256; fine: 3 × 724 × 36 × 4 × 22; cz: 3 × 2176; sa: 3 × 2176; lg: 3 × 2176; fb: 3 × 544; lb: 3 × 544; lens: 3 × 57 × 57 × 4; ko = [[0, 20, 36, 48, 64], [0, 36, 72, 100, 128], [0, 0, 0, 0, 0]]; chi = [1152, 2176, 1]; full = [1, 0, 0]; pset: 3 × 608 × 72; ncols = [13992, 0, 0]; kk: 3 × 128 × 2; depth: 3 × 32; nb: 3 × 33; start = [12420264, 30577677, 0]; gbits: 5117; gfirst: 77; odd = [0, 1, 0, 1, 1, 1, 0, 0]; Az: 2 × 8 × 8 × 8 × 8; score: 256 × 256; rate = [115, 240, 11000, 7, 320, 4, 260]; words: 1822245.

Some assertions are random. `Passes d` says that those hold for a draw `d` of independent uniform numbers, whose law is `Chance.law`. Of them, `Facts` says only that they hold with probability above 10⁻⁹.

## Proof for the lower bound

Comments that start with `-->` or `/->` are Lean's own output: what is new in the first goal and its hypotheses before the next tactic, apart from very long entries. In them, … is a subterm that hasn't changed since that goal or hypothesis was last shown.

```lean
section -- T.Spec


/-! Power sums and moments of a finite real spectrum. -/

set_option autoImplicit false
set_option maxHeartbeats 200000
open Finset Matrix
noncomputable section
namespace Ice

abbrev Ev (c : ℕ) : Prop := c % 2 = 0 ∧ c ≠ 0

theorem Ev.even {c : ℕ} (h : Ev c) : Even c := Nat.even_iff.2 h.1

theorem Ev.abs_le {c : ℕ} (h : Ev c) {x t : ℝ} (ht : 0 ≤ t) (hx : x ^ c ≤ t ^ c) : |x| ≤ t :=
  le_of_pow_le_pow_left₀ h.2 ht (by rwa [h.even.pow_abs])

theorem Ev.pow_le {c : ℕ} (h : Ev c) {x t : ℝ} (hx : |x| ≤ t) : x ^ c ≤ t ^ c := by
  rw [← h.even.pow_abs]; /-> ⊢ |x| ^ c ≤ t ^ c -/ gcongr

theorem le_of_pow_le_mul {l r C : ℝ} (n : ℕ) (hr : 0 ≤ r)
    (h : ∀ c, Ev c → n ≤ c → l ^ c ≤ C * r ^ c) : l ≤ r := by
  by_contra! hl
  --> hl : r < l  ⊢ False
  have hl0 : 0 < l := hr.trans_lt hl
  have h1 := (tendsto_pow_atTop_nhds_zero_of_lt_one (div_nonneg hr hl0.le)
    ((div_lt_one hl0).2 hl)).const_mul C
  --> h1 : Filter.Tendsto (fun x => C * (r / l) ^ x) Filter.atTop (nhds (C * 0))
  obtain ⟨N, hN⟩ := Filter.eventually_atTop.1 (h1.eventually (gt_mem_nhds (show C * 0 < 1 by simp)))
  --> N : ℕ;  hN : ∀ (b : ℕ), N ≤ b → C * (r / l) ^ b < 1
  have h2 := hN (2 * (N + n + 1)) (by omega)
  --> h2 : C * (r / l) ^ (2 * (N + n + 1)) < 1
  rw [div_pow, ← mul_div_assoc, div_lt_one (by positivity)] at h2
  --> h2 : C * r ^ (2 * (N + n + 1)) < l ^ (2 * (N + n + 1))
  exact h2.not_ge (h _ (by omega) (by omega))

/-- The spectral radius. -/
def rad (z : ℕ → ℝ) : ℝ := sSup {l | ∀ c, Ev c → l ^ c ≤ z c}

/-- `z` has the even power sums of a finite real spectrum, and `m` the moments of a measure on it. -/
def Spec (z m : ℕ → ℝ) : Prop :=
  ∃ (ι : Type) (s : Finset ι) (μ w : ι → ℝ) (r v : ℝ), 0 ≤ v ∧ (∀ i, 0 ≤ w i) ∧ (∀ i, |μ i| ≤ |r|) ∧
    (∀ c, Ev c → z c = r ^ c + ∑ i ∈ s, μ i ^ c) ∧ ∀ k, m k = v * r ^ k + ∑ i ∈ s, w i * μ i ^ k

/-- Without its top, the spectrum has `c`-norm at most `t`. -/
def Gap (z : ℕ → ℝ) (c : ℕ) (t : ℝ) : Prop := Ev c ∧ 0 ≤ t ∧ z c ≤ rad z ^ c + t ^ c

/-- Without its top, the spectrum is within `t` of zero. -/
def OpGap (z : ℕ → ℝ) (t : ℝ) : Prop := 0 ≤ t ∧ ∀ x, (∀ c, Ev c → rad z ^ c + x ^ c ≤ z c) → x ≤ t

theorem OpGap.op {z t} (g : OpGap z t) : OpGap z t := g

theorem OpGap.mono {z t s} (g : OpGap z t) (h : t ≤ s) : OpGap z s := ⟨g.1.trans h, fun x hx => (g.2 x hx).trans h⟩

theorem Gap.op {z c t} (g : Gap z c t) : OpGap z t :=
  ⟨g.2.1, fun x h => le_of_pow_le_pow_left₀ g.1.2 g.2.1 (by linarith [h c g.1, g.2.2])⟩

theorem rad_eq {z : ℕ → ℝ} {R C : ℝ} (h0 : 0 ≤ R) (h1 : ∀ c, Ev c → R ^ c ≤ z c) (h2 : ∀ c, Ev c → z c ≤ C * R ^ c) :
    rad z = R :=
  IsGreatest.csSup_eq ⟨h1, fun _ hl => le_of_pow_le_mul 0 h0 fun c hc _ => (hl c hc).trans (h2 c hc)⟩

theorem rad_congr {z z' : ℕ → ℝ} (h : ∀ c, Ev c → z' c = z c) : rad z' = rad z := by
  unfold rad; congr! 6; apply h; /-> x✝ : ℝ;  a✝¹ : ℕ;  a✝ : Ev a✝¹  ⊢ Ev a✝¹ -/ assumption

theorem Gap.congr {z z' : ℕ → ℝ} {c : ℕ} {t : ℝ} (g : Gap z c t) (h : ∀ c, Ev c → z' c = z c) : Gap z' c t := by
  rwa [Gap, rad_congr h, h c g.1]

theorem OpGap.congr {z z' : ℕ → ℝ} {t : ℝ} (g : OpGap z t) (h : ∀ c, Ev c → z' c = z c) : OpGap z' t :=
  ⟨g.1, fun x hx => g.2 x fun c hc => by rw [← rad_congr h, ← h c hc]; /-> ⊢ rad z' ^ c + x ^ c ≤ z' c -/ exact hx c hc⟩

theorem abs_le_of_sum_pow {ι : Type} {s : Finset ι} {μ : ι → ℝ} {c : ℕ} {t : ℝ} (hc : Ev c) (ht : 0 ≤ t)
    (h : ∑ i ∈ s, μ i ^ c ≤ t ^ c) {i : ι} (hi : i ∈ s) : |μ i| ≤ t :=
  hc.abs_le ht ((single_le_sum (fun j _ => hc.even.pow_nonneg (μ j)) hi).trans h)

theorem OpGap.abs_le {ι : Type} {s : Finset ι} {μ : ι → ℝ} {z t r} (g : OpGap z t) (hr : rad z = |r|)
    (hz : ∀ c, Ev c → z c = r ^ c + ∑ i ∈ s, μ i ^ c) {i : ι} (hi : i ∈ s) : |μ i| ≤ t :=
  g.2 _ fun c hc => by
    --> ⊢ rad z ^ c + |μ i| ^ c ≤ z c
    rw [hr, hz c hc, hc.even.pow_abs, hc.even.pow_abs, add_le_add_iff_left]
    --> ⊢ μ i ^ c ≤ ∑ i ∈ s, μ i ^ c
    exact single_le_sum (fun j _ => hc.even.pow_nonneg (μ j)) hi

theorem pow_add_le_of_abs {x t : ℝ} {c : ℕ} (hc : Ev c) (h : |x| ≤ t) (d : ℕ) :
    x ^ (c + d) ≤ x ^ c * t ^ d := by
  rw [pow_add]
  --> ⊢ x ^ c * x ^ d ≤ x ^ c * t ^ d
  refine mul_le_mul_of_nonneg_left ((le_abs_self _).trans ?_) (hc.even.pow_nonneg _)
  --> ⊢ |x ^ d| ≤ t ^ d
  rw [abs_pow]; /-> ⊢ |x| ^ d ≤ t ^ d -/ gcongr

namespace Spec
variable {z z' m m' : ℕ → ℝ} {c c' : ℕ} {t l u : ℝ}

theorem out (h : Spec z m) : ∃ (ι : Type) (s : Finset ι) (μ w : ι → ℝ) (r v : ℝ), rad z = |r| ∧ 0 ≤ v ∧
    (∀ i, 0 ≤ w i) ∧ (∀ i, |μ i| ≤ |r|) ∧ (∀ c, Ev c → z c = r ^ c + ∑ i ∈ s, μ i ^ c) ∧
    (∀ k, m k = v * r ^ k + ∑ i ∈ s, w i * μ i ^ k) ∧ (∀ c, Ev c → |r| ^ c ≤ z c) ∧
    ∀ c, Ev c → z c ≤ (1 + #s) * |r| ^ c := by
  obtain ⟨ι, s, μ, w, r, v, hv, hw, hμ, hz, hm⟩ := h
  --> ι : Type;  s : Finset ι;  μ w : ι → ℝ;  r v : ℝ;  hv : 0 ≤ v;  hw : ∀ (i : ι), 0 ≤ w i
  --> hμ : ∀ (i : ι), |μ i| ≤ |r|;  hz : ∀ (c : ℕ), Ev c → z c = r ^ c + ∑ i ∈ s, μ i ^ c
  --> hm : ∀ (k : ℕ), m k = v * r ^ k + ∑ i ∈ s, w i * μ i ^ k
  have h1 (c) (hc : Ev c) : |r| ^ c ≤ z c := by
    rw [hz c hc, hc.even.pow_abs]
    --> ⊢ r ^ c ≤ r ^ c + ∑ i ∈ s, μ i ^ c
    exact le_add_of_nonneg_right (sum_nonneg fun i _ => hc.even.pow_nonneg _)
  have h2 (c) (hc : Ev c) : z c ≤ (1 + #s) * |r| ^ c := by
    have := sum_le_sum (s := s) fun i _ => hc.pow_le (hμ i)
    --> this : ∑ i ∈ s, μ i ^ c ≤ ∑ i ∈ s, |r| ^ c
    simp only [sum_const, nsmul_eq_mul] at this
    --> this : ∑ i ∈ s, μ i ^ c ≤ ↑(#s) * |r| ^ c
    linarith [hz c hc, hc.even.pow_abs r]
  exact ⟨ι, s, μ, w, r, v, rad_eq (abs_nonneg _) h1 h2, hv, hw, hμ, hz, hm, h1, h2⟩

theorem congr (h : Spec z m) (hz' : ∀ c, Ev c → z' c = z c) (hm' : ∀ k, m' k = m k) : Spec z' m' := by
  obtain ⟨ι, s, μ, w, r, v, hv, hw, hμ, hz, hm⟩ := h
  --> ι : Type;  s : Finset ι;  μ w : ι → ℝ;  r v : ℝ;  hv : 0 ≤ v;  hw : ∀ (i : ι), 0 ≤ w i
  --> hμ : ∀ (i : ι), |μ i| ≤ |r|;  hz : ∀ (c : ℕ), Ev c → z c = r ^ c + ∑ i ∈ s, μ i ^ c
  --> hm : ∀ (k : ℕ), m k = v * r ^ k + ∑ i ∈ s, w i * μ i ^ k
  exact ⟨ι, s, μ, w, r, v, hv, hw, hμ, fun c hc => (hz' c hc).trans (hz c hc), fun k => (hm' k).trans (hm k)⟩

theorem zero (h : Spec z m) : Spec z 0 := by
  obtain ⟨ι, s, μ, w, r, v, hv, hw, hμ, hz, hm⟩ := h
  --> ι : Type;  s : Finset ι;  μ w : ι → ℝ;  r v : ℝ;  hv : 0 ≤ v;  hw : ∀ (i : ι), 0 ≤ w i
  --> hμ : ∀ (i : ι), |μ i| ≤ |r|;  hz : ∀ (c : ℕ), Ev c → z c = r ^ c + ∑ i ∈ s, μ i ^ c
  --> hm : ∀ (k : ℕ), m k = v * r ^ k + ∑ i ∈ s, w i * μ i ^ k
  exact ⟨ι, s, μ, 0, r, 0, le_rfl, fun _ => le_rfl, hμ, hz, by simp⟩

theorem shift (h : Spec z m) : Spec z fun k => m (k + 2) := by
  obtain ⟨ι, s, μ, w, r, v, hv, hw, hμ, hz, hm⟩ := h
  --> ι : Type;  s : Finset ι;  μ w : ι → ℝ;  r v : ℝ;  hv : 0 ≤ v;  hw : ∀ (i : ι), 0 ≤ w i
  --> hμ : ∀ (i : ι), |μ i| ≤ |r|;  hz : ∀ (c : ℕ), Ev c → z c = r ^ c + ∑ i ∈ s, μ i ^ c
  --> hm : ∀ (k : ℕ), m k = v * r ^ k + ∑ i ∈ s, w i * μ i ^ k
  refine ⟨ι, s, μ, fun i => w i * μ i ^ 2, r, v * r ^ 2, by positivity,
    fun i => mul_nonneg (hw i) (sq_nonneg _), hμ, hz, fun k => ?_⟩
  --> k : ℕ  ⊢ (fun k => m (k + 2)) k = v * r ^ 2 * r ^ k + ∑ i ∈ s, (fun i => w i * μ i ^ 2) i * μ i ^ k
  simp only [hm, mul_assoc, ← pow_add, add_comm k]

theorem rad_nonneg (h : Spec z m) : 0 ≤ rad z := by
  obtain ⟨ι, s, μ, w, r, v, hr, -⟩ := h.out
  --> ι : Type;  s : Finset ι;  μ w : ι → ℝ;  r v : ℝ;  hr : rad z = |r|
  exact hr ▸ abs_nonneg _

theorem rad_pow_le (h : Spec z m) (hc : Ev c) : rad z ^ c ≤ z c := by
  obtain ⟨ι, s, μ, w, r, v, hr, -, -, -, -, -, h1, -⟩ := h.out
  --> ι : Type;  s : Finset ι;  μ w : ι → ℝ;  r v : ℝ;  hr : rad z = |r|
  --> h1 : ∀ (c : ℕ), Ev c → |r| ^ c ≤ z c
  exact hr ▸ h1 c hc

theorem pow_le (h : Spec z m) (hc : Ev c) (h0 : 0 ≤ l) (hl : l ≤ rad z) : l ^ c ≤ z c :=
  (pow_le_pow_left₀ h0 hl c).trans (h.rad_pow_le hc)

theorem nonneg (h : Spec z m) (hc : Ev c) : 0 ≤ z c := (hc.even.pow_nonneg _).trans (h.rad_pow_le hc)

theorem rad_le (h : Spec z m) (hc : Ev c) (h0 : 0 ≤ u) (hu : z c ≤ u ^ c) : rad z ≤ u :=
  le_of_pow_le_pow_left₀ hc.2 h0 ((h.rad_pow_le hc).trans hu)

theorem le_mul (h : Spec z m) : ∃ C, 0 < C ∧ ∀ c, Ev c → z c ≤ C * rad z ^ c := by
  obtain ⟨ι, s, μ, w, r, v, hr, -, -, -, -, -, -, h2⟩ := h.out
  --> ι : Type;  s : Finset ι;  μ w : ι → ℝ;  r v : ℝ;  hr : rad z = |r|
  --> h2 : ∀ (c : ℕ), Ev c → z c ≤ (1 + ↑(#s)) * |r| ^ c
  exact ⟨1 + #s, by positivity, hr ▸ h2⟩

theorem le_rad (h : Spec z m) (C : ℝ) (n : ℕ) (hl : ∀ c, Ev c → n ≤ c → l ^ c ≤ C * z c) : l ≤ rad z := by
  obtain ⟨B, -, hB⟩ := h.le_mul
  --> B : ℝ;  hB : ∀ (c : ℕ), Ev c → z c ≤ B * rad z ^ c
  refine le_of_pow_le_mul (C := |C| * B) n h.rad_nonneg fun c hc hn => (hl c hc hn).trans ?_
  --> c : ℕ;  hc : Ev c;  hn : n ≤ c  ⊢ C * z c ≤ |C| * B * rad z ^ c
  rw [mul_assoc]
  --> ⊢ C * z c ≤ |C| * (B * rad z ^ c)
  exact mul_le_mul (le_abs_self C) (hB c hc) (h.nonneg hc) (abs_nonneg _)

theorem rad_mono (h : Spec z m) (h' : Spec z' m') (C : ℝ) (hl : ∀ c, Ev c → z c ≤ C * z' c) :
    rad z ≤ rad z' :=
  h'.le_rad C 0 fun c hc _ => (h.rad_pow_le hc).trans (hl c hc)

theorem gap_op {θ : ℝ} (h : Spec z m) (g : Gap z c t) (o : OpGap z θ) (hc' : Ev c') (hcc : c ≤ c') :
    z c' ≤ rad z ^ c' + t ^ c * θ ^ (c' - c) := by
  obtain ⟨ι, s, μ, w, r, v, hr, -, -, -, hz, -⟩ := h.out
  --> ι : Type;  s : Finset ι;  μ w : ι → ℝ;  r v : ℝ;  hr : rad z = |r|
  --> hz : ∀ (c : ℕ), Ev c → z c = r ^ c + ∑ i ∈ s, μ i ^ c
  obtain ⟨hc, ht, g⟩ := g
  --> hc : Ev c;  ht : 0 ≤ t;  g : z c ≤ rad z ^ c + t ^ c
  rw [hr, hz _ ‹_›, Even.pow_abs (Ev.even ‹_›), add_le_add_iff_left] at g ⊢
  --> g : ∑ i ∈ s, μ i ^ c ≤ t ^ c  ⊢ ∑ i ∈ s, μ i ^ c' ≤ t ^ c * θ ^ (c' - c)
  obtain ⟨d, rfl⟩ := Nat.exists_eq_add_of_le hcc
  --> d : ℕ;  hc' : Ev (c + d);  hcc : c ≤ c + d  ⊢ ∑ i ∈ s, μ i ^ (c + d) ≤ t ^ c * θ ^ (c + d - c)
  refine (sum_le_sum fun i hi => pow_add_le_of_abs hc (o.abs_le hr hz hi) d).trans ?_
  --> ⊢ ∑ i ∈ s, μ i ^ c * θ ^ d ≤ t ^ c * θ ^ (c + d - c)
  have := o.1
  --> this : 0 ≤ θ
  rw [← sum_mul, Nat.add_sub_cancel_left]; /-> ⊢ (∑ i ∈ s, μ i ^ c) * θ ^ d ≤ t ^ c * θ ^ d -/ gcongr

theorem gap_mono (h : Spec z m) (g : Gap z c t) (hc' : Ev c') (hcc : c ≤ c') : z c' ≤ rad z ^ c' + t ^ c' := by
  simpa [← pow_add, hcc] using h.gap_op g g.op hc' hcc

theorem len (h : Spec z m) (hc : Ev c) (hc' : Ev c') (hcc : c ≤ c') (ht : 0 ≤ t) (g : z c ≤ t ^ c) :
    z c' ≤ t ^ c' := by
  obtain ⟨ι, s, μ, w, r, v, hr, -, -, hμ, hz, -⟩ := h.out
  --> ι : Type;  s : Finset ι;  μ w : ι → ℝ;  r v : ℝ;  hr : rad z = |r|;  hμ : ∀ (i : ι), |μ i| ≤ |r|
  --> hz : ∀ (c : ℕ), Ev c → z c = r ^ c + ∑ i ∈ s, μ i ^ c
  have h1 : |r| ≤ t := hr ▸ h.rad_le hc ht g
  obtain ⟨d, rfl⟩ := Nat.exists_eq_add_of_le hcc
  --> d : ℕ;  hc' : Ev (c + d);  hcc : c ≤ c + d  ⊢ z (c + d) ≤ t ^ (c + d)
  rw [hz _ hc']
  --> ⊢ r ^ (c + d) + ∑ i ∈ s, μ i ^ (c + d) ≤ t ^ (c + d)
  refine (add_le_add (pow_add_le_of_abs hc h1 d)
    (sum_le_sum fun i hi => pow_add_le_of_abs hc ((hμ i).trans h1) d)).trans ?_
  --> ⊢ r ^ c * t ^ d + ∑ i ∈ s, μ i ^ c * t ^ d ≤ t ^ (c + d)
  rw [← sum_mul, ← add_mul, ← hz c hc, pow_add]; /-> ⊢ z c * t ^ d ≤ t ^ c * t ^ d -/ gcongr

theorem mom_nonneg (h : Spec z m) : 0 ≤ m 0 := by
  obtain ⟨ι, s, μ, w, r, v, hv, hw, hμ, hz, hm⟩ := h
  --> ι : Type;  s : Finset ι;  μ w : ι → ℝ;  r v : ℝ;  hv : 0 ≤ v;  hw : ∀ (i : ι), 0 ≤ w i
  --> hμ : ∀ (i : ι), |μ i| ≤ |r|;  hz : ∀ (c : ℕ), Ev c → z c = r ^ c + ∑ i ∈ s, μ i ^ c
  --> hm : ∀ (k : ℕ), m k = v * r ^ k + ∑ i ∈ s, w i * μ i ^ k
  simpa [hm] using add_nonneg hv (sum_nonneg (s := s) fun i _ => hw i)

theorem mom_le (h : Spec z m) (k : ℕ) : m k ≤ rad z ^ k * m 0 := by
  obtain ⟨ι, s, μ, w, r, v, hr, hv, hw, hμ, -, hm, -⟩ := h.out
  --> ι : Type;  s : Finset ι;  μ w : ι → ℝ;  r v : ℝ;  hr : rad z = |r|;  hv : 0 ≤ v
  --> hw : ∀ (i : ι), 0 ≤ w i;  hμ : ∀ (i : ι), |μ i| ≤ |r|
  --> hm : ∀ (k : ℕ), m k = v * r ^ k + ∑ i ∈ s, w i * μ i ^ k
  have key {w x : ℝ} (hw : 0 ≤ w) (hx : |x| ≤ |r|) : w * x ^ k ≤ |r| ^ k * (w * x ^ 0) := by
    have : x ^ k ≤ |r| ^ k := (le_abs_self _).trans (by rw [abs_pow]; /-> ⊢ |x| ^ k ≤ |r| ^ k -/ gcongr)
    nlinarith
  rw [hm, hm, hr, mul_add, mul_sum]
  --> ⊢ v * r ^ k + ∑ i ∈ s, w i * μ i ^ k ≤ |r| ^ k * (v * r ^ 0) + ∑ i ∈ s, |r| ^ k * (w i * μ i ^ 0)
  exact add_le_add (key hv le_rfl) (sum_le_sum fun i _ => key (hw i) (hμ i))

theorem quad (h : Spec z m) (g : OpGap z t) : ∃ r, rad z = |r| ∧ ∀ p q a : ℝ,
    (∀ x, x = r ∨ |x| ≤ t → |x| ≤ |r| → 0 ≤ a * x ^ 2 + p * x + q) → 0 ≤ a * m 2 + p * m 1 + q * m 0 := by
  obtain ⟨ι, s, μ, w, r, v, hr, hv, hw, hμ, hz, hm, -⟩ := h.out
  --> ι : Type;  s : Finset ι;  μ w : ι → ℝ;  r v : ℝ;  hr : rad z = |r|;  hv : 0 ≤ v
  --> hw : ∀ (i : ι), 0 ≤ w i;  hμ : ∀ (i : ι), |μ i| ≤ |r|
  --> hz : ∀ (c : ℕ), Ev c → z c = r ^ c + ∑ i ∈ s, μ i ^ c
  --> hm : ∀ (k : ℕ), m k = v * r ^ k + ∑ i ∈ s, w i * μ i ^ k
  refine ⟨r, hr, fun p q a H => (add_nonneg (mul_nonneg hv (H r (.inl rfl) le_rfl)) (sum_nonneg fun i hi =>
    mul_nonneg (hw i) (H _ (.inr (g.abs_le hr hz hi)) (hμ i)))).trans_eq ?_⟩
  --> p q a : ℝ;  H : ∀ (x : ℝ), x = r ∨ |x| ≤ t → |x| ≤ |r| → 0 ≤ a * x ^ 2 + p * x + q
  --> ⊢ v * (a * r ^ 2 + p * r + q) + ∑ i ∈ s, w i * (a * μ i ^ 2 + p * μ i + q) = a * m 2 + p * m 1 + q * m 0
  simp only [hm, mul_add, sum_add_distrib, mul_left_comm (w _), ← mul_sum, ← sum_mul, pow_one, pow_zero]
  --> ⊢ v * (a * r ^ 2) + v * (p * r) + v * q + (a * ∑ i ∈ s, w i * μ i ^ 2 + p * ∑ i ∈ s, w i * μ i + (∑ i ∈ s, w i) * q) = a * (v * r ^ 2) + a * ∑ i ∈ s, w i * μ i ^ 2 + (p * (v * r) + p * ∑ x ∈ s, w x * μ x) + (q * (v * 1) + q * ((∑ i ∈ s, w i) * 1))
  ring

theorem temple (h : Spec z m) (g : OpGap z t) : rad z * (m 1 - t * m 0) ≤ m 2 - t * m 1 := by
  obtain ⟨r, hr, H⟩ := h.quad g
  --> r : ℝ;  hr : rad z = |r|
  --> H : ∀ (p q a : ℝ), (∀ (x : ℝ), x = r ∨ |x| ≤ t → |x| ≤ |r| → 0 ≤ a * x ^ 2 + p * x + q) → 0 ≤ a * m 2 + p * m 1 + q * m 0
  have := H (-(|r| + t)) (|r| * t) 1 fun x hx h1 => by
    --> x : ℝ;  hx : x = r ∨ |x| ≤ t;  h1 : |x| ≤ |r|  ⊢ 0 ≤ 1 * x ^ 2 + -(|r| + t) * x + |r| * t
    have h2 := le_of_abs_le h1
    --> h2 : x ≤ |r|
    have : x = |r| ∨ x ≤ t := by have := g.1; /-> this : 0 ≤ t -/ grind
    rcases this with rfl | h <;> nlinarith
  --> this : 0 ≤ 1 * m 2 + -(|r| + t) * m 1 + |r| * t * m 0
  rw [hr]; /-> ⊢ |r| * (m 1 - t * m 0) ≤ m 2 - t * m 1 -/ linarith

theorem temple_lo (h : Spec z m) (g : OpGap z t) (h1 : t * m 0 < m 1) :
    m 2 + t * m 1 ≤ rad z * (m 1 + t * m 0) := by
  obtain ⟨r, hr, H⟩ := h.quad g
  --> r : ℝ;  hr : rad z = |r|
  --> H : ∀ (p q a : ℝ), (∀ (x : ℝ), x = r ∨ |x| ≤ t → |x| ≤ |r| → 0 ≤ a * x ^ 2 + p * x + q) → 0 ≤ a * m 2 + p * m 1 + q * m 0
  have ht := g.1
  --> ht : 0 ≤ t
  have h0 : 0 ≤ r := by
    by_contra! h0
    --> h0 : r < 0  ⊢ False
    have := H (-1) t 0 fun x hx _ => by grind
    --> this : 0 ≤ 0 * m 2 + -1 * m 1 + t * m 0
    linarith
  have := H (|r| - t) (|r| * t) (-1) fun x hx h1 => by
    --> x : ℝ;  hx : x = r ∨ |x| ≤ t;  h1 : |x| ≤ |r|  ⊢ 0 ≤ -1 * x ^ 2 + (|r| - t) * x + |r| * t
    have h2 := le_of_abs_le h1
    --> h2 : x ≤ |r|
    have : -t ≤ x := by rcases hx with h | h <;> [linarith; exact neg_le_of_abs_le h]
    nlinarith
  --> this : 0 ≤ -1 * m 2 + (|r| - t) * m 1 + |r| * t * m 0
  rw [hr]; /-> ⊢ m 2 + t * m 1 ≤ |r| * (m 1 + t * m 0) -/ linarith

theorem gap4 (h : Spec z m) (ht : 0 ≤ t) (H : z 4 - 2 * m 4 + m 2 ^ 2 ≤ t ^ 4) : Gap z 4 t := by
  have : m 4 ≤ rad z ^ 2 * m 2 := h.shift.mom_le 2
  exact ⟨by decide, ht, by nlinarith [sq_nonneg (rad z ^ 2 - m 2)]⟩

theorem op_le_mul (h : Spec z m) (g : OpGap z t) : ∃ C, ∀ c, Ev c → z c ≤ rad z ^ c + C * t ^ c := by
  obtain ⟨ι, s, μ, w, r, v, hr, -, -, -, hz, -⟩ := h.out
  --> ι : Type;  s : Finset ι;  μ w : ι → ℝ;  r v : ℝ;  hr : rad z = |r|
  --> hz : ∀ (c : ℕ), Ev c → z c = r ^ c + ∑ i ∈ s, μ i ^ c
  refine ⟨#s, fun c hc => ?_⟩
  --> c : ℕ;  hc : Ev c  ⊢ z c ≤ rad z ^ c + ↑(#s) * t ^ c
  simpa [hr, hz c hc, hc.even.pow_abs] using sum_le_sum fun i hi => hc.pow_le (g.abs_le hr hz hi)

end Spec

variable {X : Type} [Fintype X] [DecidableEq X]

theorem diagonalize {T : Matrix X X ℝ} (hT : Tᵀ = T) :
    ∃ (U : Matrix X X ℝ) (μ : X → ℝ), Uᵀ * U = 1 ∧ ∀ k : ℕ, T ^ k = U * diagonal (μ ^ k) * Uᵀ := by
  have h : T.IsHermitian := hT
  refine ⟨h.eigenvectorUnitary, h.eigenvalues, h.eigenvectorUnitary.2.1, fun k => ?_⟩
  --> k : ℕ  ⊢ T ^ k = ↑h.eigenvectorUnitary * diagonal (h.eigenvalues ^ k) * (↑h.eigenvectorUnitary)ᵀ
  conv_lhs => rw [h.spectral_theorem, ← map_pow, diagonal_pow]
  --> ⊢ ((Unitary.conjStarAlgAut ℝ (Matrix X X ℝ)) h.eigenvectorUnitary) (diagonal (RCLike.ofReal ∘ h.eigenvalues ^ k)) = …
  rfl

theorem spec_of_symm {T : Matrix X X ℝ} (hT : Tᵀ = T) (y : X → ℝ) :
    Spec (fun c => (T ^ c).trace) fun k => y ⬝ᵥ (T ^ k) *ᵥ y := by
  rcases isEmpty_or_nonempty X with _ | _
  --> h✝ : IsEmpty X
  · exact ⟨X, ∅, 0, 0, 0, 0, le_rfl, by simp, by simp, fun c hc => by simp [trace, hc.2], by simp⟩
  --> h✝ : Nonempty X
  obtain ⟨U, μ, hU, h⟩ := diagonalize hT
  --> U : Matrix X X ℝ;  μ : X → ℝ;  hU : Uᵀ * U = 1;  h : ∀ (k : ℕ), T ^ k = U * diagonal (μ ^ k) * Uᵀ
  obtain ⟨i, hi⟩ := Finite.exists_max fun i => |μ i|
  --> i : X;  hi : ∀ (x : X), |μ x| ≤ |μ i|
  refine ⟨X, univ.erase i, μ, fun j => (y ᵥ* U) j ^ 2, μ i, (y ᵥ* U) i ^ 2, sq_nonneg _,
    fun _ => sq_nonneg _, hi, fun c _ => ?_, fun k => ?_⟩
  --> c : ℕ;  x✝ : Ev c  ⊢ (fun c => (T ^ c).trace) c = μ i ^ c + ∑ i ∈ univ.erase i, μ i ^ c
  · rw [add_sum_erase _ (fun j => μ j ^ c) (mem_univ i)]
    --> ⊢ (fun c => (T ^ c).trace) c = ∑ x, μ x ^ c
    simp [h, trace_mul_cycle U, hU]
  --> k : ℕ
  --> ⊢ (fun k => y ⬝ᵥ T ^ k *ᵥ y) k = (y ᵥ* U) i ^ 2 * μ i ^ k + ∑ i ∈ univ.erase i, (fun j => (y ᵥ* U) j ^ 2) i * μ i ^ k
  · rw [add_sum_erase _ (fun j => (y ᵥ* U) j ^ 2 * μ j ^ k) (mem_univ i)]
    --> ⊢ (fun k => y ⬝ᵥ T ^ k *ᵥ y) k = ∑ x, (y ᵥ* U) x ^ 2 * μ x ^ k
    simp only [h, ← mulVec_mulVec, dotProduct_mulVec y, mulVec_transpose]
    --> ⊢ y ᵥ* U ⬝ᵥ diagonal (μ ^ k) *ᵥ y ᵥ* U = ∑ x, (y ᵥ* U) x ^ 2 * μ x ^ k
    exact sum_congr rfl fun j _ => by simp [mulVec_diagonal]; /-> j : X;  x✝ : j ∈ univ  ⊢ (y ᵥ* U) j * (μ j ^ k * (y ᵥ* U) j) = (y ᵥ* U) j ^ 2 * μ j ^ k -/ ring

theorem top_eigen [Nonempty X] {T U : Matrix X X ℝ} {μ : X → ℝ} (hU : Uᵀ * U = 1)
    (h : ∀ k : ℕ, T ^ k = U * diagonal (μ ^ k) * Uᵀ) :
    ∃ i, (∀ j, |μ j| ≤ |μ i|) ∧ rad (fun c => (T ^ c).trace) = |μ i| ∧ (∀ c, (T ^ c).trace = ∑ j, μ j ^ c) ∧
      ∀ k v, U *ᵥ v ⬝ᵥ (T ^ k) *ᵥ U *ᵥ v = ∑ j, v j * (μ j ^ k * v j) := by
  obtain ⟨i, hi⟩ := Finite.exists_max fun i => |μ i|
  --> i : X;  hi : ∀ (x : X), |μ x| ≤ |μ i|
  have hz (c) : (T ^ c).trace = ∑ j, μ j ^ c := by simp [h, trace_mul_cycle U, hU]
  refine ⟨i, hi, rad_eq (C := Fintype.card X) (abs_nonneg _) (fun c hc => ?_) fun c hc => ?_, hz, fun k v => ?_⟩
  --> c : ℕ;  hc : Ev c  ⊢ |μ i| ^ c ≤ (T ^ c).trace
  · rw [hz, hc.even.pow_abs]; /-> ⊢ μ i ^ c ≤ ∑ j, μ j ^ c -/ exact single_le_sum (fun j _ => hc.even.pow_nonneg (μ j)) (mem_univ i)
  --> c : ℕ;  hc : Ev c  ⊢ (T ^ c).trace ≤ ↑(Fintype.card X) * |μ i| ^ c
  · simpa [hz] using sum_le_sum (s := univ) fun j _ => hc.pow_le (hi j)
  --> k : ℕ;  v : X → ℝ
  · rw [mulVec_mulVec, h, mul_assoc, hU, mul_one, ← vecMul_transpose U, ← dotProduct_mulVec, mulVec_mulVec, ← mul_assoc, hU]
    --> ⊢ v ⬝ᵥ (1 * diagonal (μ ^ k)) *ᵥ v = ∑ j, v j * (μ j ^ k * v j)
    simp [dotProduct, mulVec_diagonal]

theorem rad_le_of_form [Nonempty X] {T : Matrix X X ℝ} (hT : Tᵀ = T) {t : ℝ}
    (H : ∀ y, |y ⬝ᵥ T *ᵥ y| ≤ t * (y ⬝ᵥ y)) : rad (fun c => (T ^ c).trace) ≤ t := by
  obtain ⟨U, μ, hU, h⟩ := diagonalize hT
  --> U : Matrix X X ℝ;  μ : X → ℝ;  hU : Uᵀ * U = 1;  h : ∀ (k : ℕ), T ^ k = U * diagonal (μ ^ k) * Uᵀ
  obtain ⟨i, -, hr, -, hm⟩ := top_eigen hU h
  --> i : X;  hr : (rad fun c => (T ^ c).trace) = |μ i|
  --> hm : ∀ (k : ℕ) (v : X → ℝ), U *ᵥ v ⬝ᵥ T ^ k *ᵥ U *ᵥ v = ∑ j, v j * (μ j ^ k * v j)
  have h0 := hm 0 (Pi.single i 1); have h1 := hm 1 (Pi.single i 1); have := H (U *ᵥ Pi.single i 1)
  --> h0 : U *ᵥ Pi.single i 1 ⬝ᵥ T ^ 0 *ᵥ U *ᵥ Pi.single i 1 = ∑ j, Pi.single i 1 j * (μ j ^ 0 * Pi.single i 1 j)
  --> h1 : U *ᵥ Pi.single i 1 ⬝ᵥ T ^ 1 *ᵥ U *ᵥ Pi.single i 1 = ∑ j, Pi.single i 1 j * (μ j ^ 1 * Pi.single i 1 j)
  --> this : |U *ᵥ Pi.single i 1 ⬝ᵥ T *ᵥ U *ᵥ Pi.single i 1| ≤ t * U *ᵥ Pi.single i 1 ⬝ᵥ U *ᵥ Pi.single i 1
  simp only [pow_zero, pow_one, one_mulVec] at h0 h1
  --> h0 : U *ᵥ Pi.single i 1 ⬝ᵥ U *ᵥ Pi.single i 1 = ∑ x, Pi.single i 1 x * (1 * Pi.single i 1 x)
  --> h1 : U *ᵥ Pi.single i 1 ⬝ᵥ T *ᵥ U *ᵥ Pi.single i 1 = ∑ x, Pi.single i 1 x * (μ x * Pi.single i 1 x)
  rw [h0, h1] at this
  --> this : |∑ x, Pi.single i 1 x * (μ x * Pi.single i 1 x)| ≤ t * ∑ x, Pi.single i 1 x * (1 * Pi.single i 1 x)
  simpa [hr, Pi.single_apply] using this

theorem second_le {A B R m σ r t : ℝ} (hA : 0 ≤ A) (hB : 0 ≤ B) (hAB : 0 < A + B) (hm : |m| ≤ |R|) (h0 : 0 ≤ σ)
    (h1 : |A * R + B * m| ≤ σ * (A + B)) (h2 : A * R ^ 2 + B * m ^ 2 ≤ (σ ^ 2 + r) * (A + B)) (ht : σ ≤ t)
    (hr : r ≤ (t - σ) * |R|) : |m| ≤ t := by
  wlog hR : 0 ≤ R generalizing R m
  --> this : ∀ {R m : ℝ}, |m| ≤ |R| → |A * R + B * m| ≤ σ * (A + B) → A * R ^ 2 + B * m ^ 2 ≤ (σ ^ 2 + r) * (A + B) → r ≤ (t - σ) * |R| → 0 ≤ R → |m| ≤ t
  --> hR : ¬0 ≤ R
  · simpa using this (R := -R) (m := -m) (by simpa) (by rw [← abs_neg]; convert h1 using 2; ring) (by simpa) (by simpa)
      (by linarith)
  --> hR : 0 ≤ R
  rw [abs_of_nonneg hR] at hm hr
  --> hm : |m| ≤ R;  hr : r ≤ (t - σ) * R
  rw [abs_le] at *
  --> hm : -R ≤ m ∧ m ≤ R;  h1 : -(σ * (A + B)) ≤ A * R + B * m ∧ A * R + B * m ≤ σ * (A + B)
  --> ⊢ -t ≤ m ∧ m ≤ t
  refine ⟨?_, le_of_mul_le_mul_right (by nlinarith) hAB⟩
  --> ⊢ -t ≤ m
  have : (-m - σ) * (R + σ) ≤ r := le_of_mul_le_mul_right (by nlinarith) hAB
  by_contra! h
  --> h : m < -t  ⊢ False
  nlinarith

theorem opGap_of_perp {T : Matrix X X ℝ} (hT : Tᵀ = T) (e : X) {σ r t : ℝ} (h0 : 0 ≤ σ)
    (H : ∀ y, y e = 0 → |y ⬝ᵥ T *ᵥ y| ≤ σ * (y ⬝ᵥ y) ∧ T *ᵥ y ⬝ᵥ T *ᵥ y ≤ (σ ^ 2 + r) * (y ⬝ᵥ y)) (ht : σ ≤ t)
    (hr : r ≤ (t - σ) * rad fun c => (T ^ c).trace) : OpGap (fun c => (T ^ c).trace) t := by
  have : Nonempty X := ⟨e⟩
  obtain ⟨U, μ, hU, h⟩ := diagonalize hT
  --> U : Matrix X X ℝ;  μ : X → ℝ;  hU : Uᵀ * U = 1;  h : ∀ (k : ℕ), T ^ k = U * diagonal (μ ^ k) * Uᵀ
  obtain ⟨i, hi, hR, hz, hm⟩ := top_eigen hU h
  --> i : X;  hi : ∀ (j : X), |μ j| ≤ |μ i|;  hR : (rad fun c => (T ^ c).trace) = |μ i|
  --> hz : ∀ (c : ℕ), (T ^ c).trace = ∑ j, μ j ^ c
  --> hm : ∀ (k : ℕ) (v : X → ℝ), U *ᵥ v ⬝ᵥ T ^ k *ᵥ U *ᵥ v = ∑ j, v j * (μ j ^ k * v j)
  have key (j) (hj : j ≠ i) : |μ j| ≤ t := by
    obtain ⟨a, b, hab, he⟩ : ∃ a b : ℝ, 0 < a ^ 2 + b ^ 2 ∧ U e i * a + U e j * b = 0 := by
      by_cases h : U e i = 0
      --> h : U e i = 0
      · exact ⟨1, 0, by simp [h]⟩
      --> h : ¬U e i = 0
      · exact ⟨-U e j, U e i, by positivity, by ring⟩
    let y := U *ᵥ (Pi.single i a + Pi.single j b)
    have m (k) : y ⬝ᵥ (T ^ k) *ᵥ y = a ^ 2 * μ i ^ k + b ^ 2 * μ j ^ k := by
      rw [hm]; simp [Pi.single_apply, add_mul, sum_add_distrib, hj, hj.symm]; /-> ⊢ a * (μ i ^ k * a) + b * (μ j ^ k * b) = a ^ 2 * μ i ^ k + b ^ 2 * μ j ^ k -/ ring
    have m0 := m 0; have m1 := m 1; have m2 := m 2
    --> m0 : y ⬝ᵥ T ^ 0 *ᵥ y = a ^ 2 * μ i ^ 0 + b ^ 2 * μ j ^ 0
    --> m1 : y ⬝ᵥ T ^ 1 *ᵥ y = a ^ 2 * μ i ^ 1 + b ^ 2 * μ j ^ 1
    --> m2 : y ⬝ᵥ T ^ 2 *ᵥ y = a ^ 2 * μ i ^ 2 + b ^ 2 * μ j ^ 2
    simp only [pow_zero, pow_one, one_mulVec, mul_one] at m0 m1
    --> m0 : y ⬝ᵥ y = a ^ 2 + b ^ 2;  m1 : y ⬝ᵥ T *ᵥ y = a ^ 2 * μ i + b ^ 2 * μ j
    rw [sq, ← mulVec_mulVec, dotProduct_mulVec, ← mulVec_transpose, hT] at m2
    --> m2 : T *ᵥ y ⬝ᵥ T *ᵥ y = a ^ 2 * μ i ^ 2 + b ^ 2 * μ j ^ 2
    have := H y (by simpa [y, mulVec_add, mul_comm] using he)
    --> this : |y ⬝ᵥ T *ᵥ y| ≤ σ * y ⬝ᵥ y ∧ T *ᵥ y ⬝ᵥ T *ᵥ y ≤ (σ ^ 2 + r) * y ⬝ᵥ y
    rw [m0, m1, m2] at this
    --> this : |a ^ 2 * μ i + b ^ 2 * μ j| ≤ σ * (a ^ 2 + b ^ 2) ∧ a ^ 2 * μ i ^ 2 + b ^ 2 * μ j ^ 2 ≤ (σ ^ 2 + r) * (a ^ 2 + b ^ 2)
    exact second_le (sq_nonneg a) (sq_nonneg b) hab (hi j) h0 this.1 this.2 ht (hR ▸ hr)
  refine ⟨h0.trans ht, fun x hx => le_of_pow_le_mul (C := #(univ.erase i)) 0 (h0.trans ht) fun c hc _ => ?_⟩
  --> x : ℝ;  hx : ∀ (c : ℕ), Ev c → (rad fun c => (T ^ c).trace) ^ c + x ^ c ≤ (fun c => (T ^ c).trace) c
  --> c : ℕ;  hc : Ev c;  x✝ : 0 ≤ c  ⊢ x ^ c ≤ ↑(#(univ.erase i)) * t ^ c
  have h1 := hx c hc
  --> h1 : (rad fun c => (T ^ c).trace) ^ c + x ^ c ≤ (fun c => (T ^ c).trace) c
  have h2 := sum_le_sum (s := univ.erase i) fun j hj => hc.pow_le (key j (ne_of_mem_erase hj))
  --> h2 : ∑ i ∈ univ.erase i, μ i ^ c ≤ ∑ i ∈ univ.erase i, t ^ c
  rw [hR] at h1
  --> h1 : |μ i| ^ c + x ^ c ≤ (fun c => (T ^ c).trace) c
  simp only [hz, hc.even.pow_abs, ← add_sum_erase _ _ (mem_univ i), sum_const, nsmul_eq_mul] at h1 h2
  --> h1 : μ i ^ c + x ^ c ≤ μ i ^ c + ∑ j ∈ univ.erase i, μ j ^ c
  --> h2 : ∑ i ∈ univ.erase i, μ i ^ c ≤ ↑(#(univ.erase i)) * t ^ c
  linarith

/-- `P` is an orthogonal projection that commutes with `T`. -/
structure Sector (T P : Matrix X X ℝ) : Prop where
  symm : Pᵀ = P
  idem : P * P = P
  comm : Commute P T

theorem Sector.one (T : Matrix X X ℝ) : Sector T 1 := ⟨by simp, by simp, by simp⟩

theorem Sector.pow {T P : Matrix X X ℝ} (h : Sector T P) {c : ℕ} (hc : c ≠ 0) : (P * T) ^ c = P * T ^ c := by
  rw [h.comm.mul_pow, IsIdempotentElem.pow_eq h.idem hc]

theorem Sector.spec {T P : Matrix X X ℝ} (h : Sector T P) (hT : Tᵀ = T) (y : X → ℝ) :
    Spec (fun c => (P * T ^ c).trace) fun k => y ⬝ᵥ (P * T ^ k) *ᵥ y := by
  refine (spec_of_symm (T := P * T) (by rw [transpose_mul, hT, h.symm, h.comm.eq]) (P *ᵥ y)).congr
    (fun c hc => by rw [h.pow hc.2]) fun k => ?_
  --> k : ℕ  ⊢ y ⬝ᵥ (P * T ^ k) *ᵥ y = P *ᵥ y ⬝ᵥ (P * T) ^ k *ᵥ P *ᵥ y
  have : P * T ^ k = Pᵀ * ((P * T) ^ k * P) := by
    rcases eq_or_ne k 0 with rfl | hk
    --> ⊢ P * T ^ 0 = Pᵀ * ((P * T) ^ 0 * P)
    · simp [h.symm, h.idem]
    --> hk : k ≠ 0
    · rw [h.pow hk, mul_assoc, ← (h.comm.pow_right k).eq]; /-> ⊢ P * T ^ k = Pᵀ * (P * (P * T ^ k)) -/ simp [← mul_assoc, h.symm, h.idem]
  rw [this, ← mulVec_mulVec, dotProduct_mulVec, vecMul_transpose, mulVec_mulVec]

theorem Sector.mul {T P Q : Matrix X X ℝ} (h : Sector T P) (h' : Sector T Q) (c : Commute P Q) :
    Sector T (P * Q) :=
  ⟨by rw [transpose_mul, h.symm, h'.symm, c.eq], IsIdempotentElem.mul_of_commute c h.idem h'.idem,
    h.comm.mul_left h'.comm⟩

theorem Sector.compl {T P : Matrix X X ℝ} (h : Sector T P) : Sector T (1 - P) :=
  ⟨by simp [h.symm], IsIdempotentElem.one_sub h.idem, (Commute.one_left T).sub_left h.comm⟩

/-- The even (`e = 1`) or odd (`e = -1`) sector of an involution. -/
theorem sector_invol {T G : Matrix X X ℝ} (h1 : Gᵀ = G) (h2 : G * G = 1) (h3 : Commute G T) {e : ℝ}
    (he : e * e = 1) : Sector T ((2⁻¹ : ℝ) • (1 + e • G)) := by
  refine ⟨by simp [h1], ?_, ((Commute.one_left T).add_left (h3.smul_left e)).smul_left _⟩
  --> ⊢ 2⁻¹ • (1 + e • G) * 2⁻¹ • (1 + e • G) = 2⁻¹ • (1 + e • G)
  simp only [smul_mul_assoc, mul_smul_comm, add_mul, mul_add, h2, mul_one, one_mul]
  --> ⊢ 2⁻¹ • (2⁻¹ • (1 + e • G) + e • 2⁻¹ • (G + e • 1)) = 2⁻¹ • (1 + e • G)
  linear_combination (norm := module) he • ((4⁻¹ : ℝ) • (1 : Matrix X X ℝ))

/-- The traces in the even and odd sectors, from the plain and twisted ones. -/
def ev (z zm : ℕ → ℝ) (c : ℕ) : ℝ := (z c + zm c) / 2

def od (z zm : ℕ → ℝ) (c : ℕ) : ℝ := (z c - zm c) / 2

structure Graded (z zm m : ℕ → ℝ) : Prop where
  full : Spec z m
  even : Spec (ev z zm) m
  odd : Spec (od z zm) 0

theorem Graded.congr {z zm m z' zm' m' : ℕ → ℝ} (h : Graded z zm m) (h1 : ∀ c, Ev c → z' c = z c)
    (h2 : ∀ c, Ev c → zm' c = zm c) (h3 : ∀ k, m' k = m k) : Graded z' zm' m' :=
  ⟨h.full.congr h1 h3, h.even.congr (fun c hc => by simp [ev, h1 c hc, h2 c hc]) h3,
    h.odd.congr (fun c hc => by simp [od, h1 c hc, h2 c hc]) fun _ => rfl⟩

namespace Graded
variable {z zm m : ℕ → ℝ} {c : ℕ} {t : ℝ}

theorem le (h : Graded z zm m) (hc : Ev c) : zm c ≤ z c := by
  have := h.odd.nonneg hc; unfold od at this; /-> this : 0 ≤ (z c - zm c) / 2 -/ linarith

theorem ev_le (h : Graded z zm m) (hc : Ev c) : ev z zm c ≤ z c := by unfold ev; /-> ⊢ (z c + zm c) / 2 ≤ z c -/ linarith [h.le hc]

theorem rad_ge (h : Graded z zm m) : rad (ev z zm) ≤ rad z :=
  h.even.rad_mono h.full 1 fun c hc => by simpa using h.ev_le hc

theorem rad_le (h : Graded z zm m) (h0 : ∀ c, Ev c → 0 ≤ zm c) : rad z ≤ rad (ev z zm) :=
  h.full.rad_mono h.even 2 fun c hc => by unfold ev; /-> ⊢ z c ≤ 2 * ((z c + zm c) / 2) -/ linarith [h0 c hc]

theorem opGap (h : Graded z zm m) (g : OpGap (ev z zm) t) (ho : rad (od z zm) ≤ t) : OpGap z t := by
  obtain ⟨C, hC⟩ := h.even.op_le_mul g
  --> C : ℝ;  hC : ∀ (c : ℕ), Ev c → ev z zm c ≤ rad (ev z zm) ^ c + C * t ^ c
  obtain ⟨B, B0, hB⟩ := h.odd.le_mul
  --> B : ℝ;  B0 : 0 < B;  hB : ∀ (c : ℕ), Ev c → od z zm c ≤ B * rad (od z zm) ^ c
  refine ⟨g.1, fun x hx => le_of_pow_le_mul (C := C + B) 0 g.1 fun c hc _ => ?_⟩
  --> x : ℝ;  hx : ∀ (c : ℕ), Ev c → rad z ^ c + x ^ c ≤ z c;  c : ℕ;  hc : Ev c;  x✝ : 0 ≤ c
  --> ⊢ x ^ c ≤ (C + B) * t ^ c
  have : z c = ev z zm c + od z zm c := by unfold ev od; /-> ⊢ z c = (z c + zm c) / 2 + (z c - zm c) / 2 -/ ring
  linear_combination hx c hc + this + hC c hc + hB c hc + B * pow_le_pow_left₀ h.odd.rad_nonneg ho c +
    pow_le_pow_left₀ h.even.rad_nonneg h.rad_ge c

end Graded

theorem Sector.graded {T G P : Matrix X X ℝ} (hP : Sector T P) (hT : Tᵀ = T) (h1 : Gᵀ = G) (h2 : G * G = 1)
    (h3 : Commute G T) (h4 : Commute G P) {y : X → ℝ} (hy : y ᵥ* G = y) :
    Graded (fun c => (P * T ^ c).trace) (fun c => (G * P * T ^ c).trace) fun k => y ⬝ᵥ (P * T ^ k) *ᵥ y := by
  have key (e : ℝ) (he : e * e = 1) := ((sector_invol h1 h2 h3 he).mul hP
    (((Commute.one_left P).add_left (h4.smul_left e)).smul_left _)).spec hT
  --> key : ∀ (e : ℝ), e * e = 1 → ∀ (y : X → ℝ), Spec (fun c => (2⁻¹ • (1 + e • G) * P * T ^ c).trace) fun k => y ⬝ᵥ (2⁻¹ • (1 + e • G) * P * T ^ k) *ᵥ y
  refine ⟨hP.spec hT y, (key 1 (by simp) y).congr ?_ fun k => ?_, (key (-1) (by simp) 0).congr ?_ (by simp)⟩
  --> ⊢ ∀ (c : ℕ), Ev c → ev (fun c => (P * T ^ c).trace) (fun c => (G * P * T ^ c).trace) c = (2⁻¹ • (1 + 1 • G) * P * T ^ c).trace
  · intro c _; simp [ev, add_mul]; /-> c : ℕ;  a✝ : Ev c  ⊢ ((P * T ^ c).trace + (G * P * T ^ c).trace) / 2 = 2⁻¹ * (P * T ^ c).trace + 2⁻¹ * (G * P * T ^ c).trace -/ ring
  --> k : ℕ  ⊢ y ⬝ᵥ (P * T ^ k) *ᵥ y = y ⬝ᵥ (2⁻¹ • (1 + 1 • G) * P * T ^ k) *ᵥ y
  · rw [mul_assoc, ← mulVec_mulVec y (_ • _), dotProduct_mulVec y (_ • _)]
    --> ⊢ y ⬝ᵥ (P * T ^ k) *ᵥ y = y ᵥ* (2⁻¹ • (1 + 1 • G)) ⬝ᵥ (P * T ^ k) *ᵥ y
    congr 1
    --> ⊢ y = y ᵥ* (2⁻¹ • (1 + 1 • G))
    simp [vecMul_smul, vecMul_add, hy]; /-> ⊢ y = 2⁻¹ • y + 2⁻¹ • y -/ module
  --> ⊢ ∀ (c : ℕ), Ev c → od (fun c => (P * T ^ c).trace) (fun c => (G * P * T ^ c).trace) c = (2⁻¹ • (1 + -1 • G) * P * T ^ c).trace
  · intro c _; simp [od, add_mul]; /-> c : ℕ;  a✝ : Ev c  ⊢ ((P * T ^ c).trace - (G * P * T ^ c).trace) / 2 = 2⁻¹ * (P * T ^ c).trace + -(2⁻¹ * (G * P * T ^ c).trace) -/ ring

theorem graded_of_sign {T : Matrix X X ℝ} {p y : X → ℝ} (hT : ∀ i j, T i j = T j i) (hp : ∀ i, p i * p i = 1)
    (h : ∀ i j, p i * p j * T i j = T i j) (hy : ∀ i, p i * y i = y i) :
    Graded (fun c => (T ^ c).trace) (fun c => (diagonal p * T ^ c).trace) fun k => y ⬝ᵥ (T ^ k) *ᵥ y := by
  refine ((Sector.one T).graded (G := diagonal p) (y := y) (by ext; apply hT) (by simp) (by simp [hp]) ?_
    (by simp) ?_).congr (by simp) (by simp) (by simp)
  --> ⊢ Commute (diagonal p) T
  · ext i j
    --> i j : X  ⊢ (diagonal p * T) i j = (T * diagonal p) i j
    simp only [diagonal_mul, mul_diagonal]
    --> ⊢ p i * T i j = T i j * p j
    linear_combination p j * h i j - p i * T i j * hp j
  --> ⊢ y ᵥ* diagonal p = y
  · ext i; /-> i : X  ⊢ (y ᵥ* diagonal p) i = y i -/ rw [vecMul_diagonal, mul_comm, hy]

/-- The sectors of a symmetry group `S₃` generated by `U` and `G`. -/
theorem sectors_S3 {T G U : Matrix X X ℝ} (hT : Tᵀ = T) (h1 : Gᵀ = G) (h2 : G * G = 1) (h3 : Commute G T)
    (u1 : U * U = Uᵀ) (u2 : U * Uᵀ = 1) (u3 : Commute U T) (u4 : G * U = Uᵀ * G) {y : X → ℝ} (hy : y ᵥ* G = y) :
    Graded (fun c => ((T ^ c).trace + 2 * (U * T ^ c).trace) / 3) (fun c => (G * T ^ c).trace)
      (fun k => (y ⬝ᵥ (T ^ k) *ᵥ y + 2 * y ⬝ᵥ (U * T ^ k) *ᵥ y) / 3) ∧
    Spec (fun c => ((T ^ c).trace - (U * T ^ c).trace) / 3)
      fun k => 2 * (y ⬝ᵥ (T ^ k) *ᵥ y - y ⬝ᵥ (U * T ^ k) *ᵥ y) / 3 := by
  have u5 : Uᵀ * U = 1 := mul_eq_one_comm.1 u2
  have u6 : Uᵀ * Uᵀ = U := by rw [← transpose_mul, u1, transpose_transpose]
  have u7 : G * Uᵀ = U * G := by rw [← u1, ← mul_assoc, u4, mul_assoc, u4, ← mul_assoc, u6]
  have hP : Sector T ((3⁻¹ : ℝ) • (1 + U + Uᵀ)) := ⟨by simp; module, by
    --> ⊢ 3⁻¹ • (1 + U + Uᵀ) * 3⁻¹ • (1 + U + Uᵀ) = 3⁻¹ • (1 + U + Uᵀ)
    simp only [smul_mul_assoc, mul_smul_comm, add_mul, mul_add, u1, u2, u5, u6, mul_one, one_mul]; /-> ⊢ 3⁻¹ • (3⁻¹ • (1 + U + Uᵀ) + 3⁻¹ • (U + Uᵀ + 1) + 3⁻¹ • (Uᵀ + 1 + U)) = 3⁻¹ • (1 + U + Uᵀ) -/ module,
    (((Commute.one_left T).add_left u3).add_left (u1 ▸ u3.mul_left u3)).smul_left _⟩
  have hc : Commute G ((3⁻¹ : ℝ) • (1 + U + Uᵀ)) := by
    simp only [Commute, SemiconjBy, smul_mul_assoc, mul_smul_comm, add_mul, mul_add, u4, u7, mul_one, one_mul]
    --> ⊢ 3⁻¹ • (G + Uᵀ * G + U * G) = 3⁻¹ • (G + U * G + Uᵀ * G)
    module
  have t0 (c : ℕ) : Uᵀ * T ^ c = (U * T ^ c)ᵀ := by rw [(u3.pow_right c).eq, transpose_mul, transpose_pow, hT]
  have t1 (c : ℕ) (V) : (U * V * Uᵀ * T ^ c).trace = (V * T ^ c).trace := by
    rw [mul_assoc, mul_assoc, trace_mul_comm, mul_assoc, mul_assoc, ← (u3.pow_right c).eq, ← mul_assoc Uᵀ, u5,
      one_mul]
  have t2 (c : ℕ) : (G * U * T ^ c).trace = (G * T ^ c).trace := by rw [← t1 c G, ← u7, mul_assoc G Uᵀ, u6]
  have t3 (c : ℕ) : (G * Uᵀ * T ^ c).trace = (G * T ^ c).trace := by
    rw [← t1, ← mul_assoc U, ← u7, mul_assoc G, u6, mul_assoc G, u2, mul_one]
  have t4 (V : Matrix X X ℝ) : y ⬝ᵥ Vᵀ *ᵥ y = y ⬝ᵥ V *ᵥ y := by
    rw [mulVec_transpose, dotProduct_comm, dotProduct_mulVec]
  refine ⟨(hP.graded hT h1 h2 h3 hc hy).congr (fun c _ => ?_) (fun c _ => ?_) fun c => ?_,
    (hP.compl.graded hT h1 h2 h3 ((Commute.one_right G).sub_right hc) hy).even.congr (fun c _ => ?_) fun c => ?_⟩
  --> c : ℕ;  x✝ : Ev c  ⊢ ((T ^ c).trace + 2 * (U * T ^ c).trace) / 3 = (3⁻¹ • (1 + U + Uᵀ) * T ^ c).trace
  all_goals
    simp only [ev, smul_mul_assoc, mul_smul_comm, add_mul, mul_add, sub_mul, mul_sub, mul_one, one_mul, t0, t2, t3, t4,
      trace_smul, trace_add, trace_sub, trace_transpose, smul_mulVec, add_mulVec, sub_mulVec, dotProduct_smul,
      dotProduct_add, dotProduct_sub, smul_eq_mul]
    ring

end Ice

end
end

section -- T.Fro


/-! The Frobenius inner product, and a gap for `∑ ± H ⊗ H` from `∑ H²`. -/

set_option autoImplicit false
set_option maxHeartbeats 200000
open Finset Matrix
noncomputable section
namespace Ice

syntax "pull% " num : term
macro_rules
  | `(pull% $n) => match n.getNat with
    | 0 => `(rfl)
    | 1 => `(Finset.sum_comm)
    | k + 1 => `(Eq.trans (Finset.sum_congr rfl fun _ _ => pull% $(Lean.quote k)) Finset.sum_comm)

/-- For each number, cancels that sum on the left against the first sum on the right. -/
syntax "sums " num* : tactic
macro_rules
  | `(tactic| sums) => `(tactic| skip)
  | `(tactic| sums $n $ns*) =>
    `(tactic| (refine Eq.trans (pull% $n) (Finset.sum_congr rfl fun _ _ => ?_); sums $ns*))

/-- Equates traces of cyclically shifted products. -/
macro "tr_cyc" : tactic =>
  `(tactic| ((try simp only [Matrix.mul_assoc]);
             iterate 16 (all_goals (rewrite [Matrix.trace_mul_comm]; simp only [Matrix.mul_assoc]))))

variable {X Y K : Type} [Fintype X] [Fintype Y] [Fintype K]

def ip (A B : Matrix X Y ℝ) : ℝ := ∑ i, ∑ j, A i j * B i j

def fro (A : Matrix X Y ℝ) : ℝ := ip A A

theorem ip_tr (A B : Matrix X Y ℝ) : ip A B = (Aᵀ * B).trace := sum_comm

theorem fro_nonneg (A : Matrix X Y ℝ) : 0 ≤ fro A := sum_nonneg fun _ _ => sum_nonneg fun _ _ => mul_self_nonneg _

theorem fro_transpose (A : Matrix X Y ℝ) : fro Aᵀ = fro A := sum_comm

theorem ip_comm (A B : Matrix X Y ℝ) : ip A B = ip B A := by simp only [ip, mul_comm]

theorem ip_transpose (A B : Matrix X Y ℝ) : ip Aᵀ Bᵀ = ip A B := sum_comm

theorem ip_smul (u : ℝ) (A B : Matrix X Y ℝ) : ip A (u • B) = u * ip A B := by simp [ip_tr]

theorem smul_ip (u : ℝ) (A B : Matrix X Y ℝ) : ip (u • A) B = u * ip A B := by simp [ip_tr]

theorem ip_sq_le (A B : Matrix X Y ℝ) : ip A B ^ 2 ≤ fro A * fro B := by
  simp only [fro, ip, ← Fintype.sum_prod_type', ← sq]
  --> ⊢ (∑ x, A x.1 x.2 * B x.1 x.2) ^ 2 ≤ (∑ x, A x.1 x.2 ^ 2) * ∑ x, B x.1 x.2 ^ 2
  apply sum_mul_sq_le_sq_mul_sq

theorem ip_le {A B : Matrix X Y ℝ} {t : ℝ} (ht : 0 ≤ t) (h : fro A * fro B ≤ t ^ 2) : ip A B ≤ t :=
  abs_le_of_sq_le_sq' ((ip_sq_le A B).trans h) ht |>.2

theorem fro_add (A B : Matrix X Y ℝ) : fro (A + B) = fro A + 2 * ip A B + fro B := by
  simp only [fro, ip, mul_sum, ← sum_add_distrib, Matrix.add_apply]
  --> ⊢ ∑ i, ∑ j, (A i j + B i j) * (A i j + B i j) = ∑ x, ∑ x_1, (A x x_1 * A x x_1 + 2 * (A x x_1 * B x x_1) + B x x_1 * B x x_1)
  sums 0 0; /-> x✝³ : X;  x✝² : x✝³ ∈ univ;  x✝¹ : Y;  x✝ : x✝¹ ∈ univ  ⊢ (A x✝³ x✝¹ + B x✝³ x✝¹) * (A x✝³ x✝¹ + B x✝³ x✝¹) = A x✝³ x✝¹ * A x✝³ x✝¹ + 2 * (A x✝³ x✝¹ * B x✝³ x✝¹) + B x✝³ x✝¹ * B x✝³ x✝¹ -/ ring

theorem fro_add_le {A B : Matrix X Y ℝ} {a b : ℝ} (ha : 0 ≤ a) (hb : 0 ≤ b) (hA : fro A ≤ a ^ 2)
    (hB : fro B ≤ b ^ 2) : fro (A + B) ≤ (a + b) ^ 2 := by
  have : ip A B ≤ a * b := ip_le (by positivity) (by rw [mul_pow]; gcongr; /-> ⊢ 0 ≤ fro B -/ apply fro_nonneg)
  rw [fro_add]; /-> ⊢ fro A + 2 * ip A B + fro B ≤ (a + b) ^ 2 -/ linarith

theorem trace_four_le (N : Matrix X X ℝ) : (N * N * N * N).trace ≤ fro (Nᵀ * N) :=
  calc _ = ip (N * N)ᵀ (N * N) := by simp [ip_tr, Matrix.mul_assoc]
    _ ≤ fro (N * N) := ip_le (fro_nonneg _) (by rw [fro_transpose, sq])
    _ = ip (N * Nᵀ) (Nᵀ * N) := by simp only [fro, ip_tr, transpose_mul, transpose_transpose]; /-> ⊢ (Nᵀ * Nᵀ * (N * N)).trace = (N * Nᵀ * (Nᵀ * N)).trace -/ tr_cyc
    _ ≤ _ := ip_le (fro_nonneg _) <| le_of_eq <| by
      --> ⊢ fro (N * Nᵀ) * fro (Nᵀ * N) = fro (Nᵀ * N) ^ 2
      rw [sq]; congr 1; simp only [fro, ip_tr, transpose_mul, transpose_transpose]; /-> ⊢ (N * Nᵀ * (N * Nᵀ)).trace = (Nᵀ * N * (Nᵀ * N)).trace -/ tr_cyc

theorem fro_sq_le {S : Matrix X X ℝ} (hS : Sᵀ = S) {P R : Matrix Y X ℝ} (h : S = Pᵀ * R) :
    fro (S * S) ≤ (Pᵀ * P * (Rᵀ * R) * (Pᵀ * P * (Rᵀ * R))).trace := by
  convert trace_four_le (R * Pᵀ) using 1
  --> ⊢ fro (S * S) = (R * Pᵀ * (R * Pᵀ) * (R * Pᵀ) * (R * Pᵀ)).trace
  · rw [fro, ip_tr, transpose_mul, hS, h]; /-> ⊢ (Pᵀ * R * (Pᵀ * R) * (Pᵀ * R * (Pᵀ * R))).trace = (R * Pᵀ * (R * Pᵀ) * (R * Pᵀ) * (R * Pᵀ)).trace -/ tr_cyc
  --> ⊢ (Pᵀ * P * (Rᵀ * R) * (Pᵀ * P * (Rᵀ * R))).trace = fro ((R * Pᵀ)ᵀ * (R * Pᵀ))
  · simp only [fro, ip_tr, transpose_mul, transpose_transpose]; /-> ⊢ (Pᵀ * P * (Rᵀ * R) * (Pᵀ * P * (Rᵀ * R))).trace = (P * Rᵀ * (R * Pᵀ) * (P * Rᵀ * (R * Pᵀ))).trace -/ tr_cyc

variable [DecidableEq X]

theorem gap_of_block {T : Matrix X X ℝ} (hT : Tᵀ = T) (e : X) {s t : ℝ} (hs : 0 ≤ s) (ht : 0 ≤ t)
    {S : Matrix X X ℝ} (hS : ∀ i j, S i j = if i = e ∨ j = e then 0 else T i j) (h1 : fro (S * S) ≤ s ^ 2)
    (h2 : s + ((T ^ 2) e e - T e e ^ 2) ≤ t ^ 2) : Gap (fun c => (T ^ c).trace) 4 t := by
  have sy (k i j) : (T ^ k) j i = (T ^ k) i j := by rw [← transpose_apply (T ^ k), transpose_pow, hT]
  have s1 (i j) : T j i = T i j := by simpa using sy 1 i j
  have drop (f : X → ℝ) : ∑ i, (if i = e then 0 else f i) = ∑ i, f i - f e := by
    simp [sum_ite, filter_ne']
  let r (i) := if i = e then 0 else T e i
  have hr : ∑ i, r i ^ 2 = (T ^ 2) e e - T e e ^ 2 := by
    simp +contextual [r, sq, mul_apply, s1 e, drop]
  have h3 := fro_add_le (B := vecMulVec r r) hs (sum_nonneg (s := univ) fun i _ => sq_nonneg (r i)) h1 <| le_of_eq <| by
    --> ⊢ fro (vecMulVec r r) = (∑ i, r i ^ 2) ^ 2
    rw [sq, sum_mul_sum, fro, ip]; sums 0 0; rw [vecMulVec_apply]; /-> x✝² : x✝³ ∈ univ;  x✝ : x✝¹ ∈ univ  ⊢ r x✝³ * r x✝¹ * (r x✝³ * r x✝¹) = r x✝³ ^ 2 * r x✝¹ ^ 2 -/ ring
  --> h3 : fro (S * S + vecMulVec r r) ≤ (s + ∑ i, r i ^ 2) ^ 2
  have h4 (i j) : (S * S + vecMulVec r r) i j = if i = e then 0 else if j = e then 0 else (T ^ 2) i j := by
    by_cases hi : i = e <;> by_cases hj : j = e <;>
      simp +contextual [mul_apply, hS, hi, hj, vecMulVec_apply, r, sq, drop, s1 e]
  refine (spec_of_symm hT (Pi.single e 1)).gap4 ht (le_trans (le_of_eq ?_) (h3.trans ?_))
  --> ⊢ (T ^ 4).trace - 2 * Pi.single e 1 ⬝ᵥ T ^ 4 *ᵥ Pi.single e 1 + (Pi.single e 1 ⬝ᵥ T ^ 2 *ᵥ Pi.single e 1) ^ 2 = fro (S * S + vecMulVec r r)
  · have h5 (i) : (T ^ 4) i i = ∑ j, (T ^ 2) i j * (T ^ 2) i j := by
      rw [pow_add T 2 2, mul_apply]; /-> ⊢ ∑ j, (T ^ 2) i j * (T ^ 2) j i = ∑ j, (T ^ 2) i j * (T ^ 2) i j -/ simp only [sy 2 i]
    simp +contextual only [fro, ip, h4]
    --> ⊢ … = ∑ x, ∑ x_1, (if x = e then 0 else if x_1 = e then 0 else (T ^ 2) x x_1) * if x = e then 0 else if x_1 = e then 0 else (T ^ 2) x x_1
    simp +contextual [trace, h5, drop, sy 2 e]; /-> ⊢ ∑ i, ∑ j, (T ^ 2) i j * (T ^ 2) i j - 2 * ∑ j, (T ^ 2) e j * (T ^ 2) e j + (T ^ 2) e e ^ 2 = ∑ i, ∑ j, (T ^ 2) i j * (T ^ 2) i j - ∑ j, (T ^ 2) e j * (T ^ 2) e j - (∑ j, (T ^ 2) e j * (T ^ 2) e j - (T ^ 2) e e * (T ^ 2) e e) -/ ring
  --> ⊢ (s + ∑ i, r i ^ 2) ^ 2 ≤ t ^ 4
  · rw [pow_mul t 2 2]; gcongr; /-> ⊢ s + ∑ i, r i ^ 2 ≤ t ^ 2 -/ rwa [hr]

def sqSum (H : K → X → X → ℝ) (x y : X) : ℝ := ∑ k, ∑ z, H k x z * H k z y

def tau (H : K → X → X → ℝ) (w : X → X → ℝ) : ℝ := ∑ x, ∑ y, w x y * sqSum H x y ^ 2

def hit (e x y : X) : ℝ := if x = e ∨ y = e then 1 else 0

def doubled (ε : K → ℝ) (H : K → X → X → ℝ) : Matrix (X × X) (X × X) ℝ :=
  of fun u v => ∑ k, ε k * H k u.1 v.1 * H k u.2 v.2

structure SymEdge (r : X → ℝ) (p : K → ℝ) (E : K → X → X → ℝ) : Prop where
  rr : ∀ a, r a * r a = 1
  pp : ∀ l, p l * p l = 1
  lr : ∀ l a b, E l a b = E l b a
  par : ∀ l a b, p l * E l a b = r a * r b * E l a b

omit [Fintype X] [Fintype K] [DecidableEq X] in
theorem SymEdge.two {r : X → ℝ} {p : K → ℝ} {E : K → X → X → ℝ} (h : SymEdge r p E) (l a b c d) :
    r a * r b * E l a b * (r c * r d * E l c d) = E l a b * E l c d := by
  rw [← h.par, ← h.par]; /-> ⊢ p l * E l a b * (p l * E l c d) = E l a b * E l c d -/ linear_combination E l a b * E l c d * h.pp l

omit [Fintype X] [Fintype K] [DecidableEq X] in
theorem SymEdge.triv {E : K → X → X → ℝ} (h : ∀ l a b, E l a b = E l b a) : SymEdge 1 1 E :=
  ⟨by simp, by simp, h, by simp⟩

theorem doubled_block {ε : K → ℝ} {H : K → X → X → ℝ} (hε : ∀ k, ε k * ε k = 1)
    (hH : ∀ l a b, H l a b = H l b a) (q : X × X → ℝ) {S : Matrix (X × X) (X × X) ℝ}
    (hS : ∀ u v, S u v = q u * q v * doubled ε H u v) :
    fro (S * S) ≤ ∑ u, ∑ v, (q u * q v * q (v.1, u.2) * q (u.1, v.2)) ^ 2 *
      (sqSum H u.1 v.1 ^ 2 * sqSum H u.2 v.2 ^ 2) := by
  let P : Matrix (K × X × X) (X × X) ℝ := of fun w u => if w.2.2 = u.2 then q u * ε w.1 * H w.1 w.2.1 u.1 else 0
  let R : Matrix (K × X × X) (X × X) ℝ := of fun w u => if w.2.1 = u.1 then q u * H w.1 w.2.2 u.2 else 0
  have hP (u v) : (Pᵀ * P) u v = if v.2 = u.2 then q u * q v * sqSum H u.1 v.1 else 0 := by
    by_cases h : v.2 = u.2 <;> simp [P, mul_apply, Fintype.sum_prod_type, h, sqSum, mul_sum]
    --> h : v.2 = u.2
    --> ⊢ ∑ x, ∑ x_1, q u * ε x * H x x_1 u.1 * (q v * ε x * H x x_1 v.1) = ∑ x, ∑ i, q u * q v * (H x u.1 i * H x i v.1)
    sums 0 0; /-> x✝³ : K;  x✝² : x✝³ ∈ univ;  x✝¹ : X;  x✝ : x✝¹ ∈ univ  ⊢ q u * ε x✝³ * H x✝³ x✝¹ u.1 * (q v * ε x✝³ * H x✝³ x✝¹ v.1) = q u * q v * (H x✝³ u.1 x✝¹ * H x✝³ x✝¹ v.1) -/ grind
  have hR (u v) : (Rᵀ * R) u v = if v.1 = u.1 then q u * q v * sqSum H u.2 v.2 else 0 := by
    by_cases h : v.1 = u.1 <;> simp [R, mul_apply, Fintype.sum_prod_type, h, sqSum, mul_sum]
    --> h : v.1 = u.1
    --> ⊢ ∑ x, ∑ x_1, q u * H x x_1 u.2 * (q v * H x x_1 v.2) = ∑ x, ∑ i, q u * q v * (H x u.2 i * H x i v.2)
    sums 0 0; rw [hH _ u.2]; /-> x✝³ : K;  x✝² : x✝³ ∈ univ;  x✝¹ : X;  x✝ : x✝¹ ∈ univ  ⊢ q u * H x✝³ x✝¹ u.2 * (q v * H x✝³ x✝¹ v.2) = q u * q v * (H x✝³ x✝¹ u.2 * H x✝³ x✝¹ v.2) -/ ring
  refine (fro_sq_le (P := P) (R := R) ?_ ?_).trans_eq ?_
  --> ⊢ Sᵀ = S
  · ext u v; /-> u v : X × X  ⊢ Sᵀ u v = S u v -/ simp [hS, doubled, hH _ v.1, hH _ v.2, mul_comm (q u)]
  --> ⊢ S = Pᵀ * R
  · ext u v
    --> u v : X × X  ⊢ S u v = (Pᵀ * R) u v
    simp [hS, doubled, P, R, mul_apply, Fintype.sum_prod_type, mul_sum]
    --> ⊢ ∑ i, q u * q v * (ε i * H i u.1 v.1 * H i u.2 v.2) = ∑ x, q u * ε x * H x v.1 u.1 * (q v * H x u.2 v.2)
    sums 0; rw [hH _ u.1]; /-> x✝¹ : K;  x✝ : x✝¹ ∈ univ  ⊢ q u * q v * (ε x✝¹ * H x✝¹ v.1 u.1 * H x✝¹ u.2 v.2) = q u * ε x✝¹ * H x✝¹ v.1 u.1 * (q v * H x✝¹ u.2 v.2) -/ ring
  --> ⊢ (Pᵀ * P * (Rᵀ * R) * (Pᵀ * P * (Rᵀ * R))).trace = …
  · have (u v : X × X) : (Pᵀ * P * (Rᵀ * R)) u v = q u * q v * q (v.1, u.2) ^ 2 * sqSum H u.1 v.1 * sqSum H u.2 v.2 := by
      rw [mul_apply]; simp [hP, hR, Fintype.sum_prod_type]; /-> ⊢ q u * q (v.1, u.2) * sqSum H u.1 v.1 * (q (v.1, u.2) * q v * sqSum H u.2 v.2) = … -/ ring
    have hb (x y) : sqSum H x y = sqSum H y x := by
      unfold sqSum; sums 0 0; /-> x✝³ : K;  x✝² : x✝³ ∈ univ;  x✝ : x✝¹ ∈ univ  ⊢ H x✝³ x x✝¹ * H x✝³ x✝¹ y = H x✝³ y x✝¹ * H x✝³ x✝¹ x -/ rw [hH _ x, hH _ y, mul_comm]
    refine sum_congr rfl fun u _ => sum_congr rfl fun v _ => ?_
    --> u : X × X;  x✝¹ : u ∈ univ;  v : X × X;  x✝ : v ∈ univ
    --> ⊢ (fun j => (Pᵀ * P * (Rᵀ * R)) u j) v * (fun j => (Pᵀ * P * (Rᵀ * R)) j u) v = …
    simp only [this, hb v.1, hb v.2]; /-> ⊢ q u * q v * q (v.1, u.2) ^ 2 * sqSum H u.1 v.1 * sqSum H u.2 v.2 * (q v * q u * q (u.1, v.2) ^ 2 * sqSum H u.1 v.1 * sqSum H u.2 v.2) = … -/ ring

theorem doubled_gap {ε p : K → ℝ} {r : X → ℝ} {H : K → X → X → ℝ} (hε : ∀ k, ε k * ε k = 1)
    (hH : SymEdge r p H) {e : X} (he : r e = 1) {s t : ℝ} (hs : 0 ≤ s) (ht : 0 ≤ t)
    (h1 : (tau H (fun _ _ => 1) ^ 2 + tau H (fun x _ => r x) ^ 2) / 2 - tau H (hit e) ^ 2 ≤ s ^ 2)
    (h2 : s + ((doubled ε H ^ 2) (e, e) (e, e) - doubled ε H (e, e) (e, e) ^ 2) ≤ t ^ 2) :
    Gap (ev (fun c => (doubled ε H ^ c).trace) fun c => (diagonal (fun u : X × X => r u.1 * r u.2) * doubled ε H ^ c).trace) 4 t := by
  set T := doubled ε H
  --> ⊢ Gap (ev (fun c => (T ^ c).trace) fun c => ((diagonal fun u => r u.1 * r u.2) * T ^ c).trace) 4 t
  have hr (x) : r x = 1 ∨ r x = -1 := mul_self_eq_one_iff.1 (hH.rr x)
  let π (u : X × X) : ℝ := (1 + r u.1 * r u.2) / 2
  have hπ (u) : π u * π u = π u := by have := hH.rr u.1; have := hH.rr u.2; /-> this✝ : r u.1 * r u.1 = 1;  this : r u.2 * r u.2 = 1 -/ grind
  have hπe : π (e, e) = 1 := by simp [π, he]
  have hT : Tᵀ = T := by ext u v; /-> u v : X × X  ⊢ Tᵀ u v = T u v -/ simp [T, doubled, hH.lr _ v.1, hH.lr _ v.2]
  have hc (u v) : π u * T u v = T u v * π v := by
    simp only [T, doubled, of_apply, mul_sum, sum_mul, π]
    --> ⊢ ∑ i, (1 + r u.1 * r u.2) / 2 * (ε i * H i u.1 v.1 * H i u.2 v.2) = ∑ i, ε i * H i u.1 v.1 * H i u.2 v.2 * ((1 + r v.1 * r v.2) / 2)
    refine sum_congr rfl fun k _ => ?_
    --> k : K;  x✝ : k ∈ univ
    --> ⊢ (1 + r u.1 * r u.2) / 2 * (ε k * H k u.1 v.1 * H k u.2 v.2) = ε k * H k u.1 v.1 * H k u.2 v.2 * ((1 + r v.1 * r v.2) / 2)
    have := hH.two k u.1 v.1 u.2 v.2; have := hH.rr u.1; have := hH.rr u.2
    --> this✝¹ : r u.1 * r v.1 * H k u.1 v.1 * (r u.2 * r v.2 * H k u.2 v.2) = H k u.1 v.1 * H k u.2 v.2
    --> this✝ : r u.1 * r u.1 = 1;  this : r u.2 * r u.2 = 1
    clear hr hπ hε; grind
  have hP : Sector T (diagonal π) := ⟨by simp, by simp [hπ], by ext; /-> i✝ j✝ : X × X  ⊢ (diagonal π * T) i✝ j✝ = (T * diagonal π) i✝ j✝ -/ simp [hc]⟩
  let q (u : X × X) : ℝ := if u = (e, e) then 0 else π u
  refine (gap_of_block (T := diagonal π * T) (S := of fun u v => q u * q v * T u v)
    (by rw [transpose_mul, hT, hP.symm, hP.comm.eq]) (e, e) hs ht (fun u v => ?_)
    ((doubled_block hε hH.lr q fun _ _ => rfl).trans (le_trans ?_ h1)) ?_).congr fun c hc => ?_
  --> u v : X × X
  --> ⊢ of (fun u v => q u * q v * T u v) u v = if u = (e, e) ∨ v = (e, e) then 0 else (diagonal π * T) u v
  · by_cases hu : u = (e, e) <;> by_cases hv : v = (e, e) <;> simp [q, hu, hv, -mul_eq_mul_right_iff]
    --> hu : ¬u = (e, e);  hv : ¬v = (e, e)  ⊢ π u * π v * T u v = π u * T u v
    linear_combination T u v * hπ u - π u * hc u v
  --> ⊢ ∑ u, ∑ v, (q u * q v * q (v.1, u.2) * q (u.1, v.2)) ^ 2 * (sqSum H u.1 v.1 ^ 2 * sqSum H u.2 v.2 ^ 2) ≤ ((tau H fun x x_1 => 1) ^ 2 + (tau H fun x x_1 => r x) ^ 2) / 2 - tau H (hit e) ^ 2
  · have hb (x y) : r x * r y * sqSum H x y = sqSum H x y := by
      simp only [sqSum, mul_sum]
      --> ⊢ ∑ x_1, ∑ i, r x * r y * (H x_1 x i * H x_1 i y) = ∑ k, ∑ z, H k x z * H k z y
      refine sum_congr rfl fun k _ => sum_congr rfl fun z _ => ?_
      --> k : K;  x✝¹ : k ∈ univ;  z : X;  x✝ : z ∈ univ  ⊢ r x * r y * (H k x z * H k z y) = H k x z * H k z y
      linear_combination hH.two k x z z y - r x * r y * H k x z * H k z y * hH.rr z
    have sq2 (w) : tau H w ^ 2 = ∑ u : X × X, ∑ v : X × X,
        w u.1 v.1 * w u.2 v.2 * (sqSum H u.1 v.1 ^ 2 * sqSum H u.2 v.2 ^ 2) := by
      rw [sq]; simp only [tau, sum_mul_sum, Fintype.sum_prod_type]; sums 0 0 0 0; /-> x✝⁶ : x✝⁷ ∈ univ;  x✝⁴ : x✝⁵ ∈ univ;  x✝² : x✝³ ∈ univ;  x✝ : x✝¹ ∈ univ  ⊢ w x✝⁷ x✝³ * sqSum H x✝⁷ x✝³ ^ 2 * (w x✝⁵ x✝¹ * sqSum H x✝⁵ x✝¹ ^ 2) = w x✝⁷ x✝³ * w x✝⁵ x✝¹ * (sqSum H x✝⁷ x✝³ ^ 2 * sqSum H x✝⁵ x✝¹ ^ 2) -/ ring
    simp only [sq2, ← sum_add_distrib, sum_div, ← sum_sub_distrib]
    --> ⊢ … ≤ ∑ x, ∑ x_1, ((1 * 1 * (sqSum H x.1 x_1.1 ^ 2 * sqSum H x.2 x_1.2 ^ 2) + r x.1 * r x.2 * (sqSum H x.1 x_1.1 ^ 2 * sqSum H x.2 x_1.2 ^ 2)) / 2 - hit e x.1 x_1.1 * hit e x.2 x_1.2 * (sqSum H x.1 x_1.1 ^ 2 * sqSum H x.2 x_1.2 ^ 2))
    refine sum_le_sum fun ⟨x, y⟩ _ => sum_le_sum fun ⟨x', y'⟩ _ => ?_
    --> x✝³ : X × X;  x y : X;  x✝² : (x, y) ∈ univ;  x✝¹ : X × X;  x' y' : X;  x✝ : (x', y') ∈ univ
    --> ⊢ (long)
    have hq (u) : q u ^ 2 ≤ π u ∧ π u ≤ 1 := by
      simp only [q]; /-> ⊢ (if u = (e, e) then 0 else π u) ^ 2 ≤ π u ∧ π u ≤ 1 -/ split <;> constructor <;> nlinarith [hπ u]
    by_cases h : (x = e ∨ x' = e) ∧ (y = e ∨ y' = e)
    --> h : (x = e ∨ x' = e) ∧ (y = e ∨ y' = e)  ⊢ (long)
    · have key {x x'} (h : x = e ∨ x' = e) : r x = 1 ∨ sqSum H x x' = 0 := by
        have := hb x x'; /-> this : r x * r x' * sqSum H x x' = sqSum H x x' -/ rcases h with rfl | rfl <;> grind
      have : q (x, y) * q (x', y') * q (x', y) * q (x, y') = 0 := by
        rcases h with ⟨h | h, h' | h'⟩ <;> simp [q, h, h']
      rcases key h.1 with h1 | h1 <;> rcases key h.2 with h2 | h2 <;> simp [this, hit, h, h1, h2]
    --> h : ¬((x = e ∨ x' = e) ∧ (y = e ∨ y' = e))  ⊢ (long)
    · have h0 : hit e x x' * hit e y y' = 0 := by unfold hit; /-> ⊢ ((if x = e ∨ x' = e then 1 else 0) * if y = e ∨ y' = e then 1 else 0) = 0 -/ grind
      have : (q (x, y) * q (x', y') * q (x', y) * q (x, y')) ^ 2 ≤ π (x, y) := by
        simp only [mul_pow]
        --> ⊢ q (x, y) ^ 2 * q (x', y') ^ 2 * q (x', y) ^ 2 * q (x, y') ^ 2 ≤ π (x, y)
        iterate 3 refine (mul_le_of_le_one_right (by positivity) ((hq _).1.trans (hq _).2)).trans ?_
        --> ⊢ q (x, y) ^ 2 ≤ π (x, y)
        exact (hq _).1
      refine (mul_le_mul_of_nonneg_right this (by positivity)).trans_eq ?_
      --> ⊢ π (x, y) * (sqSum H (x, y).1 (x', y').1 ^ 2 * sqSum H (x, y).2 (x', y').2 ^ 2) = (1 * 1 * (sqSum H (x, y).1 (x', y').1 ^ 2 * sqSum H (x, y).2 (x', y').2 ^ 2) + r (x, y).1 * r (x, y).2 * (sqSum H (x, y).1 (x', y').1 ^ 2 * sqSum H (x, y).2 (x', y').2 ^ 2)) / 2 - hit e (x, y).1 (x', y').1 * hit e (x, y).2 (x', y').2 * (sqSum H (x, y).1 (x', y').1 ^ 2 * sqSum H (x, y).2 (x', y').2 ^ 2)
      simp only [h0, π]; /-> ⊢ (1 + r x * r y) / 2 * (sqSum H x x' ^ 2 * sqSum H y y' ^ 2) = (1 * 1 * (sqSum H x x' ^ 2 * sqSum H y y' ^ 2) + r x * r y * (sqSum H x x' ^ 2 * sqSum H y y' ^ 2)) / 2 - 0 * (sqSum H x x' ^ 2 * sqSum H y y' ^ 2) -/ ring
  --> ⊢ s + (((diagonal π * T) ^ 2) (e, e) (e, e) - (diagonal π * T) (e, e) (e, e) ^ 2) ≤ t ^ 2
  · simpa [hP.pow, hπe] using h2
  --> c : ℕ;  hc : Ev c  ⊢ ev (fun c => (T ^ c).trace) (fun c => …) c = ((diagonal π * T) ^ c).trace
  · simp only [hP.pow hc.2, ev, trace, diag_apply, diagonal_mul, ← sum_add_distrib, sum_div, π]
    --> ⊢ ∑ i, ((T ^ c) i i + r i.1 * r i.2 * (T ^ c) i i) / 2 = ∑ x, (1 + r x.1 * r x.2) / 2 * (T ^ c) x x
    sums 0; /-> x✝¹ : X × X;  x✝ : x✝¹ ∈ univ  ⊢ ((T ^ c) x✝¹ x✝¹ + r x✝¹.1 * r x✝¹.2 * (T ^ c) x✝¹ x✝¹) / 2 = (1 + r x✝¹.1 * r x✝¹.2) / 2 * (T ^ c) x✝¹ x✝¹ -/ ring

end Ice

end
end

section -- T.Net


/-! Tensor networks on cycles and tori. -/

set_option autoImplicit false
set_option maxHeartbeats 200000
open Finset Matrix
noncomputable section
namespace Ice

section
variable {R X Y S H V : Type} [CommRing R] [Fintype X] [Fintype Y] [Fintype S] [Fintype H] [Fintype V]
  {L A B : ℕ}

def prev : Equiv.Perm (Fin L) := (finRotate L).symm

def cyc (M : Fin L → X → X → R) : R := ∑ α : Fin L → X, ∏ t, M t (α (prev t)) (α t)

theorem sum_fin_cons (f : (Fin (L + 1) → X) → R) : ∑ α, f α = ∑ x, ∑ α : Fin L → X, f (Fin.cons x α) := by
  rw [← (Fin.consEquiv fun _ => X).sum_comp, Fintype.sum_prod_type]; /-> ⊢ ∑ x, ∑ y, f ((Fin.consEquiv fun x => X) (x, y)) = ∑ x, ∑ α, f (Fin.cons x α) -/ rfl

theorem path_sum [DecidableEq X] (M : Fin (L + 1) → X → X → R) (x y : X) :
    ∑ α : Fin L → X, ∏ t, M t (Fin.cons (α := fun _ => X) x α t) (Fin.snoc (α := fun _ => X) α y t) =
      (List.ofFn fun t => of (M t)).prod x y := by
  induction L generalizing x with
  --> M : Fin (0 + 1) → X → X → R
  | zero => simp [Fin.snoc]
  | succ n ih =>
    --> n : ℕ
    --> ih : ∀ (M : Fin (n + 1) → X → X → R) (x : X), ∑ α, ∏ t, M t (Fin.cons x α t) (Fin.snoc α y t) = (List.ofFn fun t => of (M t)).prod x y
    --> M : Fin (n + 1 + 1) → X → X → R
    rw [List.ofFn_succ, List.prod_cons, mul_apply, sum_fin_cons]
    --> ⊢ ∑ x_1, ∑ α, ∏ t, M t (Fin.cons x (Fin.cons x_1 α) t) (Fin.snoc (Fin.cons x_1 α) y t) = ∑ j, of (M 0) x j * (List.ofFn fun i => of (M i.succ)).prod j y
    refine sum_congr rfl fun z _ => ?_
    --> z : X;  x✝ : z ∈ univ
    --> ⊢ ∑ α, ∏ t, M t (Fin.cons x (Fin.cons z α) t) (Fin.snoc (Fin.cons z α) y t) = of (M 0) x z * … z y
    rw [← ih, mul_sum]
    --> ⊢ … = ∑ i, of (M 0) x z * ∏ t, M t.succ (Fin.cons z i t) (Fin.snoc i y t)
    refine sum_congr rfl fun α _ => ?_
    --> α : Fin n → X;  x✝ : α ∈ univ  ⊢ … = of (M 0) x z * ∏ t, M t.succ (Fin.cons z α t) (Fin.snoc α y t)
    rw [Fin.prod_univ_succ, ← Fin.cons_snoc_eq_snoc_cons]
    --> ⊢ M 0 (Fin.cons x (Fin.cons z α) 0) (Fin.cons z (Fin.snoc α y) 0) * ∏ i, M i.succ (Fin.cons x (Fin.cons z α) i.succ) (Fin.cons z (Fin.snoc α y) i.succ) = …
    simp

theorem cyc_trace [DecidableEq X] (hL : L ≠ 0) (M : Fin L → X → X → R) :
    cyc M = (List.ofFn fun t => of (M t)).prod.trace := by
  obtain ⟨n, rfl⟩ := Nat.exists_eq_add_one_of_ne_zero hL
  --> n : ℕ;  hL : n + 1 ≠ 0;  M : Fin (n + 1) → X → X → R
  rw [cyc, ← (prev.arrowCongr (Equiv.refl X)).sum_comp, sum_fin_cons]
  --> ⊢ ∑ x, ∑ α, ∏ t, M t ((Equiv.arrowCongr prev (Equiv.refl X)) (Fin.cons x α) (prev t)) ((Equiv.arrowCongr prev (Equiv.refl X)) (Fin.cons x α) t) = …
  refine sum_congr rfl fun x _ => ?_
  --> x : X;  x✝ : x ∈ univ  ⊢ … = (List.ofFn fun t => of (M t)).prod.diag x
  rw [diag_apply, ← path_sum]
  --> ⊢ … = ∑ α, ∏ t, M t (Fin.cons x α t) (Fin.snoc α x t)
  simp [Fin.snoc_eq_cons_rotate, prev, -finRotate_apply, -finRotate_symm_apply]

theorem cyc_defect [DecidableEq X] (M N : X → X → R) :
    cyc (fun t : Fin (L + 1) => if t.1 = 0 then N else M) = (of N * of M ^ L).trace := by
  simp [cyc_trace]

theorem cyc_const [DecidableEq X] (hL : L ≠ 0) (M : X → X → R) :
    cyc (fun _ : Fin L => M) = (of M ^ L).trace := by
  simp [cyc_trace hL]

theorem cyc_sum (M : Fin L → S → X → X → R) :
    cyc (fun t a b => ∑ s, M t s a b) = ∑ s : Fin L → S, cyc fun t => M t (s t) := by
  simp only [cyc, Fintype.prod_sum]; /-> ⊢ ∑ x, ∑ x_1, ∏ i, M i (x_1 i) (x (prev i)) (x i) = ∑ s, ∑ x, ∏ x_1, M x_1 (s x_1) (x (prev x_1)) (x x_1) -/ exact sum_comm

theorem cyc_mul (M : Fin L → X → X → R) (N : Fin L → Y → Y → R) :
    cyc M * cyc N = cyc fun t (a b : X × Y) => M t a.1 b.1 * N t a.2 b.2 := by
  simp only [cyc, prod_mul_distrib]
  --> ⊢ (∑ α, ∏ t, M t (α (prev t)) (α t)) * ∑ α, ∏ t, N t (α (prev t)) (α t) = ∑ x, (∏ x_1, M x_1 (x (prev x_1)).1 (x x_1).1) * ∏ x_1, N x_1 (x (prev x_1)).2 (x x_1).2
  rw [← (Equiv.arrowProdEquivProdArrow (Fin L) (fun _ => X) fun _ => Y).symm.sum_comp,
    Fintype.sum_prod_type, sum_mul_sum]
  rfl

theorem cyc_equiv (e : Y ≃ X) (M : Fin L → X → X → R) : cyc (fun t a b => M t (e a) (e b)) = cyc M :=
  Fintype.sum_equiv (Equiv.piCongrRight fun _ => e) _ _ fun _ => rfl

theorem cyc_smul (c : Fin L → R) (M : Fin L → X → X → R) :
    (∏ t, c t) * cyc M = cyc fun t a b => c t * M t a b := by
  simp only [cyc, prod_mul_distrib, mul_sum]

theorem cyc_unique [Unique X] (M : Fin L → X → X → R) : cyc M = ∏ t, M t default default := by
  rw [cyc, Fintype.sum_unique]; /-> ⊢ ∏ t, M t (default (prev t)) (default t) = ∏ t, M t default default -/ rfl

theorem cyc_map {R' : Type} [CommRing R'] (f : R →+* R') (M : Fin L → X → X → R) :
    f (cyc M) = cyc fun t a b => f (M t a b) := by
  simp [cyc]

theorem cyc_sign {p : X → R} (hp : ∀ a, p a * p a = 1) (M : Fin L → X → X → R) :
    cyc (fun t a b => p a * p b * M t a b) = cyc M := by
  refine sum_congr rfl fun α _ => ?_
  --> α : Fin L → X;  x✝ : α ∈ univ
  --> ⊢ ∏ t, (fun t a b => p a * p b * M t a b) t (α (prev t)) (α t) = ∏ t, M t (α (prev t)) (α t)
  rw [prod_mul_distrib, prod_mul_distrib, Equiv.prod_comp prev fun t => p (α t), ← prod_mul_distrib]
  --> ⊢ (∏ x, p (α x) * p (α x)) * ∏ x, M x (α (prev x)) (α x) = ∏ t, M t (α (prev t)) (α t)
  simp [hp]

theorem cyc_gauge [DecidableEq Y] (P : X → Y → R) (Q : Y → X → R)
    (h : ∀ a b, ∑ x, Q a x * P x b = if a = b then 1 else 0) (M : Fin L → Y → Y → R) :
    cyc (fun t x y => ∑ b, ∑ a, P x a * M t a b * Q b y) = cyc M := by
  simp only [cyc_sum]
  --> ⊢ (∑ x, ∑ s, cyc fun t a b => P a (s t) * M t (s t) (x t) * Q (x t) b) = cyc M
  refine sum_congr rfl fun b _ => ?_
  --> b : Fin L → Y;  x✝ : b ∈ univ
  --> ⊢ (∑ s, cyc fun t a b_1 => P a (s t) * M t (s t) (b t) * Q (b t) b_1) = ∏ t, M t (b (prev t)) (b t)
  have (a : Fin L → Y) : cyc (fun t x y => P x (a t) * M t (a t) (b t) * Q (b t) y) =
      (∏ t, ∑ x, Q (b (prev t)) x * P x (a t)) * ∏ t, M t (a t) (b t) := by
    rw [Fintype.prod_sum, sum_mul]
    --> ⊢ … = ∑ i, (∏ i_1, Q (b (prev i_1)) (i i_1) * P (i i_1) (a i_1)) * ∏ t, M t (a t) (b t)
    refine Fintype.sum_equiv (prev.symm.arrowCongr (Equiv.refl X)) _ _ fun α => ?_
    --> α : Fin L → X
    --> ⊢ ∏ t, (fun t x y => …) t (α (prev t)) (α t) = (∏ i, Q (b (prev i)) (((Equiv.symm prev).arrowCongr (Equiv.refl X)) α i) * P (((Equiv.symm prev).arrowCongr (Equiv.refl X)) α i) (a i)) * ∏ t, M t (a t) (b t)
    simp only [prod_mul_distrib]
    --> ⊢ ((∏ x, P (α (prev x)) (a x)) * ∏ x, M x (a x) (b x)) * ∏ x, Q (b x) (α x) = ((∏ x, Q (b (prev x)) (… α x)) * ∏ x, P (… α x) (a x)) * ∏ x, M x (a x) (b x)
    rw [← Equiv.prod_comp prev fun t => Q (b t) (α t)]
    --> ⊢ … * ∏ i, Q (b (prev i)) (α (prev i)) = …
    simp; /-> ⊢ … = ((∏ x, Q (b (prev x)) (α (prev x))) * ∏ x, P (α (prev x)) (a x)) * ∏ x, M x (a x) (b x) -/ ring
  simp only [this, h, Fintype.prod_boole, ← funext_iff]
  --> ⊢ ∑ x, (if (fun x => b (prev x)) = x then 1 else 0) * ∏ t, M t (x t) (b t) = ∏ t, M t (b (prev t)) (b t)
  simp

def Z2 (a : Fin A → Fin B → H → H → V → V → R) : R :=
  cyc fun y (s s' : Fin A → V) => cyc fun x k j => a x y k j (s x) (s' x)

theorem Z2_swap (a : Fin A → Fin B → H → H → V → V → R) : Z2 a = Z2 fun y x l i k j => a x y k j l i := by
  simp only [Z2, cyc, Fintype.prod_sum]
  --> ⊢ ∑ x, ∑ x_1, ∏ i, ∏ x_2, a x_2 i (x_1 i (prev x_2)) (x_1 i x_2) (x (prev i) x_2) (x i x_2) = ∑ x, ∑ x_1, ∏ i, ∏ x_2, a i x_2 (x (prev i) x_2) (x i x_2) (x_1 i (prev x_2)) (x_1 i x_2)
  rw [sum_comm]
  --> ⊢ ∑ y, ∑ x, ∏ i, ∏ x_1, a x_1 i (y i (prev x_1)) (y i x_1) (x (prev i) x_1) (x i x_1) = …
  exact Fintype.sum_equiv (Equiv.piComm _) _ _ fun _ => Fintype.sum_equiv (Equiv.piComm _) _ _ fun _ => prod_comm

theorem Z2_sum (a : Fin A → Fin B → S → H → H → V → V → R) :
    Z2 (fun x y k j l i => ∑ s, a x y s k j l i) = ∑ s : Fin B → Fin A → S, Z2 fun x y => a x y (s y x) := by
  simp only [Z2, cyc_sum]

theorem Z2_mul (a : Fin A → Fin B → X → X → X → X → R) (b : Fin A → Fin B → Y → Y → Y → Y → R) :
    Z2 a * Z2 b = Z2 fun x y (k j l i : X × Y) => a x y k.1 j.1 l.1 i.1 * b x y k.2 j.2 l.2 i.2 := by
  simp only [Z2, cyc_mul]
  --> ⊢ (cyc fun t a_1 b_1 => cyc fun t_1 a_2 b_2 => a t_1 t a_2.1 b_2.1 (a_1.1 t_1) (b_1.1 t_1) * b t_1 t a_2.2 b_2.2 (a_1.2 t_1) (b_1.2 t_1)) = cyc fun y s s' => cyc fun x k j => a x y k.1 j.1 (s x).1 (s' x).1 * b x y k.2 j.2 (s x).2 (s' x).2
  exact (cyc_equiv (Equiv.arrowProdEquivProdArrow (Fin A) (fun _ => X) fun _ => Y) _).symm

theorem Z2_smul (c : Fin A → Fin B → R) (a : Fin A → Fin B → H → H → V → V → R) :
    (∏ y, ∏ x, c x y) * Z2 a = Z2 fun x y k j l i => c x y * a x y k j l i := by
  simp only [Z2, cyc_smul]

theorem Z2_unit (a : Fin A → Fin B → Unit → Unit → Unit → Unit → R) :
    Z2 a = ∏ y, ∏ x, a x y () () () () := by
  simp only [Z2, cyc_unique]

/-- The weight `p` on one bond of a cycle. -/
def tw (p : X → R) (t : Fin L) (a : X) : R := if t.1 = 0 then p a else 1

def tp (p : X → R) (q : Y → R) (a : X × Y) : R := p a.1 * q a.2

omit [Fintype X] in
@[simp] theorem tw_one (t : Fin L) (a : X) : tw (1 : X → R) t a = 1 := by simp [tw]

omit [Fintype X] [Fintype Y] in
@[simp] theorem tp_one : tp (1 : X → R) (1 : Y → R) = 1 := by ext; /-> x✝ : X × Y  ⊢ tp 1 1 x✝ = 1 x✝ -/ simp [tp]

omit [Fintype X] [Fintype Y] in
theorem tw_tp (p : X → R) (q : Y → R) (t : Fin L) (a : X × Y) : tw (tp p q) t a = tw p t a.1 * tw q t a.2 := by
  unfold tw tp; /-> ⊢ (if ↑t = 0 then p a.1 * q a.2 else 1) = (if ↑t = 0 then p a.1 else 1) * if ↑t = 0 then q a.2 else 1 -/ split <;> simp

theorem cyc_tw [DecidableEq X] (hL : L ≠ 0) (p : X → R) (M : Matrix X X R) :
    cyc (fun (t : Fin L) a b => tw p t a * M a b) = (diagonal p * M ^ L).trace := by
  obtain ⟨n, rfl⟩ := Nat.exists_eq_add_one_of_ne_zero hL
  --> n : ℕ;  hL : n + 1 ≠ 0  ⊢ (cyc fun t a b => tw p t a * M a b) = (diagonal p * M ^ (n + 1)).trace
  rw [pow_succ', ← mul_assoc]
  --> ⊢ (cyc fun t a b => tw p t a * M a b) = (diagonal p * M * M ^ n).trace
  refine .trans ?_ (cyc_defect (fun a b => M a b) fun a b => (diagonal p * M) a b)
  --> ⊢ (cyc fun t a b => tw p t a * M a b) = cyc fun t => if ↑t = 0 then fun a b => (diagonal p * M) a b else fun a b => M a b
  congr; ext t a b
  --> t : Fin (n + 1);  a b : X
  --> ⊢ tw p t a * M a b = (if ↑t = 0 then fun a b => (diagonal p * M) a b else fun a b => M a b) a b
  by_cases h : t.1 = 0 <;> simp only [tw, h] <;> simp

end

abbrev Box (H L I : Type) := H → H → L → I → ℝ

abbrev Ten (H K : Type) := Box H K K

variable {X H H' K : Type} [Fintype X] [Fintype H] [Fintype H'] [Fintype K] [DecidableEq X] [DecidableEq H]
  [DecidableEq K] {L : ℕ}

def op (L : ℕ) (p : H → ℝ) (b : Ten H K) : Matrix (Fin L → K) (Fin L → K) ℝ :=
  of fun s s' => cyc fun t k j => tw p t k * b k j (s t) (s' t)

def mps (L : ℕ) (p : X → ℝ) (E : K → X → X → ℝ) (s : Fin L → K) : ℝ := cyc fun t a b => tw p t a * E (s t) a b

def stack {U V : Type} (b : Box H U K) (b' : Box H' K V) : Box (H × H') U V := fun k j l i => ∑ m, b k.1 j.1 l m * b' k.2 j.2 m i

def idOp : Ten Unit K := fun _ _ l i => if l = i then 1 else 0

def chan (E : K → X → X → ℝ) (b : Ten H K) : Matrix (X × H × X) (X × H × X) ℝ :=
  of fun u v => ∑ l, ∑ i, E l u.1 v.1 * (b u.2.1 v.2.1 l i * E i u.2.2 v.2.2)

theorem op_id : op L 1 (idOp (K := K)) = 1 := by
  ext s s'
  --> s s' : Fin L → K  ⊢ op L 1 idOp s s' = 1 s s'
  simp [op, cyc_unique, idOp, Fintype.prod_boole, one_apply, funext_iff]

theorem op_mul (p : H → ℝ) (q : H' → ℝ) (b : Ten H K) (b' : Ten H' K) :
    op L p b * op L q b' = op L (tp p q) (stack b b') := by
  ext s s'
  --> s s' : Fin L → K  ⊢ (op L p b * op L q b') s s' = op L (tp p q) (stack b b') s s'
  simp only [op, mul_apply, of_apply, stack, cyc_mul, mul_sum, cyc_sum, tw_tp]
  --> ⊢ (∑ j, cyc fun t a b_1 => tw p t a.1 * b a.1 b_1.1 (s t) (j t) * (tw q t a.2 * b' a.2 b_1.2 (j t) (s' t))) = ∑ s_1, cyc fun t a b_1 => tw p t a.1 * tw q t a.2 * (b a.1 b_1.1 (s t) (s_1 t) * b' a.2 b_1.2 (s_1 t) (s' t))
  congr! 5; /-> a✝ : x✝³ ∈ univ;  x✝² : Fin L;  x✝¹ x✝ : H × H'  ⊢ tw p x✝² x✝¹.1 * b x✝¹.1 x✝.1 (s x✝²) (x✝³ x✝²) * (tw q x✝² x✝¹.2 * b' x✝¹.2 x✝.2 (x✝³ x✝²) (s' x✝²)) = tw p x✝² x✝¹.1 * tw q x✝² x✝¹.2 * (b x✝¹.1 x✝.1 (s x✝²) (x✝³ x✝²) * b' x✝¹.2 x✝.2 (x✝³ x✝²) (s' x✝²)) -/ ring

theorem mps_op (hL : L ≠ 0) (p : X → ℝ) (q : H → ℝ) (E : K → X → X → ℝ) (b : Ten H K) :
    mps L p E ⬝ᵥ op L q b *ᵥ mps L p E = (diagonal (tp p (tp q p)) * chan E b ^ L).trace := by
  rw [← cyc_tw hL]
  --> ⊢ mps L p E ⬝ᵥ op L q b *ᵥ mps L p E = cyc fun t a b_1 => tw (tp p (tp q p)) t a * chan E b a b_1
  simp only [op, mps, chan, dotProduct, mulVec, of_apply, cyc_mul, mul_sum, cyc_sum, tw_tp]
  --> ⊢ (∑ i, ∑ x, cyc fun t a b_1 => tw p t a.1 * E (i t) a.1 b_1.1 * (tw q t a.2.1 * b a.2.1 b_1.2.1 (i t) (x t) * (tw p t a.2.2 * E (x t) a.2.2 b_1.2.2))) = ∑ x, ∑ s, cyc fun t a b_1 => tw p t a.1 * (tw q t a.2.1 * tw p t a.2.2) * (E (x t) a.1 b_1.1 * (b a.2.1 b_1.2.1 (x t) (s t) * E (s t) a.2.2 b_1.2.2))
  congr! 6; /-> x✝⁴ : Fin L → K;  a✝¹ : x✝⁴ ∈ univ;  x✝³ : Fin L → K;  a✝ : x✝³ ∈ univ;  x✝² : Fin L;  x✝¹ x✝ : X × H × X  ⊢ tw p x✝² x✝¹.1 * E (x✝⁴ x✝²) x✝¹.1 x✝.1 * (tw q x✝² x✝¹.2.1 * b x✝¹.2.1 x✝.2.1 (x✝⁴ x✝²) (x✝³ x✝²) * (tw p x✝² x✝¹.2.2 * E (x✝³ x✝²) x✝¹.2.2 x✝.2.2)) = tw p x✝² x✝¹.1 * (tw q x✝² x✝¹.2.1 * tw p x✝² x✝¹.2.2) * (E (x✝⁴ x✝²) x✝¹.1 x✝.1 * (b x✝¹.2.1 x✝.2.1 (x✝⁴ x✝²) (x✝³ x✝²) * E (x✝³ x✝²) x✝¹.2.2 x✝.2.2)) -/ ring

/-- The tensor is symmetric in both directions, and invariant under the signs. -/
structure SymOp (q : H → ℝ) (p : K → ℝ) (b : Ten H K) : Prop where
  qq : ∀ k, q k * q k = 1
  pp : ∀ l, p l * p l = 1
  lr : ∀ k j l i, b k j l i = b j k l i
  ud : ∀ k j l i, b k j l i = b k j i l
  par : ∀ k j l i, p l * p i * b k j l i = q k * q j * b k j l i

/-- The torus with `p` on the bonds that close its rows, and `q` on those that close its columns. -/
def Zt (p q : K → ℝ) (a : Ten K K) (A B : ℕ) : ℝ :=
  Z2 fun (x : Fin A) (y : Fin B) k j l i => tw q y l * (tw p x k * a k j l i)

theorem Zt_swap {a : Ten K K} (h : ∀ k j l i, a k j l i = a l i k j) (p q : K → ℝ) (A B : ℕ) :
    Zt p q a A B = Zt q p a B A := by
  rw [Zt, Z2_swap, Zt]
  --> ⊢ (Z2 fun y x l i k j => tw q y l * (tw p x k * a k j l i)) = Z2 fun x y k j l i => tw p y l * (tw q x k * a k j l i)
  congr! 7; rw [h]; /-> x✝⁵ : Fin B;  x✝⁴ : Fin A;  x✝³ x✝² x✝¹ x✝ : K  ⊢ tw q x✝⁵ x✝³ * (tw p x✝⁴ x✝¹ * a x✝³ x✝² x✝¹ x✝) = tw p x✝⁴ x✝¹ * (tw q x✝⁵ x✝³ * a x✝³ x✝² x✝¹ x✝) -/ ring

theorem Zt_trace (p q : K → ℝ) (a : Ten K K) (A : ℕ) {B : ℕ} (hB : B ≠ 0) :
    Zt p q a A B = (diagonal (fun s : Fin A → K => ∏ x, q (s x)) * op A p a ^ B).trace := by
  rw [← cyc_tw hB, Zt, Z2]
  --> ⊢ (cyc fun y s s' => cyc fun x k j => tw q y (s x) * (tw p x k * a k j (s x) (s' x))) = cyc fun t a_1 b => tw (fun s => ∏ x, q (s x)) t a_1 * op A p a a_1 b
  congr! 4 with y s s'
  --> y : Fin B;  s s' : Fin A → K  ⊢ (cyc …) = tw (fun s => ∏ x, q (s x)) y s * op A p a s s'
  rw [← cyc_smul]
  --> ⊢ ((∏ t, tw q y (s t)) * cyc fun x k j => tw p x k * a k j (s x) (s' x)) = …
  congr 1
  --> ⊢ ∏ t, tw q y (s t) = tw (fun s => ∏ x, q (s x)) y s
  simp [tw]

theorem graded_op {p : K → ℝ} {r : X → ℝ} {a : Ten K K} {E : K → X → X → ℝ} (ha : SymOp p p a)
    (hE : SymEdge r p E) (p' : K → ℝ) (r' : X → ℝ) (A : ℕ) :
    Graded (Zt p' 1 a A) (Zt p' p a A) fun k => mps A r' E ⬝ᵥ (op A p' a ^ k) *ᵥ mps A r' E := by
  refine (graded_of_sign (T := op A p' a) (p := fun s => ∏ x, p (s x)) (y := mps A r' E) ?_ ?_ ?_ ?_).congr
    (fun c hc => by simp [Zt_trace _ _ _ _ hc.2]) (fun c hc => Zt_trace _ _ _ _ hc.2) fun _ => rfl
  --> ⊢ ∀ (i j : Fin A → K), op A p' a i j = op A p' a j i
  · intro s s'; simp only [op, of_apply]; congr! 5; /-> s s' : Fin A → K;  x✝² : Fin A;  x✝¹ x✝ : K  ⊢ a x✝¹ x✝ (s x✝²) (s' x✝²) = a x✝¹ x✝ (s' x✝²) (s x✝²) -/ apply ha.ud
  --> ⊢ ∀ (i : Fin A → K), (∏ x, p (i x)) * ∏ x, p (i x) = 1
  · simp [← prod_mul_distrib, ha.pp]
  --> ⊢ ∀ (i j : Fin A → K), ((∏ x, p (i x)) * ∏ x, p (j x)) * op A p' a i j = op A p' a i j
  · intro s s'
    --> s s' : Fin A → K  ⊢ ((∏ x, p (s x)) * ∏ x, p (s' x)) * op A p' a s s' = op A p' a s s'
    rw [← prod_mul_distrib, op, of_apply, cyc_smul]
    --> ⊢ (cyc fun t a_1 b => p (s t) * p (s' t) * (tw p' t a_1 * a a_1 b (s t) (s' t))) = cyc fun t k j => tw p' t k * a k j (s t) (s' t)
    refine .trans ?_ (cyc_sign ha.pp _)
    --> ⊢ … = cyc fun t a_1 b => p a_1 * p b * (tw p' t a_1 * a a_1 b (s t) (s' t))
    congr! 4 with t k j
    --> t : Fin A;  k j : K
    --> ⊢ p (s t) * p (s' t) * (tw p' t k * a k j (s t) (s' t)) = p k * p j * (tw p' t k * a k j (s t) (s' t))
    linear_combination tw p' t k * ha.par k j (s t) (s' t)
  --> ⊢ ∀ (i : Fin A → K), (∏ x, p (i x)) * mps A r' E i = mps A r' E i
  · intro s
    --> s : Fin A → K  ⊢ (∏ x, p (s x)) * mps A r' E s = mps A r' E s
    rw [mps, cyc_smul]
    --> ⊢ (cyc fun t a b => p (s t) * (tw r' t a * E (s t) a b)) = cyc fun t a b => tw r' t a * E (s t) a b
    refine .trans ?_ (cyc_sign hE.rr _)
    --> ⊢ … = cyc fun t a b => r a * r b * (tw r' t a * E (s t) a b)
    congr! 4 with t k j
    --> t : Fin A;  k j : X  ⊢ p (s t) * (tw r' t k * E (s t) k j) = r k * r j * (tw r' t k * E (s t) k j)
    linear_combination tw r' t k * hE.par (s t) k j

end Ice

end
end

section -- T.Plane


/-! What a symmetric tensor, an edge tensor and a corner give: spectra in one and two dimensions. -/

set_option autoImplicit false
set_option maxHeartbeats 200000
open Finset Matrix
noncomputable section
namespace Ice

variable {X H H' K : Type} [Fintype X] [Fintype H] [Fintype H'] [Fintype K] [DecidableEq X] [DecidableEq H]
  [DecidableEq K] {p : K → ℝ} {r : X → ℝ} {q : H → ℝ} {a : Ten K K} {E : K → X → X → ℝ}

theorem tp_sq {r : X → ℝ} {q : H' → ℝ} (hr : ∀ x, r x * r x = 1) (hq : ∀ x, q x * q x = 1) (u) :
    tp r q u * tp r q u = 1 := by
  rw [tp, mul_mul_mul_comm, hr, hq, mul_one]

theorem SymOp.id (h : ∀ l, p l * p l = 1) : SymOp 1 p idOp :=
  ⟨by simp, h, fun _ _ _ _ => rfl, by simp [idOp, eq_comm], by simp +contextual [idOp, h]⟩

theorem SymOp.stack_par {b : Ten H K} (h : SymOp q p b) (k j l i) :
    p l * p i * stack b b k j l i = tp q q k * tp q q j * stack b b k j l i := by
  simp only [stack, mul_sum, tp]
  --> ⊢ ∑ i_1, p l * p i * (b k.1 j.1 l i_1 * b k.2 j.2 i_1 i) = ∑ i_1, q k.1 * q k.2 * (q j.1 * q j.2) * (b k.1 j.1 l i_1 * b k.2 j.2 i_1 i)
  refine sum_congr rfl fun m _ => ?_
  --> m : K;  x✝ : m ∈ univ
  --> ⊢ p l * p i * (b k.1 j.1 l m * b k.2 j.2 m i) = q k.1 * q k.2 * (q j.1 * q j.2) * (b k.1 j.1 l m * b k.2 j.2 m i)
  linear_combination congr($(h.par k.1 j.1 l m) * $(h.par k.2 j.2 m i)) -
    p l * p i * b k.1 j.1 l m * b k.2 j.2 m i * h.pp m

def tn (r : X → ℝ) (q : H → ℝ) (E : K → X → X → ℝ) (b : Ten H K) (L : ℕ) : ℝ :=
  mps L r E ⬝ᵥ op L q b *ᵥ mps L r E

def cap (c : X → ℝ) (G : H → X → X → ℝ) (u : X × H × X) : ℝ := c u.1 * G u.2.1 u.1 u.2.2 * c u.2.2

/-- A graded spectrum with three known moments. -/
def Line (z zm : ℕ → ℝ) (m0 m1 m2 : ℝ) : Prop := ∃ m, Graded z zm m ∧ m 0 = m0 ∧ m 1 = m1 ∧ m 2 = m2

/-- What makes `chan E b` symmetric and even. -/
structure Strip (q : H → ℝ) (p : K → ℝ) (b : Ten H K) : Prop where
  qq : ∀ k, q k * q k = 1
  lr : ∀ k j l i, b k j l i = b j k l i
  par : ∀ k j l i, p l * p i * b k j l i = q k * q j * b k j l i

theorem SymOp.strip {b : Ten H K} (h : SymOp q p b) : Strip q p b := ⟨h.qq, h.lr, h.par⟩

theorem SymOp.strip2 {b : Ten H K} (h : SymOp q p b) : Strip (tp q q) p (stack b b) :=
  ⟨tp_sq h.qq h.qq, fun k j _ _ => by simp only [stack, h.lr j.1, h.lr j.2], h.stack_par⟩

theorem Strip.symm {b : Ten H K} (h : Strip q p b) (hE : SymEdge r p E) (u v) : chan E b u v = chan E b v u := by
  simp only [chan, of_apply, hE.lr _ v.1, hE.lr _ v.2.2, h.lr v.2.1]

theorem Strip.even {b : Ten H K} (h : Strip q p b) (hE : SymEdge r p E) (u v) :
    tp r (tp q r) u * tp r (tp q r) v * chan E b u v = chan E b u v := by
  simp only [chan, of_apply, mul_sum, tp]
  --> ⊢ ∑ x, ∑ i, r u.1 * (q u.2.1 * r u.2.2) * (r v.1 * (q v.2.1 * r v.2.2)) * (E x u.1 v.1 * (b u.2.1 v.2.1 x i * E i u.2.2 v.2.2)) = ∑ l, ∑ i, E l u.1 v.1 * (b u.2.1 v.2.1 l i * E i u.2.2 v.2.2)
  refine sum_congr rfl fun l _ => sum_congr rfl fun i _ => ?_
  --> l : K;  x✝¹ : l ∈ univ;  i : K;  x✝ : i ∈ univ
  --> ⊢ … * (E l u.1 v.1 * …) = E l u.1 v.1 * (b u.2.1 v.2.1 l i * E i u.2.2 v.2.2)
  linear_combination -congr($(hE.par l u.1 v.1) * $(hE.par i u.2.2 v.2.2) * $(h.par u.2.1 v.2.1 l i)) +
    E l u.1 v.1 * b u.2.1 v.2.1 l i * E i u.2.2 v.2.2 * congr($(hE.pp l) * $(hE.pp i))

theorem line_chan {b : Ten H K} (hE : SymEdge r p E) (h : Strip q p b)
    (c : X → ℝ) (G : H → X → X → ℝ) (hG : ∀ l a b, q l * G l a b = r a * r b * G l a b) :
    Line (tn 1 1 E b) (tn r q E b) (cap c G ⬝ᵥ cap c G) (cap c G ⬝ᵥ chan E b *ᵥ cap c G)
      (chan E b *ᵥ cap c G ⬝ᵥ chan E b *ᵥ cap c G) := by
  have hs := h.symm hE
  --> hs : ∀ (u v : X × H × X), chan E b u v = chan E b v u
  refine ⟨_, (graded_of_sign (y := cap c G) hs (tp_sq hE.rr (tp_sq h.qq hE.rr)) (h.even hE) fun u => ?_).congr
    (fun c hc => by simp [tn, mps_op hc.2]) (fun c hc => mps_op hc.2 ..) fun _ => rfl, by simp, by simp, ?_⟩
  --> u : X × H × X  ⊢ tp r (tp q r) u * cap c G u = cap c G u
  · simp only [cap, tp]
    --> ⊢ r u.1 * (q u.2.1 * r u.2.2) * (c u.1 * G u.2.1 u.1 u.2.2 * c u.2.2) = c u.1 * G u.2.1 u.1 u.2.2 * c u.2.2
    linear_combination c u.1 * c u.2.2 * (r u.1 * r u.2.2 * hG u.2.1 u.1 u.2.2 +
      G u.2.1 u.1 u.2.2 * congr($(hE.rr u.1) * $(hE.rr u.2.2)))
  --> ⊢ cap c G ⬝ᵥ chan E b ^ 2 *ᵥ cap c G = chan E b *ᵥ cap c G ⬝ᵥ chan E b *ᵥ cap c G
  · rw [sq, ← mulVec_mulVec, dotProduct_mulVec, ← mulVec_transpose]
    --> ⊢ (chan E b)ᵀ *ᵥ cap c G ⬝ᵥ chan E b *ᵥ cap c G = chan E b *ᵥ cap c G ⬝ᵥ chan E b *ᵥ cap c G
    congr 2; ext; /-> i✝ j✝ : X × H × X  ⊢ (chan E b)ᵀ i✝ j✝ = chan E b i✝ j✝ -/ apply hs

def Fm (c : X → ℝ) (E : K → X → X → ℝ) : Matrix (X × K) X ℝ := of fun u β => c u.1 * E u.2 u.1 β

def Mm (a : Ten K K) (c : X → ℝ) (E : K → X → X → ℝ) : Matrix (X × K) (X × K) ℝ :=
  of fun u v => ∑ β, ∑ j, ∑ l, E l u.1 β * c β * E j β v.1 * a u.2 j l v.2

structure Sym4 (p : K → ℝ) (a : Ten K K) : Prop extends SymOp p p a where
  sw : ∀ k j l i, a k j l i = a l i k j

theorem Mm_symm (ha : Sym4 p a) (hE : SymEdge r p E) (c : X → ℝ) : (Mm a c E)ᵀ = Mm a c E := by
  ext u v
  --> u v : X × K  ⊢ (Mm a c E)ᵀ u v = Mm a c E u v
  simp only [Mm, transpose_apply, of_apply]
  --> ⊢ ∑ β, ∑ j, ∑ l, E l v.1 β * c β * E j β u.1 * a v.2 j l u.2 = ∑ β, ∑ j, ∑ l, E l u.1 β * c β * E j β v.1 * a u.2 j l v.2
  sums 0 1 0
  --> x✝⁵ : X;  x✝⁴ : x✝⁵ ∈ univ;  x✝³ : K;  x✝² : x✝³ ∈ univ;  x✝¹ : K;  x✝ : x✝¹ ∈ univ
  --> ⊢ E x✝³ v.1 x✝⁵ * c x✝⁵ * E x✝¹ x✝⁵ u.1 * a v.2 x✝¹ x✝³ u.2 = E x✝¹ u.1 x✝⁵ * c x✝⁵ * E x✝³ x✝⁵ v.1 * a u.2 x✝³ x✝¹ v.2
  rw [ha.sw, ha.lr, ha.ud, hE.lr _ v.1, hE.lr _ u.1]; /-> ⊢ E x✝³ x✝⁵ v.1 * c x✝⁵ * E x✝¹ x✝⁵ u.1 * a u.2 x✝³ x✝¹ v.2 = E x✝¹ x✝⁵ u.1 * c x✝⁵ * E x✝³ x✝⁵ v.1 * a u.2 x✝³ x✝¹ v.2 -/ ring

def Z00 (c : X → ℝ) : ℝ := fro (diagonal c * diagonal c)
def Z10 (c : X → ℝ) (E : K → X → X → ℝ) : ℝ := fro (Fm c E * diagonal c)
def Z20 (c : X → ℝ) (E : K → X → X → ℝ) : ℝ := fro ((Fm c E)ᵀ * Fm c E)
def Z11 (a : Ten K K) (c : X → ℝ) (E : K → X → X → ℝ) : ℝ := ip (Fm c E * diagonal c) (Mm a c E * Fm c E)
def Z21 (a : Ten K K) (c : X → ℝ) (E : K → X → X → ℝ) : ℝ := fro (Mm a c E * Fm c E)
def Z22 (a : Ten K K) (c : X → ℝ) (E : K → X → X → ℝ) : ℝ := fro (Mm a c E * Mm a c E)

theorem dot_eq_ip {U V W : Type} [Fintype U] [Fintype V] [Fintype W] (e : U × V ≃ W) {x y : W → ℝ}
    {A B : Matrix U V ℝ} (hx : ∀ u v, A u v = x (e (u, v))) (hy : ∀ u v, B u v = y (e (u, v))) :
    x ⬝ᵥ y = ip A B := by
  simp only [dotProduct, ← e.sum_comp, Fintype.sum_prod_type, ip, hx, hy]

theorem Line.of_eq {U V W : Type} [Fintype U] [Fintype V] [Fintype W] {z zm} {x y : W → ℝ}
    (h : Line z zm (x ⬝ᵥ x) (x ⬝ᵥ y) (y ⬝ᵥ y)) (e : U × V ≃ W) {A B : Matrix U V ℝ}
    (hx : ∀ u v, A u v = x (e (u, v))) (hy : ∀ u v, B u v = y (e (u, v))) : Line z zm (fro A) (ip A B) (fro B) := by
  rwa [dot_eq_ip e hx hx, dot_eq_ip e hx hy, dot_eq_ip e hy hy] at h

theorem line0 (hE : SymEdge r p E) (c : X → ℝ) :
    Line (tn 1 1 E idOp) (tn r 1 E idOp) (Z00 c) (Z10 c E) (Z20 c E) := by
  have h := SymOp.id hE.pp
  --> h : SymOp 1 p idOp
  rw [show Z10 c E = ip (diagonal c * diagonal c) ((Fm c E)ᵀ * Fm c E) by
    simp only [Z10, fro, ip_tr, transpose_mul, diagonal_transpose]; /-> ⊢ (diagonal c * (Fm c E)ᵀ * (Fm c E * diagonal c)).trace = (diagonal c * diagonal c * ((Fm c E)ᵀ * Fm c E)).trace -/ tr_cyc]
  --> ⊢ Line (tn 1 1 E idOp) (tn r 1 E idOp) (Z00 c) (ip (diagonal c * diagonal c) ((Fm c E)ᵀ * Fm c E)) (Z20 c E)
  refine (line_chan hE h.strip c (fun _ a b => if a = b then 1 else 0) (by simp +contextual [hE.rr])).of_eq
    ⟨fun u => (u.1, (), u.2), fun u => (u.1, u.2.2), fun _ => rfl, fun _ => rfl⟩ (fun u v => ?_) fun u v => ?_
  --> u v : X
  --> ⊢ (diagonal c * diagonal c) u v = cap c (fun x a b => if a = b then 1 else 0) ({ toFun := fun u => (u.1, (), u.2), invFun := fun u => (u.1, u.2.2), left_inv := ⋯, right_inv := ⋯ } (u, v))
  · simp +contextual [cap, diagonal_apply]
  --> u v : X
  --> ⊢ ((Fm c E)ᵀ * Fm c E) u v = (chan E idOp *ᵥ cap c fun x a b => if a = b then 1 else 0) ({ toFun := fun u => (u.1, (), u.2), invFun := fun u => (u.1, u.2.2), left_inv := ⋯, right_inv := ⋯ } (u, v))
  · simp [cap, mul_apply, mulVec, dotProduct, chan, idOp, Fm, Fintype.sum_prod_type, sum_mul]
    --> ⊢ ∑ x, ∑ x_1, c x * E x_1 x u * (c x * E x_1 x v) = ∑ x, ∑ x_1, E x_1 u x * E x_1 v x * (c x * c x)
    sums 0 0; rw [hE.lr _ u, hE.lr _ v]; /-> x✝² : x✝³ ∈ univ;  x✝¹ : K;  x✝ : x✝¹ ∈ univ  ⊢ c x✝³ * E x✝¹ x✝³ u * (c x✝³ * E x✝¹ x✝³ v) = E x✝¹ x✝³ u * E x✝¹ x✝³ v * (c x✝³ * c x✝³) -/ ring

theorem line1 (ha : Sym4 p a) (hE : SymEdge r p E) (c : X → ℝ) :
    Line (tn 1 1 E a) (tn r p E a) (Z10 c E) (Z11 a c E) (Z21 a c E) := by
  refine (line_chan hE ha.strip c E hE.par).of_eq (Equiv.prodAssoc ..) (fun u v => ?_) fun u v => ?_
  --> u : X × K;  v : X  ⊢ (Fm c E * diagonal c) u v = cap c E ((Equiv.prodAssoc X K X) (u, v))
  · simp [cap, Fm]
  --> u : X × K;  v : X  ⊢ (Mm a c E * Fm c E) u v = (chan E a *ᵥ cap c E) ((Equiv.prodAssoc X K X) (u, v))
  · simp [cap, mul_apply, mulVec, dotProduct, chan, Mm, Fm, Fintype.sum_prod_type, sum_mul]
    --> ⊢ ∑ x, ∑ x_1, ∑ x_2, ∑ x_3, ∑ x_4, E x_4 u.1 x_2 * c x_2 * E x_3 x_2 x * a u.2 x_3 x_4 x_1 * (c x * E x_1 x v) = ∑ x, ∑ x_1, ∑ x_2, ∑ x_3, ∑ x_4, E x_3 u.1 x * (a u.2 x_1 x_3 x_4 * E x_4 v x_2) * (c x * E x_1 x x_2 * c x_2)
    sums 2 2 0 1 0; rw [hE.lr _ v]; /-> x✝⁸ : x✝⁹ ∈ univ;  x✝⁷ : K;  x✝⁶ : x✝⁷ ∈ univ;  x✝⁴ : x✝⁵ ∈ univ;  x✝³ : K;  x✝² : x✝³ ∈ univ;  x✝¹ : K;  x✝ : x✝¹ ∈ univ  ⊢ E x✝³ u.1 x✝⁹ * c x✝⁹ * E x✝⁷ x✝⁹ x✝⁵ * a u.2 x✝⁷ x✝³ x✝¹ * (c x✝⁵ * E x✝¹ x✝⁵ v) = E x✝³ u.1 x✝⁹ * (a u.2 x✝⁷ x✝³ x✝¹ * E x✝¹ x✝⁵ v) * (c x✝⁹ * E x✝⁷ x✝⁹ x✝⁵ * c x✝⁵) -/ ring

theorem line2 (ha : Sym4 p a) (hE : SymEdge r p E) (c : X → ℝ) :
    Line (tn 1 1 E (stack a a)) (tn r (tp p p) E (stack a a)) (Z20 c E) (Z21 a c E) (Z22 a c E) := by
  rw [show Z20 c E = fro (Fm c E * (Fm c E)ᵀ) by
      simp only [Z20, fro, ip_tr, transpose_mul, transpose_transpose]; /-> ⊢ ((Fm c E)ᵀ * Fm c E * ((Fm c E)ᵀ * Fm c E)).trace = (Fm c E * (Fm c E)ᵀ * (Fm c E * (Fm c E)ᵀ)).trace -/ tr_cyc,
    show Z21 a c E = ip (Fm c E * (Fm c E)ᵀ) (Mm a c E * (Mm a c E)ᵀ) by
      simp only [Z21, fro, ip_tr, transpose_mul, transpose_transpose, Mm_symm ha hE]; /-> ⊢ ((Fm c E)ᵀ * Mm a c E * (Mm a c E * Fm c E)).trace = (Fm c E * (Fm c E)ᵀ * (Mm a c E * Mm a c E)).trace -/ tr_cyc,
    show Z22 a c E = fro (Mm a c E * (Mm a c E)ᵀ) by rw [Mm_symm ha hE, Z22]]
  --> ⊢ Line (tn 1 1 E (stack a a)) (tn r (tp p p) E (stack a a)) (fro (Fm c E * (Fm c E)ᵀ)) (ip (Fm c E * (Fm c E)ᵀ) (Mm a c E * (Mm a c E)ᵀ)) (fro (Mm a c E * (Mm a c E)ᵀ))
  refine (line_chan hE ha.strip2 c (fun k α β => ∑ γ, E k.1 α γ * E k.2 β γ) fun k α β => ?_).of_eq
    ⟨fun u => (u.1.1, (u.1.2, u.2.2), u.2.1), fun u => ((u.1, u.2.1.1), u.2.2, u.2.1.2), fun _ => rfl, fun _ => rfl⟩
    (fun u v => ?_) fun u v => ?_
  --> k : K × K;  α β : X  ⊢ tp p p k * ∑ γ, E k.1 α γ * E k.2 β γ = r α * r β * ∑ γ, E k.1 α γ * E k.2 β γ
  · simp only [mul_sum, tp]
    --> ⊢ ∑ i, p k.1 * p k.2 * (E k.1 α i * E k.2 β i) = ∑ i, r α * r β * (E k.1 α i * E k.2 β i)
    refine sum_congr rfl fun γ _ => ?_
    --> γ : X;  x✝ : γ ∈ univ
    --> ⊢ p k.1 * p k.2 * (E k.1 α γ * E k.2 β γ) = r α * r β * (E k.1 α γ * E k.2 β γ)
    linear_combination congr($(hE.par k.1 α γ) * $(hE.par k.2 β γ)) + r α * r β * E k.1 α γ * E k.2 β γ * hE.rr γ
  --> u v : X × K
  --> ⊢ (Fm c E * (Fm c E)ᵀ) u v = cap c (fun k α β => ∑ γ, E k.1 α γ * E k.2 β γ) ({ toFun := fun u => (u.1.1, (u.1.2, u.2.2), u.2.1), invFun := fun u => ((u.1, u.2.1.1), u.2.2, u.2.1.2), left_inv := ⋯, right_inv := ⋯ } (u, v))
  · simp [cap, Fm, mul_apply, mul_sum, sum_mul]
    --> ⊢ ∑ j, c u.1 * E u.2 u.1 j * (c v.1 * E v.2 v.1 j) = ∑ i, c u.1 * (E u.2 u.1 i * E v.2 v.1 i) * c v.1
    sums 0; /-> x✝¹ : X;  x✝ : x✝¹ ∈ univ  ⊢ c u.1 * E u.2 u.1 x✝¹ * (c v.1 * E v.2 v.1 x✝¹) = c u.1 * (E u.2 u.1 x✝¹ * E v.2 v.1 x✝¹) * c v.1 -/ ring
  --> u v : X × K
  --> ⊢ (Mm a c E * (Mm a c E)ᵀ) u v = (chan E (stack a a) *ᵥ cap c fun k α β => ∑ γ, E k.1 α γ * E k.2 β γ) ({ toFun := fun u => (u.1.1, (u.1.2, u.2.2), u.2.1), invFun := fun u => ((u.1, u.2.1.1), u.2.2, u.2.1.2), left_inv := ⋯, right_inv := ⋯ } (u, v))
  · simp only [cap, mul_apply, mulVec, dotProduct, chan, Mm, stack, Fintype.sum_prod_type, transpose_apply,
      of_apply, Equiv.coe_fn_mk]
    --> ⊢ ∑ x, ∑ x_1, (∑ x_2, ∑ x_3, ∑ x_4, E x_4 u.1 x_2 * c x_2 * E x_3 x_2 x * a u.2 x_3 x_4 x_1) * ∑ x_2, ∑ x_3, ∑ x_4, E x_4 v.1 x_2 * c x_2 * E x_3 x_2 x * a v.2 x_3 x_4 x_1 = ∑ x, ∑ x_1, ∑ x_2, ∑ x_3, (∑ x_4, ∑ x_5, E x_4 u.1 x * ((∑ x, a u.2 x_1 x_4 x * a v.2 x_2 x x_5) * E x_5 v.1 x_3)) * ((c x * ∑ x_4, E x_1 x x_4 * E x_2 x_3 x_4) * c x_3)
    simp only [sum_mul]
    --> ⊢ ∑ x, ∑ x_1, ∑ x_2, ∑ x_3, ∑ i, E i u.1 x_2 * c x_2 * E x_3 x_2 x * a u.2 x_3 i x_1 * ∑ x_4, ∑ x_5, ∑ x_6, E x_6 v.1 x_4 * c x_4 * E x_5 x_4 x * a v.2 x_5 x_6 x_1 = ∑ x, ∑ x_1, ∑ x_2, ∑ x_3, ∑ x_4, ∑ i, (E x_4 u.1 x * ∑ i_1, a u.2 x_1 x_4 i_1 * a v.2 x_2 i_1 i * E i v.1 x_3) * ((c x * ∑ x_5, E x_1 x x_5 * E x_2 x_3 x_5) * c x_3)
    simp only [mul_sum, sum_mul]
    --> ⊢ ∑ x, ∑ x_1, ∑ x_2, ∑ x_3, ∑ x_4, ∑ x_5, ∑ x_6, ∑ i, E x_4 u.1 x_2 * c x_2 * E x_3 x_2 x * a u.2 x_3 x_4 x_1 * (E i v.1 x_5 * c x_5 * E x_6 x_5 x * a v.2 x_6 i x_1) = ∑ x, ∑ x_1, ∑ x_2, ∑ x_3, ∑ x_4, ∑ x_5, ∑ x_6, ∑ i, E x_4 u.1 x * (a u.2 x_1 x_4 i * a v.2 x_2 i x_5 * E x_5 v.1 x_3) * (c x * (E x_1 x x_6 * E x_2 x_3 x_6) * c x_3)
    sums 2 2 4 3 2 2 0 0; rw [ha.ud v.2]; ring

variable (p a) in
/-- The cylinder with four columns and `n` rows. -/
def cyl (e : K) (n : ℕ) : ℝ := (op 4 p a ^ n) (fun _ => e) fun _ => e

theorem spec_cyl (ha : Sym4 p a) (p' : K → ℝ) (e : K) : Spec (Zt p' 1 a 4) (cyl p' a e) :=
  (spec_of_symm (T := op 4 p' a) (by ext; simp only [op, of_apply, transpose_apply]; congr! 5; /-> i✝ j✝ : Fin 4 → K;  x✝² : Fin 4  ⊢ a x✝¹ x✝ (j✝ x✝²) (i✝ x✝²) = a x✝¹ x✝ (i✝ x✝²) (j✝ x✝²) -/ apply ha.ud)
    (Pi.single (fun _ => e) 1)).congr (fun c hc => by simp [Zt_trace _ _ _ _ hc.2]) (by simp [cyl])

theorem pow_submatrix (T : Matrix X X ℝ) (e : H ≃ X) (n : ℕ) : T.submatrix e e ^ n = (T ^ n).submatrix e e := by
  induction n <;> simp [pow_succ, *]

theorem cyc_four (M : Fin 4 → X → X → ℝ) : cyc M = ∑ k, ∑ j, (∑ m, M 0 k m * M 1 m j) * ∑ m, M 2 j m * M 3 m k := by
  rw [cyc_trace (by simp)]
  --> ⊢ (List.ofFn fun t => of (M t)).prod.trace = ∑ k, ∑ j, (∑ m, M 0 k m * M 1 m j) * ∑ m, M 2 j m * M 3 m k
  trans ((of (M 0) * of (M 1)) * (of (M 2) * of (M 3))).trace
  --> ⊢ (List.ofFn fun t => of (M t)).prod.trace = (of (M 0) * of (M 1) * (of (M 2) * of (M 3))).trace
  · simp [mul_assoc]
  --> ⊢ (of (M 0) * of (M 1) * (of (M 2) * of (M 3))).trace = …
  · rfl

/-- Two sites side by side. -/
def two (a : Ten K K) (k l i : K × K) : ℝ := ∑ m, a k.1 m l.1 i.1 * a m k.2 l.2 i.2

def fold4 : (K × K) × K × K ≃ (Fin 4 → K) :=
  ⟨fun u => ![u.1.1, u.1.2, u.2.2, u.2.1], fun s => ((s 0, s 1), s 3, s 2), fun _ => rfl,
    fun s => by ext i; /-> i : Fin (Nat.succ 3)  ⊢ (fun u => ![u.1.1, u.1.2, u.2.2, u.2.1]) ((fun s => ((s 0, s 1), s 3, s 2)) s) i = s i -/ fin_cases i <;> rfl⟩

theorem doubled_two (lr : ∀ k j l i, a k j l i = a j k l i) (p' : K → ℝ) :
    doubled (fun k => p' k.1) (two a) = (op 4 p' a).submatrix fold4 fold4 := by
  ext u v
  --> u v : (K × K) × K × K
  --> ⊢ doubled (fun k => p' k.1) (two a) u v = (op 4 p' a).submatrix (⇑fold4) (⇑fold4) u v
  have h (u : (K × K) × K × K) : fold4 u = ![u.1.1, u.1.2, u.2.2, u.2.1] := rfl
  simp [doubled, op, cyc_four, h, tw, two, Fintype.sum_prod_type, mul_sum, sum_mul]
  --> ⊢ ∑ x, ∑ x_1, ∑ x_2, ∑ x_3, p' x * (a x x_3 u.1.1 v.1.1 * a x_3 x_1 u.1.2 v.1.2) * (a x x_2 u.2.1 v.2.1 * a x_2 x_1 u.2.2 v.2.2) = ∑ x, ∑ x_1, ∑ x_2, ∑ i, p' x * a x i u.1.1 v.1.1 * a i x_1 u.1.2 v.1.2 * (a x_1 x_2 u.2.2 v.2.2 * a x_2 x u.2.1 v.2.1)
  sums 0 0 0 0
  --> x✝⁷ : K;  x✝⁶ : x✝⁷ ∈ univ;  x✝⁵ : K;  x✝⁴ : x✝⁵ ∈ univ;  x✝³ : K;  x✝² : x✝³ ∈ univ;  x✝¹ : K
  --> x✝ : x✝¹ ∈ univ
  --> ⊢ p' x✝⁷ * (a x✝⁷ x✝¹ u.1.1 v.1.1 * a x✝¹ x✝⁵ u.1.2 v.1.2) * (a x✝⁷ x✝³ u.2.1 v.2.1 * a x✝³ x✝⁵ u.2.2 v.2.2) = p' x✝⁷ * a x✝⁷ x✝¹ u.1.1 v.1.1 * a x✝¹ x✝⁵ u.1.2 v.1.2 * (a x✝⁵ x✝³ u.2.2 v.2.2 * a x✝³ x✝⁷ u.2.1 v.2.1)
  rw [lr _ _ u.2.1, lr _ _ u.2.2]; /-> ⊢ … * (a x✝³ x✝⁷ u.2.1 v.2.1 * a x✝⁵ x✝³ u.2.2 v.2.2) = … -/ ring

theorem gap_four (ha : Sym4 p a) {p' : K → ℝ} (hp : ∀ k, p' k * p' k = 1) (e : K) {s t : ℝ} (hs : 0 ≤ s) (ht : 0 ≤ t)
    (h1 : tau (two a) (fun _ _ => 1) ^ 2 - tau (two a) (hit (e, e)) ^ 2 ≤ s ^ 2)
    (h2 : s + (cyl p' a e 2 - cyl p' a e 1 ^ 2) ≤ t ^ 2) : Gap (Zt p' 1 a 4) 4 t := by
  have h0 : fold4 ((e, e), e, e) = fun _ => e := fold4.apply_symm_apply fun _ => e
  --> h0 : fold4 ((e, e), e, e) = fun x => e
  refine (doubled_gap (H := two a) (e := (e, e)) (fun k => hp k.1)
    (.triv fun k l i => by simp only [two, ha.ud _ _ l.1, ha.ud _ _ l.2]) rfl hs ht (by simpa using h1)
    (by simpa [doubled_two ha.lr, pow_submatrix, cyl, h0] using h2)).congr fun c hc => ?_
  --> c : ℕ;  hc : Ev c
  --> ⊢ Zt p' 1 a 4 c = ev (fun c => (doubled (fun k => p' k.1) (two a) ^ c).trace) (fun c => ((diagonal fun u => 1 u.1 * 1 u.2) * doubled (fun k => p' k.1) (two a) ^ c).trace) c
  simp [Zt_trace _ _ _ _ hc.2, ev, doubled_two ha.lr, pow_submatrix, trace, ← fold4.sum_comp]

theorem Zt_four_le (lr : ∀ k j l i, a k j l i = a j k l i) (ud : ∀ k j l i, a k j l i = a k j i l) :
    Zt 1 1 a 4 4 ≤ tau (two a) (fun _ _ => 1) ^ 2 := by
  have hH (k l i) : two a k l i = two a k i l := by simp only [two, ud _ _ l.1, ud _ _ l.2]
  convert doubled_block (ε := fun k => (1 : K → ℝ) k.1) (S := doubled (fun k => (1 : K → ℝ) k.1) (two a)) (by simp)
    hH 1 (by simp) using 1
  --> ⊢ Zt 1 1 a 4 4 = fro (doubled (fun k => 1 k.1) (two a) * doubled (fun k => 1 k.1) (two a))
  · have (ε : K × K → ℝ) : (doubled ε (two a))ᵀ = doubled ε (two a) := by
      ext u v; /-> u v : (K × K) × K × K  ⊢ (doubled ε (two a))ᵀ u v = doubled ε (two a) u v -/ simp only [doubled, transpose_apply, of_apply, hH _ v.1, hH _ v.2]
    rw [fro, ip_tr, transpose_mul, this, ← sq, ← sq, ← pow_mul, doubled_two lr]
    --> ⊢ Zt 1 1 a 4 4 = ((op 4 1 a).submatrix ⇑fold4 ⇑fold4 ^ (2 * 2)).trace
    simp [Zt_trace, pow_submatrix, trace, ← fold4.sum_comp]
  --> ⊢ (tau (two a) fun x x_1 => 1) ^ 2 = ∑ u, ∑ v, (1 u * 1 v * 1 (v.1, u.2) * 1 (u.1, v.2)) ^ 2 * (sqSum (two a) u.1 v.1 ^ 2 * sqSum (two a) u.2 v.2 ^ 2)
  · rw [sq]; /-> ⊢ ((tau (two a) fun x x_1 => 1) * tau (two a) fun x x_1 => 1) = … -/ simp [tau, sum_mul_sum, Fintype.sum_prod_type (α₁ := K × K)]

theorem tn_two_le (hE : SymEdge r p E) : tn 1 1 E idOp 2 ≤ fro (Fm 1 E) ^ 2 := by
  have e : fro (Fm 1 E) = ∑ k, fro (of (E k)) := by simp [fro, ip, Fm, Fintype.sum_prod_type_right]
  have m (s) : mps 2 1 E s = ip (of (E (s 0))) (of (E (s 1))) := by
    simp [mps, cyc_trace, trace, mul_apply, ip]; sums 0 0; /-> x✝³ : X;  x✝² : x✝³ ∈ univ;  x✝¹ : X;  x✝ : x✝¹ ∈ univ  ⊢ E (s 0) x✝³ x✝¹ * E (s 1) x✝¹ x✝³ = E (s 0) x✝³ x✝¹ * E (s 1) x✝³ x✝¹ -/ rw [hE.lr (s 1)]
  rw [tn, op_id, one_mulVec, dotProduct, e, sq, sum_mul_sum, ← Fintype.sum_prod_type', ← (finTwoArrowEquiv K).sum_comp]
  --> ⊢ ∑ i, mps 2 1 E i * mps 2 1 E i ≤ ∑ i, fro (of (E ((finTwoArrowEquiv K) i).1)) * fro (of (E ((finTwoArrowEquiv K) i).2))
  exact sum_le_sum fun s _ => by rw [m, ← sq]; /-> s : Fin 2 → K;  x✝ : s ∈ univ  ⊢ ip (of (E (s 0))) (of (E (s 1))) ^ 2 ≤ fro (of (E ((finTwoArrowEquiv K) s).1)) * fro (of (E ((finTwoArrowEquiv K) s).2)) -/ apply ip_sq_le

section
variable (u v w : ℝ) (a E) (c : X → ℝ)

theorem Fm_smul : Fm (u • c) (v • E) = (u * v) • Fm c E := by ext; simp [Fm]; /-> i✝ : X × K;  j✝ : X  ⊢ u * c i✝.1 * (v * E i✝.2 i✝.1 j✝) = u * v * (c i✝.1 * E i✝.2 i✝.1 j✝) -/ ring

theorem Mm_smul : Mm (w • a) (u • c) (v • E) = (u * v ^ 2 * w) • Mm a c E := by
  ext; simp [Mm, mul_sum]; sums 0 0 0; /-> i✝ j✝ : X × K;  x✝⁵ : X;  x✝⁴ : x✝⁵ ∈ univ;  x✝³ : K;  x✝² : x✝³ ∈ univ;  x✝¹ : K;  x✝ : x✝¹ ∈ univ  ⊢ v * E x✝¹ i✝.1 x✝⁵ * (u * c x✝⁵) * (v * E x✝³ x✝⁵ j✝.1) * (w * a i✝.2 x✝³ x✝¹ j✝.2) = u * v ^ 2 * w * (E x✝¹ i✝.1 x✝⁵ * c x✝⁵ * E x✝³ x✝⁵ j✝.1 * a i✝.2 x✝³ x✝¹ j✝.2) -/ ring

theorem chan_smul (b : Ten H K) : chan (v • E) (w • b) = (v ^ 2 * w) • chan E b := by
  ext; simp [chan, mul_sum]; sums 0 0; /-> i✝ j✝ : X × H × X;  x✝³ : K;  x✝² : x✝³ ∈ univ;  x✝¹ : K;  x✝ : x✝¹ ∈ univ  ⊢ v * E x✝³ i✝.1 j✝.1 * (w * b i✝.2.1 j✝.2.1 x✝³ x✝¹ * (v * E x✝¹ i✝.2.2 j✝.2.2)) = v ^ 2 * w * (E x✝³ i✝.1 j✝.1 * (b i✝.2.1 j✝.2.1 x✝³ x✝¹ * E x✝¹ i✝.2.2 j✝.2.2)) -/ ring

theorem stack_smul : stack (w • a) (w • a) = w ^ 2 • stack a a := by ext; simp [stack, mul_sum]; sums 0; /-> x✝⁵ x✝⁴ : K × K;  x✝³ x✝² x✝¹ : K;  x✝ : x✝¹ ∈ univ  ⊢ w * a x✝⁵.1 x✝⁴.1 x✝³ x✝¹ * (w * a x✝⁵.2 x✝⁴.2 x✝¹ x✝²) = w ^ 2 * (a x✝⁵.1 x✝⁴.1 x✝³ x✝¹ * a x✝⁵.2 x✝⁴.2 x✝¹ x✝²) -/ ring

theorem Z_smul : Z00 (u • c) = u ^ 4 * Z00 c ∧ Z10 (u • c) (v • E) = u ^ 4 * v ^ 2 * Z10 c E ∧
    Z20 (u • c) (v • E) = u ^ 4 * v ^ 4 * Z20 c E ∧ Z11 (w • a) (u • c) (v • E) = u ^ 4 * v ^ 4 * w * Z11 a c E ∧
    Z21 (w • a) (u • c) (v • E) = u ^ 4 * v ^ 6 * w ^ 2 * Z21 a c E ∧
    Z22 (w • a) (u • c) (v • E) = u ^ 4 * v ^ 8 * w ^ 4 * Z22 a c E := by
  simp only [Z00, Z10, Z20, Z11, Z21, Z22, Fm_smul, Mm_smul, diagonal_smul, transpose_smul, Matrix.smul_mul,
    Matrix.mul_smul, fro, ip_smul, smul_ip]
  and_intros <;> ring

end

/-- `Z a b` is the torus, `Zm a b` has a twist along `b`, and `n j a` is a cylinder with `j` rows. -/
structure Plane (Z Zm n nm : ℕ → ℕ → ℝ) : Prop where
  swap : ∀ a b, Z a b = Z b a
  graded : ∀ a, Graded (Z a) (Zm a) (n · a)
  twist : ∀ a, Spec (Zm · a) (nm · a)

def mom (r : X → ℝ) (p : K → ℝ) (a : Ten K K) (E : K → X → X → ℝ) (j L : ℕ) : ℝ :=
  mps L r E ⬝ᵥ (op L p a ^ j) *ᵥ mps L r E

theorem plane (ha : Sym4 p a) (hE : SymEdge r p E) : Plane (Zt 1 1 a) (Zt 1 p a) (mom 1 1 a E) (mom r p a E) :=
  ⟨Zt_swap ha.sw 1 1, graded_op ha.1 hE 1 1, fun A =>
    (graded_op ha.1 hE p r A).full.congr (fun _ _ => Zt_swap ha.sw ..) fun _ => rfl⟩

theorem mom0 : mom r p a E 0 = tn r 1 E idOp := by ext; /-> x✝ : ℕ  ⊢ mom r p a E 0 x✝ = tn r 1 E idOp x✝ -/ simp [mom, tn, op_id]
theorem mom1 : mom r p a E 1 = tn r p E a := by ext; /-> x✝ : ℕ  ⊢ mom r p a E 1 x✝ = tn r p E a x✝ -/ simp [mom, tn]
theorem mom2 : mom r p a E 2 = tn r (tp p p) E (stack a a) := by ext; /-> x✝ : ℕ  ⊢ mom r p a E 2 x✝ = tn r (tp p p) E (stack a a) x✝ -/ simp [mom, tn, sq, op_mul]

end Ice

end
end

section -- T.Cube


/-! The model on a three-dimensional torus, and its relation to `value`. -/

set_option autoImplicit false
set_option maxHeartbeats 200000
open Finset Matrix
noncomputable section
namespace Ice

abbrev Bit := Fin 2

abbrev Leg (R : Type) := Fin 3 → Bit → Bit → R

section
variable {R : Type} [CommRing R] {A B C : ℕ}

def site (μ : Fin 3 → R) (Nx Ny Nz : Leg R) (s s' k j l i : Bit) : R :=
  ∑ σ, μ σ * Nx σ k j * Ny σ l i * Nz σ s s'

def LP (μ : Fin A → Fin B → Fin 3 → R) (Nx : Fin A → Leg R) (Ny : Fin B → Leg R) (Nz : Leg R)
    (s s' : Fin B → Fin A → Bit) : R :=
  Z2 fun x y => site (μ x y) (Nx x) (Ny y) Nz (s y x) (s' y x)

def ZP (μ : Fin A → Fin B → Fin C → Fin 3 → R) (Nx : Fin A → Leg R) (Ny : Fin B → Leg R) (Nz : Fin C → Leg R) : R :=
  cyc fun z => LP (fun x y => μ x y z) Nx Ny (Nz z)

theorem LP_swap (μ : Fin A → Fin B → Fin 3 → R) (Nx Ny Nz s s') :
    LP μ Nx Ny Nz s s' = LP (fun y x => μ x y) Ny Nx Nz (fun x y => s y x) fun x y => s' y x := by
  rw [LP, Z2_swap, LP]
  --> ⊢ (Z2 fun y x l i k j => site (μ x y) (Nx x) (Ny y) Nz (s y x) (s' y x) k j l i) = Z2 fun x y => site (μ y x) (Ny x) (Nx y) Nz (s x y) (s' x y)
  congr! 7; unfold site; sums 0; /-> x✝⁷ : Fin B;  x✝⁶ : Fin A;  x✝⁵ x✝⁴ x✝³ x✝² : Bit;  x✝¹ : Fin 3;  x✝ : x✝¹ ∈ univ  ⊢ μ x✝⁶ x✝⁷ x✝¹ * Nx x✝⁶ x✝¹ x✝³ x✝² * Ny x✝⁷ x✝¹ x✝⁵ x✝⁴ * Nz x✝¹ (s x✝⁷ x✝⁶) (s' x✝⁷ x✝⁶) = μ x✝⁶ x✝⁷ x✝¹ * Ny x✝⁷ x✝¹ x✝⁵ x✝⁴ * Nx x✝⁶ x✝¹ x✝³ x✝² * Nz x✝¹ (s x✝⁷ x✝⁶) (s' x✝⁷ x✝⁶) -/ ring

theorem ZP_xy (μ : Fin A → Fin B → Fin C → Fin 3 → R) (Nx Ny Nz) :
    ZP μ Nx Ny Nz = ZP (fun y x z => μ x y z) Ny Nx Nz := by
  refine .trans ?_ (cyc_equiv (Equiv.piComm fun (_ : Fin B) (_ : Fin A) => Bit) _)
  --> ⊢ ZP μ Nx Ny Nz = cyc fun t a b => LP (fun x y => (fun y x z => μ x y z) x y t) Ny Nx (Nz t) ((Equiv.piComm fun x x_1 => Bit) a) ((Equiv.piComm fun x x_1 => Bit) b)
  unfold ZP; congr! 4; /-> x✝² : Fin C;  x✝¹ x✝ : Fin B → Fin A → Bit  ⊢ LP (fun x y => μ x y x✝²) Nx Ny (Nz x✝²) x✝¹ x✝ = LP (fun x y => (fun y x z => μ x y z) x y x✝²) Ny Nx (Nz x✝²) ((Equiv.piComm fun x x_1 => Bit) x✝¹) ((Equiv.piComm fun x x_1 => Bit) x✝) -/ apply LP_swap

theorem ZP_yz (μ : Fin A → Fin B → Fin C → Fin 3 → R) (Nx Ny Nz) :
    ZP μ Nx Ny Nz = ZP (fun x z y => μ x y z) Nx Nz Ny := by
  refine (Z2_swap fun y z (l i s s' : Fin A → Bit) => cyc fun x k j =>
    site (μ x y z) (Nx x) (Ny y) (Nz z) (s x) (s' x) k j (l x) (i x)).trans ?_
  --> ⊢ (Z2 fun y x l i k j => cyc fun x_1 k_1 j_1 => site (μ x_1 x y) (Nx x_1) (Ny x) (Nz y) (l x_1) (i x_1) k_1 j_1 (k x_1) (j x_1)) = ZP (fun x z y => μ x y z) Nx Nz Ny
  unfold ZP LP Z2 site
  --> ⊢ (cyc fun y s s' => cyc fun x k j => (fun y x l i k j => cyc fun x_1 k_1 j_1 => ∑ σ, μ x_1 x y σ * Nx x_1 σ k_1 j_1 * Ny x σ (k x_1) (j x_1) * Nz y σ (l x_1) (i x_1)) x y k j (s x) (s' x)) = cyc fun z s s' => cyc fun y s_1 s'_1 => cyc fun x k j => (fun x y k j l i => ∑ σ, (fun x y => (fun x z y => μ x y z) x y z) x y σ * Nx x σ k j * Nz y σ l i * Ny z σ (s y x) (s' y x)) x y k j (s_1 x) (s'_1 x)
  beta_reduce
  --> ⊢ (cyc fun y s s' => cyc fun x k j => cyc fun x_1 k_1 j_1 => ∑ σ, μ x_1 y x σ * Nx x_1 σ k_1 j_1 * Ny y σ (s x x_1) (s' x x_1) * Nz x σ (k x_1) (j x_1)) = cyc fun z s s' => cyc fun y s_1 s'_1 => cyc fun x k j => ∑ σ, μ x z y σ * Nx x σ k j * Nz y σ (s_1 x) (s'_1 x) * Ny z σ (s y x) (s' y x)
  congr! 13; /-> x✝⁹ : Fin B;  x✝⁸ x✝⁷ : Fin C → Fin A → Bit;  x✝⁶ : Fin C;  x✝⁵ x✝⁴ : Fin A → Bit;  x✝³ : Fin A;  x✝² x✝¹ : Bit;  x✝ : Fin 3;  a✝ : x✝ ∈ univ  ⊢ μ x✝³ x✝⁹ x✝⁶ x✝ * Nx x✝³ x✝ x✝² x✝¹ * Ny x✝⁹ x✝ (x✝⁸ x✝⁶ x✝³) (x✝⁷ x✝⁶ x✝³) * Nz x✝⁶ x✝ (x✝⁵ x✝³) (x✝⁴ x✝³) = μ x✝³ x✝⁹ x✝⁶ x✝ * Nx x✝³ x✝ x✝² x✝¹ * Nz x✝⁶ x✝ (x✝⁵ x✝³) (x✝⁴ x✝³) * Ny x✝⁹ x✝ (x✝⁸ x✝⁶ x✝³) (x✝⁷ x✝⁶ x✝³) -/ ring

theorem ZP_rot (μ : Fin A → Fin B → Fin C → Fin 3 → R) (Nx Ny Nz) :
    ZP μ Nx Ny Nz = ZP (fun z x y => μ x y z) Nz Nx Ny := by
  rw [ZP_yz, ZP_xy]

def conj (P Q : Bit → Bit → R) (N : Leg R) : Leg R := fun σ x y => ∑ b, ∑ a, P x a * N σ a b * Q b y

variable {P Q : Bit → Bit → R} (h : ∀ a b, ∑ x, Q a x * P x b = if a = b then 1 else 0)

include h in
theorem LP_gauge (μ : Fin A → Fin B → Fin 3 → R) (Nx : Fin A → Leg R) (Ny Nz) :
    LP μ (fun x => conj P Q (Nx x)) Ny Nz = LP μ Nx Ny Nz := by
  unfold LP Z2
  --> ⊢ (fun s s' => cyc fun y s_1 s'_1 => cyc fun x k j => (fun x y => site (μ x y) ((fun x => conj P Q (Nx x)) x) (Ny y) Nz (s y x) (s' y x)) x y k j (s_1 x) (s'_1 x)) = fun s s' => cyc fun y s_1 s'_1 => cyc fun x k j => (fun x y => site (μ x y) (Nx x) (Ny y) Nz (s y x) (s' y x)) x y k j (s_1 x) (s'_1 x)
  congr! 6
  --> x✝⁴ x✝³ : Fin B → Fin A → Bit;  x✝² : Fin B;  x✝¹ x✝ : Fin A → Bit
  --> ⊢ (cyc fun x k j => (fun x y => site (μ x y) ((fun x => conj P Q (Nx x)) x) (Ny y) Nz (x✝⁴ y x) (x✝³ y x)) x x✝² k j (x✝¹ x) (x✝ x)) = cyc fun x k j => (fun x y => site (μ x y) (Nx x) (Ny y) Nz (x✝⁴ y x) (x✝³ y x)) x x✝² k j (x✝¹ x) (x✝ x)
  refine .trans ?_ (cyc_gauge P Q h _)
  --> ⊢ … = cyc fun t x y => ∑ b, ∑ a, P x a * … t x✝² a b (x✝¹ t) (x✝ t) * Q b y
  simp only [site, conj, mul_sum, sum_mul]
  --> ⊢ (cyc fun x k j => ∑ x_1, ∑ x_2, ∑ i, μ x x✝² x_1 * (P k i * Nx x x_1 i x_2 * Q x_2 j) * Ny x✝² x_1 (x✝¹ x) (x✝ x) * Nz x_1 (x✝⁴ x✝² x) (x✝³ x✝² x)) = cyc fun t x y => ∑ x_1, ∑ x_2, ∑ i, P x x_2 * (μ t x✝² i * Nx t i x_2 x_1 * Ny x✝² i (x✝¹ t) (x✝ t) * Nz i (x✝⁴ x✝² t) (x✝³ x✝² t)) * Q x_1 y
  congr! 4; sums 1 1 0; /-> x✝⁸ : Fin A;  x✝⁷ x✝⁶ x✝⁵ : Bit;  x✝⁴ : x✝⁵ ∈ univ;  x✝³ : Bit;  x✝² : x✝³ ∈ univ;  x✝¹ : Fin 3;  x✝ : x✝¹ ∈ univ  ⊢ μ x✝⁸ x✝¹¹ x✝¹ * (P x✝⁷ x✝³ * Nx x✝⁸ x✝¹ x✝³ x✝⁵ * Q x✝⁵ x✝⁶) * Ny x✝¹¹ x✝¹ (x✝¹⁰ x✝⁸) (x✝⁹ x✝⁸) * Nz x✝¹ (x✝¹³ x✝¹¹ x✝⁸) (x✝¹² x✝¹¹ x✝⁸) = P x✝⁷ x✝³ * (μ x✝⁸ x✝¹¹ x✝¹ * Nx x✝⁸ x✝¹ x✝³ x✝⁵ * Ny x✝¹¹ x✝¹ (x✝¹⁰ x✝⁸) (x✝⁹ x✝⁸) * Nz x✝¹ (x✝¹³ x✝¹¹ x✝⁸) (x✝¹² x✝¹¹ x✝⁸)) * Q x✝⁵ x✝⁶ -/ ring

include h in
theorem ZP_gauge (μ : Fin A → Fin B → Fin C → Fin 3 → R) (N : Leg R) :
    ZP μ (fun _ => conj P Q N) (fun _ => conj P Q N) (fun _ => conj P Q N) =
      ZP μ (fun _ => N) (fun _ => N) fun _ => N := by
  have key {A B C} (μ : Fin A → Fin B → Fin C → Fin 3 → R) (Ny Nz) :
      ZP μ (fun _ => conj P Q N) Ny Nz = ZP μ (fun _ => N) Ny Nz := by simp only [ZP, LP_gauge h]
  --> key : ∀ {A B C : ℕ} (μ : Fin A → Fin B → Fin C → Fin 3 → R) (Ny : Fin B → Leg R) (Nz : Fin C → Leg R), ZP μ (fun x => conj P Q N) Ny Nz = ZP μ (fun x => N) Ny Nz
  rw [key, ZP_rot, key, ZP_rot, key, ZP_rot]

theorem ZP_map {R' : Type} [CommRing R'] (f : R →+* R') (μ : Fin A → Fin B → Fin C → Fin 3 → R) (Nx Ny Nz) :
    f (ZP μ Nx Ny Nz) = ZP (fun x y z σ => f (μ x y z σ)) (fun x σ k j => f (Nx x σ k j))
      (fun x σ k j => f (Ny x σ k j)) fun x σ k j => f (Nz x σ k j) := by
  unfold ZP LP Z2 site
  simp only [cyc_map, map_sum, map_mul]

end

def rt : ℝ := √3 / 2

theorem rt_sq : rt * rt = 3 / 4 := by rw [rt, div_mul_div_comm]; norm_num

def vv : Fin 3 → Bit → ℝ := ![![1, 0], ![-1 / 2, rt], ![-1 / 2, -rt]]

def Nv : Leg ℝ := fun σ k j => vv σ k * vv σ j

def ZF {A B C : ℕ} (μ : Fin A → Fin B → Fin C → Fin 3 → ℝ) : ℝ := ZP μ (fun _ => Nv) (fun _ => Nv) fun _ => Nv

/-- The weights of a site where the rule holds if `ok`. -/
def mu (ok : Bool) (σ : Fin 3) : ℝ := if ok then 8 / 3 else if σ = 0 then 8 else 0

def outs (k j : Bit) : ℕ := j + (1 - k)

abbrev Bonds (L : ℕ) := Fin L → Fin L → Fin L → Bit

abbrev Flow {L : ℕ} (ok : Fin L → Fin L → Fin L → Bool) (b : Bonds L × Bonds L × Bonds L) : Prop :=
  ∀ z y x, ok x y z → 3 ∣ outs (b.2.2 z y (prev x)) (b.2.2 z y x) + outs (b.2.1 z (prev y) x) (b.2.1 z y x) +
    outs (b.1 (prev z) y x) (b.1 z y x)

open Complex in
theorem ZF_card {L : ℕ} (ok : Fin L → Fin L → Fin L → Bool) :
    ZF (fun x y z => mu (ok x y z)) = Nat.card {b // Flow ok b} := by
  obtain ⟨ω, hω⟩ : ∃ ω : ℂ, ω = -1 / 2 - rt * I := ⟨_, rfl⟩
  have h3 : (rt : ℂ) * rt = 3 / 4 := by rw [← ofReal_mul, rt_sq]; /-> ⊢ ↑(3 / 4) = 3 / 4 -/ simp
  have hI := I_mul_I
  --> hI : I * I = -1
  have w2 : 1 + ω + ω ^ 2 = 0 := by grind
  have w3 : ω ^ 3 = 1 := by grind
  have hN : conj ![![1 / 2, I / 2], ![1 / 2, -I / 2]] ![![1, 1], ![-I, I]] (fun σ k j => ofRealHom (Nv σ k j)) =
      fun σ k j => (ω ^ (outs k j + 2)) ^ σ.1 / 2 := by
    ext σ k j
    --> σ : Fin 3;  k j : Bit
    --> ⊢ conj … ![![1, 1], ![-I, I]] (fun σ k j => ofRealHom (Nv σ k j)) σ k j = (ω ^ (outs k j + 2)) ^ ↑σ / 2
    fin_cases σ <;> fin_cases k <;> fin_cases j <;> simp [conj, Nv, vv, outs] <;> grind
  have hs (o s s' k j l i) : site (fun σ => ofRealHom (mu o σ)) (fun σ k j => (ω ^ (outs k j + 2)) ^ σ.1 / 2)
      (fun σ k j => (ω ^ (outs k j + 2)) ^ σ.1 / 2) (fun σ k j => (ω ^ (outs k j + 2)) ^ σ.1 / 2) s s' k j l i =
      if (o → 3 ∣ outs k j + outs l i + outs s s') then 1 else 0 := by
    cases o
    --> ⊢ site (fun σ => ofRealHom (mu false σ)) … … … s s' k j l i = if false = true → 3 ∣ outs k j + outs l i + outs s s' then 1 else 0
    · simp [site, mu, Fin.sum_univ_three]; /-> ⊢ 8 * 2⁻¹ * 2⁻¹ * 2⁻¹ = 1 -/ norm_num
    --> ⊢ site (fun σ => ofRealHom (mu true σ)) … … … s s' k j l i = if true = true → 3 ∣ outs k j + outs l i + outs s s' then 1 else 0
    have : ω ^ (outs k j + 2) * ω ^ (outs l i + 2) * ω ^ (outs s s' + 2) =
        ω ^ ((outs k j + outs l i + outs s s') % 3) := by
      rw [← pow_add, ← pow_add, pow_eq_pow_mod _ w3]; congr 1; /-> ⊢ (outs k j + 2 + (outs l i + 2) + (outs s s' + 2)) % 3 = (outs k j + outs l i + outs s s') % 3 -/ omega
    trans ∑ σ : Fin 3, (ω ^ (outs k j + 2) * ω ^ (outs l i + 2) * ω ^ (outs s s' + 2)) ^ σ.1 / 3
    --> ⊢ … = ∑ σ, (ω ^ (outs k j + 2) * ω ^ (outs l i + 2) * ω ^ (outs s s' + 2)) ^ ↑σ / 3
    · unfold site; sums 0; simp [mu, mul_pow]; /-> x✝¹ : Fin 3;  x✝ : x✝¹ ∈ univ  ⊢ 8 / 3 * ((ω ^ (outs k j + 2)) ^ ↑x✝¹ / 2) * ((ω ^ (outs l i + 2)) ^ ↑x✝¹ / 2) * ((ω ^ (outs s s' + 2)) ^ ↑x✝¹ / 2) = (ω ^ (outs k j + 2)) ^ ↑x✝¹ * (ω ^ (outs l i + 2)) ^ ↑x✝¹ * (ω ^ (outs s s' + 2)) ^ ↑x✝¹ / 3 -/ ring
    --> ⊢ ∑ σ, (ω ^ (outs k j + 2) * ω ^ (outs l i + 2) * ω ^ (outs s s' + 2)) ^ ↑σ / 3 = …
    simp only [this, Nat.dvd_iff_mod_eq_zero]
    --> ⊢ ∑ x, (ω ^ ((outs k j + outs l i + outs s s') % 3)) ^ ↑x / 3 = if True → (outs k j + outs l i + outs s s') % 3 = 0 then 1 else 0
    have := Nat.mod_lt (outs k j + outs l i + outs s s') three_pos
    --> this : (outs k j + outs l i + outs s s') % 3 < 3
    interval_cases (outs k j + outs l i + outs s s') % 3 <;> norm_num [Fin.sum_univ_three]
    --> this✝ : ω ^ (outs k j + 2) * ω ^ (outs l i + 2) * ω ^ (outs s s' + 2) = ω ^ 1;  this : 1 < 3
    --> ⊢ 1 / 3 + ω / 3 + ω ^ 2 / 3 = 0
    · linear_combination w2 / 3
    --> this✝ : ω ^ (outs k j + 2) * ω ^ (outs l i + 2) * ω ^ (outs s s' + 2) = ω ^ 2;  this : 2 < 3
    --> ⊢ 1 / 3 + ω ^ 2 / 3 + (ω ^ 2) ^ 2 / 3 = 0
    · linear_combination w2 / 3 + ω * w3 / 3
  apply ofRealHom.injective
  --> ⊢ ofRealHom (ZF fun x y z => mu (ok x y z)) = ofRealHom ↑(Nat.card { b // Flow ok b })
  rw [ZF, ZP_map, ← ZP_gauge (P := ![![1 / 2, I / 2], ![1 / 2, -I / 2]]) (Q := ![![1, 1], ![-I, I]]), hN]
  --> ⊢ (ZP (fun x y z σ => ofRealHom (mu (ok x y z) σ)) (fun x σ k j => (ω ^ (outs k j + 2)) ^ ↑σ / 2) (fun x σ k j => (ω ^ (outs k j + 2)) ^ ↑σ / 2) fun x σ k j => (ω ^ (outs k j + 2)) ^ ↑σ / 2) = …
  · rw [map_natCast, Nat.card_eq_fintype_card, Fintype.card_subtype, natCast_card_filter]
    --> ⊢ … = ∑ a, if Flow ok a then 1 else 0
    simp only [ZP, LP, Z2, cyc, hs, Fintype.prod_sum, Fintype.sum_prod_type, Fintype.prod_boole, Flow]
    sums 0 0 0
    --> x✝⁵ : Fin L → Fin L → Fin L → Bit;  x✝⁴ : x✝⁵ ∈ univ;  x✝³ : Fin L → Fin L → Fin L → Bit
    --> x✝² : x✝³ ∈ univ;  x✝¹ : Fin L → Fin L → Fin L → Bit;  x✝ : x✝¹ ∈ univ
    --> ⊢ (∏ i, ∏ i_1, if ∀ (i_2 : Fin L), ok i_2 i_1 i = true → 3 ∣ outs (x✝¹ i i_1 (prev i_2)) (x✝¹ i i_1 i_2) + outs (x✝³ i (prev i_1) i_2) (x✝³ i i_1 i_2) + outs (x✝⁵ (prev i) i_1 i_2) (x✝⁵ i i_1 i_2) then 1 else 0) = if ∀ (z y x : Fin L), ok x y z = true → 3 ∣ outs (x✝¹ z y (prev x)) (x✝¹ z y x) + outs (x✝³ z (prev y) x) (x✝³ z y x) + outs (x✝⁵ (prev z) y x) (x✝⁵ z y x) then 1 else 0
    have key (P : Fin L → Prop) (d : DecidablePred P) (d' : Decidable (∀ i, P i)) (f : Fin L → ℂ)
        (h : ∀ i, f i = if P i then 1 else 0) : ∏ i, f i = @ite _ (∀ i, P i) d' 1 0 := by
      simp only [h]; /-> ⊢ (∏ x, if P x then 1 else 0) = if ∀ (i : Fin L), P i then 1 else 0 -/ convert Fintype.prod_boole
    --> key : ∀ (P : Fin L → Prop) (d : DecidablePred P) (d' : Decidable (∀ (i : Fin L), P i)) (f : Fin L → ℂ), (∀ (i : Fin L), f i = if P i then 1 else 0) → ∏ i, f i = if ∀ (i : Fin L), P i then 1 else 0
    refine key _ inferInstance _ _ fun z => key _ inferInstance _ _ fun y => ?_
    --> z y : Fin L
    --> ⊢ (if ∀ (i : Fin L), ok i y z = true → 3 ∣ outs (x✝¹ z y (prev i)) (x✝¹ z y i) + outs (x✝³ z (prev y) i) (x✝³ z y i) + outs (x✝⁵ (prev z) y i) (x✝⁵ z y i) then 1 else 0) = if ∀ (x : Fin L), … then 1 else 0
    congr!
  --> ⊢ ∀ (a b : Bit), ∑ x, ![![1, 1], ![-I, I]] a x * ![![1 / 2, I / 2], ![1 / 2, -I / 2]] x b = if a = b then 1 else 0
  · intro a b
    --> a b : Bit
    fin_cases a <;> fin_cases b <;> simp <;> grind

section
variable {L : ℕ}

def emb (x : Fin 3 → Fin L) : Problem.Site := fun i => (x i : ℕ)

theorem emb_inj : Function.Injective (emb (L := L)) := fun x y h => by
  ext i; simpa [emb] using congrFun h i

theorem mem_cube {p : Problem.Site} : p ∈ Problem.cube L ↔ ∃ x : Fin 3 → Fin L, emb x = p := by
  simp only [Problem.cube, Fintype.mem_piFinset, mem_Ico]
  --> ⊢ (∀ (a : Fin 3), 0 ≤ p a ∧ p a < ↑L) ↔ ∃ x, emb x = p
  refine ⟨fun h => ⟨fun i => ⟨(p i).toNat, by have := h i; omega⟩, by ext i; simp [emb, h]⟩, ?_⟩
  --> ⊢ (∃ x, emb x = p) → ∀ (a : Fin 3), 0 ≤ p a ∧ p a < ↑L
  rintro ⟨x, rfl⟩; /-> x : Fin 3 → Fin L  ⊢ ∀ (a : Fin 3), 0 ≤ emb x a ∧ emb x a < ↑L -/ simp [emb]

def bit (S : Finset (Problem.Site × Fin 3)) (i : Fin 3) : Bonds L := fun z y x =>
  if (emb ![x, y, z], i) ∈ S then 1 else 0

theorem forall_vec3 {α : Type} {P : (Fin 3 → α) → Prop} : (∀ v, P v) ↔ ∀ z y x, P ![x, y, z] :=
  ⟨fun h _ _ _ => h _, fun h v => by convert h (v 2) (v 1) (v 0); ext i; /-> i : Fin 3  ⊢ v i = ![v 0, v 1, v 2] i -/ fin_cases i <;> rfl⟩

theorem flow_iff (S : Finset (Problem.Site × Fin 3)) :
    (∀ x ∈ Problem.cube L, (∀ i, 0 < x i) → 3 ∣ Problem.arrowsOut S x) ↔
      Flow (L := L) (fun x y z => x.1 != 0 && y.1 != 0 && z.1 != 0) (bit S 2, bit S 1, bit S 0) := by
  simp only [mem_cube, forall_exists_index, forall_apply_eq_imp_iff]
  --> ⊢ (∀ (a : Fin 3 → Fin L), (∀ (i : Fin 3), 0 < emb a i) → 3 ∣ Problem.arrowsOut S (emb a)) ↔ …
  rw [forall_vec3]
  --> ⊢ (∀ (z y x : Fin L), (∀ (i : Fin 3), 0 < emb ![x, y, z] i) → 3 ∣ Problem.arrowsOut S (emb ![x, y, z])) ↔ …
  refine forall₃_congr fun z y x => imp_congr_ctx (by simp [emb, Fin.forall_fin_succ]; omega) fun h => ?_
  --> z y x : Fin L;  h : (fun x y z => ↑x != 0 && ↑y != 0 && ↑z != 0) x y z = true
  --> ⊢ … ↔ 3 ∣ outs ((bit S 2, bit S 1, bit S 0).2.2 z y (prev x)) ((bit S 2, bit S 1, bit S 0).2.2 z y x) + outs ((bit S 2, bit S 1, bit S 0).2.1 z (prev y) x) ((bit S 2, bit S 1, bit S 0).2.1 z y x) + outs ((bit S 2, bit S 1, bit S 0).1 (prev z) y x) ((bit S 2, bit S 1, bit S 0).1 z y x)
  have := x.neZero
  --> this : NeZero L
  have hp {x : Fin L} (h : ¬x = 0) : ((prev x : Fin L) : ℤ) = x - 1 := by
    rw [prev, coe_finRotate_symm_of_ne_zero h]
    --> ⊢ ↑(↑x - 1) = ↑↑x - 1
    have := Fin.val_ne_zero_iff.2 h
    --> this : ↑x ≠ 0
    omega
  simp at h
  --> h : (¬x = 0 ∧ ¬y = 0) ∧ ¬z = 0
  have e0 : emb ![x, y, z] - Pi.single 0 1 = emb ![prev x, y, z] := by ext i; /-> i : Fin 3  ⊢ (emb ![x, y, z] - Pi.single 0 1) i = emb ![prev x, y, z] i -/ fin_cases i <;> simp [emb, hp, h]
  have e1 : emb ![x, y, z] - Pi.single 1 1 = emb ![x, prev y, z] := by ext i; /-> i : Fin 3  ⊢ (emb ![x, y, z] - Pi.single 1 1) i = emb ![x, prev y, z] i -/ fin_cases i <;> simp [emb, hp, h]
  have e2 : emb ![x, y, z] - Pi.single 2 1 = emb ![x, y, prev z] := by ext i; /-> i : Fin 3  ⊢ (emb ![x, y, z] - Pi.single 2 1) i = emb ![x, y, prev z] i -/ fin_cases i <;> simp [emb, hp, h]
  have ho (p q : Prop) [Decidable p] [Decidable q] :
      outs (if p then 1 else 0) (if q then 1 else 0) = (if q then 1 else 0) + if p then 0 else 1 := by
    split_ifs <;> rfl
  simp only [Problem.arrowsOut, Fin.sum_univ_three, e0, e1, e2, bit, ho]

theorem count_eq : (Problem.count L : ℝ) = ZF fun x y z : Fin L => mu (x.1 != 0 && y.1 != 0 && z.1 != 0) := by
  rw [ZF_card, Nat.cast_inj]
  --> ⊢ Problem.count L = Nat.card { b // Flow (fun x y z => ↑x != 0 && ↑y != 0 && ↑z != 0) b }
  refine Nat.card_eq_of_bijective (fun S => ⟨_, (flow_iff S.1).1 S.2.2⟩) ⟨fun S T h => ?_, fun ⟨b, hb⟩ => ?_⟩
  --> S T : { S // S ⊆ Problem.cube L ×ˢ univ ∧ ∀ x ∈ Problem.cube L, (∀ (i : Fin 3), 0 < x i) → 3 ∣ Problem.arrowsOut S x }
  --> h : (fun S => ⟨(bit (↑S) 2, bit (↑S) 1, bit (↑S) 0), ⋯⟩) S = (fun S => ⟨(bit (↑S) 2, bit (↑S) 1, bit (↑S) 0), ⋯⟩) T
  --> ⊢ S = T
  · have key {S T} (hS : S ⊆ Problem.cube L ×ˢ univ) (h : ∀ i, bit (L := L) S i = bit T i) : S ⊆ T := by
      rintro ⟨p, i⟩ hp
      --> p : Problem.Site;  i : Fin 3;  hp : (p, i) ∈ S  ⊢ (p, i) ∈ T
      obtain ⟨v, rfl⟩ := mem_cube.1 (mem_product.1 (hS hp)).1
      --> v : Fin 3 → Fin L;  hp : (emb v, i) ∈ S  ⊢ (emb v, i) ∈ T
      revert v
      --> ⊢ ∀ (v : Fin 3 → Fin L), (emb v, i) ∈ S → (emb v, i) ∈ T
      refine forall_vec3.2 fun z y x hp => ?_
      --> z y x : Fin L;  hp : (emb ![x, y, z], i) ∈ S  ⊢ (emb ![x, y, z], i) ∈ T
      simpa [bit, hp] using congr($(h i) z y x).symm
    simp only [Subtype.mk.injEq, Prod.mk.injEq] at h
    --> h : bit (↑S) 2 = bit (↑T) 2 ∧ bit (↑S) 1 = bit (↑T) 1 ∧ bit (↑S) 0 = bit (↑T) 0
    exact Subtype.ext ((key S.2.1 fun i => by fin_cases i <;> simp [h]).antisymm
      (key T.2.1 fun i => by fin_cases i <;> simp [h]))
  --> x✝ : { b // Flow (fun x y z => ↑x != 0 && ↑y != 0 && ↑z != 0) b };  b : Bonds L × Bonds L × Bonds L
  --> hb : Flow (fun x y z => ↑x != 0 && ↑y != 0 && ↑z != 0) b
  --> ⊢ ∃ a, (fun S => ⟨(bit (↑S) 2, bit (↑S) 1, bit (↑S) 0), ⋯⟩) a = ⟨b, hb⟩
  · let S := image (Prod.map emb id) {u : (Fin 3 → Fin L) × Fin 3 | ![b.2.2, b.2.1, b.1] u.2 (u.1 2) (u.1 1) (u.1 0) = 1}
    have h1 : ∀ t : Bit, (if t = 1 then 1 else 0) = t := by decide
    have : (bit S 2, bit S 1, bit S 0) = b := by
      unfold bit; /-> ⊢ (fun z y x => if (emb ![x, y, z], 2) ∈ S then 1 else 0, fun z y x => if (emb ![x, y, z], 1) ∈ S then 1 else 0, fun z y x => if (emb ![x, y, z], 0) ∈ S then 1 else 0) = b -/ simp [S, emb_inj.eq_iff, h1]
    refine ⟨⟨S, image_subset_iff.2 fun u _ => ?_, (flow_iff S).2 (this ▸ hb)⟩, Subtype.ext this⟩
    --> u : (Fin 3 → Fin L) × Fin 3;  x✝ : u ∈ {u | ![b.2.2, b.2.1, b.1] u.2 (u.1 2) (u.1 1) (u.1 0) = 1}
    --> ⊢ Prod.map emb id u ∈ Problem.cube L ×ˢ univ
    simp [mem_cube]

end

/-- The torus, with the weight of a site multiplied by `3 w / 8`. -/
def Zw (w : ℝ) (a b c : ℕ) : ℝ := ZF fun (_ : Fin a) (_ : Fin b) (_ : Fin c) _ => w

theorem Zw_mul (s w : ℝ) (a b c : ℕ) : Zw (s * w) a b c = ((s ^ a) ^ b) ^ c * Zw w a b c := by
  simp only [← Fin.prod_const]
  --> ⊢ Zw (s * w) a b c = (∏ _i, ∏ _i, ∏ _i, s) * Zw w a b c
  unfold Zw ZF ZP LP site
  --> ⊢ (cyc fun z s_1 s' => Z2 fun x y k j l i => ∑ σ, (fun x y => (fun x x_1 x_2 x_3 => s * w) x y z) x y σ * (fun x => Nv) x σ k j * (fun x => Nv) y σ l i * (fun x => Nv) z σ (s_1 y x) (s' y x)) = (∏ _i, ∏ _i, ∏ _i, s) * cyc fun z s s' => Z2 fun x y k j l i => ∑ σ, (fun x y => (fun x x_1 x_2 x_3 => w) x y z) x y σ * (fun x => Nv) x σ k j * (fun x => Nv) y σ l i * (fun x => Nv) z σ (s y x) (s' y x)
  simp only [cyc_smul, Z2_smul, mul_sum, mul_assoc]

theorem Zw_le_count (L : ℕ) : Zw (8 / 3) L L L ≤ Problem.count L := by
  change ZF (fun _ _ _ => mu true) ≤ _
  --> ⊢ (ZF fun x x_1 x_2 => mu true) ≤ ↑(Problem.count L)
  rw [count_eq, ZF_card, ZF_card, Nat.cast_le]
  --> ⊢ Nat.card { b // Flow (fun x x_1 x_2 => true) b } ≤ Nat.card { b // Flow (fun x y z => ↑x != 0 && ↑y != 0 && ↑z != 0) b }
  exact Finite.card_le_of_embedding (Subtype.impEmbedding _ _ fun b h z y x _ => h z y x rfl)

theorem abs_cyc_le {X : Type} [Fintype X] {L : ℕ} {M : Fin L → X → X → ℝ} {b : ℝ} (h : ∀ t x y, |M t x y| ≤ b) :
    |cyc M| ≤ (Fintype.card X * b) ^ L := by
  refine (abs_sum_le_sum_abs ..).trans ((sum_le_sum fun α _ => (abs_prod ..).trans_le
    (prod_le_prod (fun _ _ => abs_nonneg _) fun t _ => h ..)).trans_eq ?_)
  --> ⊢ ∑ i, ∏ i, b = (↑(Fintype.card X) * b) ^ L
  simp [mul_pow]

theorem LP_symm {A B : ℕ} (μ : Fin A → Fin B → Fin 3 → ℝ) (Nx Ny) : (of (LP μ Nx Ny Nv))ᵀ = of (LP μ Nx Ny Nv) := by
  ext s s'
  --> s s' : Fin B → Fin A → Bit  ⊢ (of (LP μ Nx Ny Nv))ᵀ s s' = of (LP μ Nx Ny Nv) s s'
  simp only [transpose_apply, of_apply, LP]
  --> ⊢ (Z2 fun x y => site (μ x y) (Nx x) (Ny y) Nv (s' y x) (s y x)) = Z2 fun x y => site (μ x y) (Nx x) (Ny y) Nv (s y x) (s' y x)
  unfold site Nv
  --> ⊢ (Z2 fun x y k j l i => ∑ σ, μ x y σ * Nx x σ k j * Ny y σ l i * (vv σ (s' y x) * vv σ (s y x))) = Z2 fun x y k j l i => ∑ σ, μ x y σ * Nx x σ k j * Ny y σ l i * (vv σ (s y x) * vv σ (s' y x))
  congr! 8; /-> x✝⁶ : Fin A;  x✝⁵ : Fin B;  x✝⁴ x✝³ x✝² x✝¹ : Bit;  x✝ : Fin 3;  a✝ : x✝ ∈ univ  ⊢ μ x✝⁶ x✝⁵ x✝ * Nx x✝⁶ x✝ x✝⁴ x✝³ * Ny x✝⁵ x✝ x✝² x✝¹ * (vv x✝ (s' x✝⁵ x✝⁶) * vv x✝ (s x✝⁵ x✝⁶)) = μ x✝⁶ x✝⁵ x✝ * Nx x✝⁶ x✝ x✝⁴ x✝³ * Ny x✝⁵ x✝ x✝² x✝¹ * (vv x✝ (s x✝⁵ x✝⁶) * vv x✝ (s' x✝⁵ x✝⁶)) -/ ring

theorem spec_ZP {A B : ℕ} (μ : Fin A → Fin B → Fin 3 → ℝ) (Nx Ny y) :
    Spec (fun c => ZP (fun x y (_ : Fin c) => μ x y) Nx Ny fun _ => Nv) fun k => y ⬝ᵥ (of (LP μ Nx Ny Nv) ^ k) *ᵥ y :=
  (spec_of_symm (LP_symm ..) y).congr (fun _ hc => cyc_const hc.2 _) fun _ => rfl

theorem defect_le {A B : ℕ} (ok : Fin A → Fin B → Bool) (n : ℕ) {t : ℝ}
    (h : rad (fun c => ZF fun x y (_ : Fin c) => mu (ok x y)) ≤ t) :
    ZF (fun (z : Fin (n + 1)) x y => mu (z.1 != 0 && ok x y)) ≤ (2 ^ A * 2 ^ A * (2 ^ A * 48 ^ A)) ^ B * t ^ n := by
  set T := of (LP (fun x y => mu (ok x y)) (fun _ => Nv) (fun _ => Nv) Nv)
  have hs := spec_ZP (fun x y => mu (ok x y)) (fun _ => Nv) fun _ => Nv
  --> hs : ∀ (y : (Fin B → Fin A → Bit) → ℝ), Spec (fun c => ZP (fun x y x_1 => mu (ok x y)) (fun x => Nv) (fun x => Nv) fun x => Nv) fun k => y ⬝ᵥ of (LP (fun x y => mu (ok x y)) (fun x => Nv) (fun x => Nv) Nv) ^ k *ᵥ y
  have h0 := (hs 0).rad_nonneg
  --> h0 : 0 ≤ rad fun c => ZP (fun x y x_1 => mu (ok x y)) (fun x => Nv) (fun x => Nv) fun x => Nv
  have ht := h0.trans h
  --> ht : 0 ≤ t
  have h1 (s s') : |(T ^ n) s s'| ≤ t ^ n := by
    refine le_trans (abs_le_of_sq_le_sq ?_ (by positivity)) (pow_le_pow_left₀ h0 h n)
    --> ⊢ (T ^ n) s s' ^ 2 ≤ ((rad fun c => ZP (fun x y x_1 => mu (ok x y)) (fun x => Nv) (fun x => Nv) fun x => Nv) ^ n) ^ 2
    have sy (i) : (T ^ n) i s = (T ^ n) s i := by rw [← transpose_apply (T ^ n), transpose_pow, LP_symm]
    refine le_trans (b := (T ^ n * T ^ n) s s) ?_ (by simpa [pow_mul, sq] using (hs (Pi.single s 1)).mom_le (n * 2))
    --> ⊢ (T ^ n) s s' ^ 2 ≤ (T ^ n * T ^ n) s s
    simp only [mul_apply, sy, sq]
    --> ⊢ (T ^ n) s s' * (T ^ n) s s' ≤ ∑ x, (T ^ n) s x * (T ^ n) s x
    exact single_le_sum (fun i _ => mul_self_nonneg ((T ^ n) s i)) (mem_univ s')
  have h2 (s s') : |LP (fun (_ : Fin A) (_ : Fin B) => mu false) (fun _ => Nv) (fun _ => Nv) Nv s s'| ≤
      (2 ^ A * 48 ^ A) ^ B := by
    have : ∀ s s' k j l i, |site (mu false) Nv Nv Nv s s' k j l i| ≤ 24 := by
      simp [site, mu, Nv, vv]; /-> ⊢ 8 ≤ 24 -/ norm_num
    simp only [LP, Z2]
    --> ⊢ |cyc fun y s_1 s'_1 => cyc fun x k j => site (mu false) Nv Nv Nv (s y x) (s' y x) k j (s_1 x) (s'_1 x)| ≤ (2 ^ A * 48 ^ A) ^ B
    refine (abs_cyc_le (b := 48 ^ A) fun _ _ _ => ?_).trans_eq (by norm_num)
    --> x✝² : Fin B;  x✝¹ x✝ : Fin A → Bit
    --> ⊢ |cyc fun x k j => site (mu false) Nv Nv Nv (s x✝² x) (s' x✝² x) k j (x✝¹ x) (x✝ x)| ≤ 48 ^ A
    exact (abs_cyc_le fun _ _ _ => this ..).trans_eq (by norm_num)
  --> h2 : ∀ (s s' : Fin B → Fin A → Bit), |LP (fun x x_1 => mu false) (fun x => Nv) (fun x => Nv) Nv s s'| ≤ (2 ^ A * 48 ^ A) ^ B
  rw [ZF, ← ZP_rot fun x y (z : Fin (n + 1)) => mu (z.1 != 0 && ok x y)]
  --> ⊢ (ZP (fun x y z => mu (↑z != 0 && ok x y)) (fun x => Nv) (fun x => Nv) fun x => Nv) ≤ …
  trans (of (LP (fun (_ : Fin A) (_ : Fin B) => mu false) (fun _ => Nv) (fun _ => Nv) Nv) * T ^ n).trace
  --> ⊢ … ≤ (of (LP (fun x x_1 => mu false) (fun x => Nv) (fun x => Nv) Nv) * T ^ n).trace
  · rw [← cyc_defect, ZP]
    --> ⊢ (cyc fun z => LP (fun x y => mu (↑z != 0 && ok x y)) (fun x => Nv) (fun x => Nv) Nv) ≤ cyc fun t => if ↑t = 0 then LP (fun x x_1 => mu false) (fun x => Nv) (fun x => Nv) Nv else LP (fun x y => mu (ok x y)) (fun x => Nv) (fun x => Nv) Nv
    apply le_of_eq; congr! 2 with z
    --> z : Fin (n + 1)  ⊢ … = if ↑z = 0 then … else …
    split <;> congr! <;> simp_all
  --> ⊢ (of (LP (fun x x_1 => mu false) (fun x => Nv) (fun x => Nv) Nv) * T ^ n).trace ≤ …
  · refine (sum_le_sum fun s _ => sum_le_sum fun s' _ => (le_abs_self _).trans <| (abs_mul ..).trans_le <|
      mul_le_mul (h2 s s') (h1 s' s) (abs_nonneg _) (by positivity)).trans_eq ?_
    --> ⊢ ∑ i, ∑ i, (2 ^ A * 48 ^ A) ^ B * t ^ n = (2 ^ A * 2 ^ A * (2 ^ A * 48 ^ A)) ^ B * t ^ n
    simp [mul_pow, mul_assoc]

theorem count_le {b : ℕ} (hb : Ev b) {u : ℝ} (hu : 1 ≤ u) (h : rad (Zw (8 / 3) b b) ≤ (u ^ b) ^ b) (n : ℕ) :
    Problem.count (n + 1) ≤ 384 ^ (3 * (n + 1) ^ 2) * u ^ (n + 1) ^ 3 := by
  obtain ⟨K, hK⟩ : ∃ K : ℝ, K = 384 := ⟨_, rfl⟩
  have e (A : ℕ) : (2 : ℝ) ^ A * 2 ^ A * (2 ^ A * 48 ^ A) = K ^ A := by simp only [← mul_pow, hK]; /-> ⊢ (2 * 2 * (2 * 48)) ^ A = 384 ^ A -/ norm_num
  have K1 : 1 ≤ K := by linarith
  have h1 := defect_le (fun (_ _ : Fin b) => true) n h
  --> h1 : (ZF fun z x y => mu (↑z != 0 && true)) ≤ (2 ^ b * 2 ^ b * (2 ^ b * 48 ^ b)) ^ b * ((u ^ b) ^ b) ^ n
  have h2 := defect_le (fun (x : Fin (n + 1)) (_ : Fin b) => x.1 != 0 && true) n
    ((spec_ZP _ _ _ 0).rad_le (u := (K * u ^ n) ^ b) hb (by positivity) (h1.trans_eq (by rw [e]; /-> ⊢ (K ^ b) ^ b * ((u ^ b) ^ b) ^ n = ((K * u ^ n) ^ b) ^ b -/ ring)))
  --> h2 : (ZF fun z x y => mu (↑z != 0 && (↑x != 0 && true))) ≤ (2 ^ (n + 1) * 2 ^ (n + 1) * (2 ^ (n + 1) * 48 ^ (n + 1))) ^ b * ((K * u ^ n) ^ b) ^ n
  have h3 := defect_le (fun x y : Fin (n + 1) => x.1 != 0 && (y.1 != 0 && true)) n
    ((spec_ZP _ _ _ 0).rad_le (u := K ^ (2 * n + 1) * u ^ n ^ 2) hb (by positivity) (h2.trans_eq (by rw [e]; /-> ⊢ (K ^ (n + 1)) ^ b * ((K * u ^ n) ^ b) ^ n = (K ^ (2 * n + 1) * u ^ n ^ 2) ^ b -/ ring)))
  --> h3 : (ZF fun z x y => mu (↑z != 0 && (↑x != 0 && (↑y != 0 && true)))) ≤ (2 ^ (n + 1) * 2 ^ (n + 1) * (2 ^ (n + 1) * 48 ^ (n + 1))) ^ (n + 1) * (K ^ (2 * n + 1) * u ^ n ^ 2) ^ n
  simp only [Bool.and_true, ← Bool.and_assoc, ← count_eq, e] at h3
  --> h3 : ↑(Problem.count (n + 1)) ≤ (K ^ (n + 1)) ^ (n + 1) * (K ^ (2 * n + 1) * u ^ n ^ 2) ^ n
  simp only [mul_pow, ← pow_mul, ← mul_assoc (K ^ _), ← pow_add] at h3
  --> h3 : ↑(Problem.count (n + 1)) ≤ K ^ ((n + 1) * (n + 1) + (2 * n + 1) * n) * u ^ (n ^ 2 * n)
  refine h3.trans ?_
  --> ⊢ K ^ ((n + 1) * (n + 1) + (2 * n + 1) * n) * u ^ (n ^ 2 * n) ≤ 384 ^ (3 * (n + 1) ^ 2) * u ^ (n + 1) ^ 3
  rw [← hK]
  --> ⊢ K ^ ((n + 1) * (n + 1) + (2 * n + 1) * n) * u ^ (n ^ 2 * n) ≤ K ^ (3 * (n + 1) ^ 2) * u ^ (n + 1) ^ 3
  gcongr K ^ ?_ * u ^ ?_ <;> nlinarith [Nat.zero_le n, Nat.zero_le (n ^ 2)]

theorem value_le {b : ℕ} (hb : Ev b) {s u : ℝ} (hs : 0 < s) (hu : 1 ≤ s * u)
    (h : rad (Zw (8 / 3 / s) b b) ≤ (u ^ b) ^ b) : value ≤ Real.log (s * u) := by
  have sp (w : ℝ) : Spec (Zw w b b) 0 := (spec_ZP _ _ _ 0).zero
  have h1 : rad (Zw (8 / 3) b b) ≤ ((s * u) ^ b) ^ b := by
    rw [mul_pow, mul_pow, ← div_le_iff₀' (by positivity)]
    --> ⊢ rad (Zw (8 / 3) b b) / (s ^ b) ^ b ≤ (u ^ b) ^ b
    refine ((sp _).le_rad 1 0 fun c hc _ => ?_).trans h
    --> c : ℕ;  hc : Ev c;  x✝ : 0 ≤ c  ⊢ (rad (Zw (8 / 3) b b) / (s ^ b) ^ b) ^ c ≤ 1 * Zw (8 / 3 / s) b b c
    rw [div_pow, div_le_iff₀' (by positivity), one_mul, ← Zw_mul, mul_div_cancel₀ _ hs.ne']
    --> ⊢ rad (Zw (8 / 3) b b) ^ c ≤ Zw (8 / 3) b b c
    exact (sp _).rad_pow_le hc
  have lim := (tendsto_const_div_atTop_nhds_zero_nat (3 * Real.log 384)).add_const (Real.log (s * u))
  --> lim : Filter.Tendsto (fun x => 3 * Real.log 384 / ↑x + Real.log (s * u)) Filter.atTop (nhds (0 + Real.log (s * u)))
  rw [zero_add] at lim
  --> lim : Filter.Tendsto (fun x => 3 * Real.log 384 / ↑x + Real.log (s * u)) Filter.atTop (nhds (Real.log (s * u)))
  rw [← lim.limsup_eq]
  --> ⊢ value ≤ Filter.limsup (fun x => 3 * Real.log 384 / ↑x + Real.log (s * u)) Filter.atTop
  refine Filter.limsup_le_limsup ?_ (Filter.isCoboundedUnder_le_of_le _ (x := 0) fun _ => by positivity)
    lim.isBoundedUnder_le
  --> ⊢ (fun L => Real.log ↑(Problem.count L) / ↑L ^ 3) ≤ᶠ[Filter.atTop] fun x => …
  filter_upwards [Filter.eventually_ne_atTop 0] with L hL
  --> L : ℕ;  hL : L ≠ 0  ⊢ Real.log ↑(Problem.count L) / ↑L ^ 3 ≤ 3 * Real.log 384 / ↑L + Real.log (s * u)
  have h2 := count_le hb hu h1 (L - 1)
  --> h2 : ↑(Problem.count (L - 1 + 1)) ≤ 384 ^ (3 * (L - 1 + 1) ^ 2) * (s * u) ^ (L - 1 + 1) ^ 3
  rw [Nat.sub_one_add_one hL] at h2
  --> h2 : ↑(Problem.count L) ≤ 384 ^ (3 * L ^ 2) * (s * u) ^ L ^ 3
  have := Real.log_nonneg hu
  --> this : 0 ≤ Real.log (s * u)
  rcases Nat.eq_zero_or_pos (Problem.count L) with h0 | h0
  --> h0 : Problem.count L = 0
  · simp [h0]; /-> ⊢ 0 ≤ 3 * Real.log 384 / ↑L + Real.log (s * u) -/ positivity
  --> h0 : Problem.count L > 0
  grw [h2, Real.log_mul (by positivity) (by positivity)]
  --> ⊢ (Real.log (384 ^ (3 * L ^ 2)) + Real.log ((s * u) ^ L ^ 3)) / ↑L ^ 3 ≤ …
  apply le_of_eq; simp; /-> ⊢ (3 * ↑L ^ 2 * Real.log 384 + ↑L ^ 3 * Real.log (s * u)) / ↑L ^ 3 = 3 * Real.log 384 / ↑L + Real.log (s * u) -/ field_simp

theorem le_value {s l : ℝ} (hs : 0 < s) (hl : 0 < l) (h : ∀ L, Ev L → ((l ^ L) ^ L) ^ L ≤ Zw (8 / 3 / s) L L L) :
    Real.log (s * l) ≤ value := by
  refine Filter.le_limsup_of_frequently_le (Filter.frequently_atTop.2 fun n => ⟨2 * n + 2, by omega, ?_⟩)
    (Filter.isBoundedUnder_of ⟨3 * Real.log 2, fun L => ?_⟩)
  --> n : ℕ  ⊢ Real.log (s * l) ≤ Real.log ↑(Problem.count (2 * n + 2)) / ↑(2 * n + 2) ^ 3
  · have hL : Ev (2 * n + 2) := by omega
    generalize 2 * n + 2 = L at hL
    --> L : ℕ;  hL : Ev L  ⊢ Real.log (s * l) ≤ Real.log ↑(Problem.count L) / ↑L ^ 3
    have h1 := mul_le_mul_of_nonneg_left (h L hL) (show 0 ≤ ((s ^ L) ^ L) ^ L by positivity)
    --> h1 : ((s ^ L) ^ L) ^ L * ((l ^ L) ^ L) ^ L ≤ ((s ^ L) ^ L) ^ L * Zw (8 / 3 / s) L L L
    rw [← Zw_mul, mul_div_cancel₀ _ hs.ne'] at h1
    --> h1 : ((s ^ L) ^ L) ^ L * ((l ^ L) ^ L) ^ L ≤ Zw (8 / 3) L L L
    simp only [← mul_pow] at h1
    --> h1 : (((s * l) ^ L) ^ L) ^ L ≤ Zw (8 / 3) L L L
    have := hL.2
    --> this : L ≠ 0
    grw [← h1.trans (Zw_le_count L)]
    --> ⊢ Real.log (s * l) ≤ Real.log ((((s * l) ^ L) ^ L) ^ L) / ↑L ^ 3
    apply le_of_eq; simp; /-> ⊢ Real.log (s * l) = ↑L * (↑L * (↑L * Real.log (s * l))) / ↑L ^ 3 -/ field_simp
  --> L : ℕ  ⊢ Real.log ↑(Problem.count L) / ↑L ^ 3 ≤ 3 * Real.log 2
  · rcases Nat.eq_zero_or_pos (Problem.count L) with h0 | h0
    --> h0 : Problem.count L = 0
    · simp [h0]; /-> ⊢ 0 ≤ Real.log 2 -/ positivity
    --> h0 : Problem.count L > 0
    refine div_le_of_le_mul₀ (by positivity) (by positivity) ?_
    --> ⊢ Real.log ↑(Problem.count L) ≤ 3 * Real.log 2 * ↑L ^ 3
    have : (Problem.count L : ℝ) ≤ 2 ^ (3 * L ^ 3) := by
      grw [count_eq, ZF_card, Finite.card_subtype_le]
      --> ⊢ ↑(Nat.card (Bonds L × Bonds L × Bonds L)) ≤ 2 ^ (3 * L ^ 3)
      apply le_of_eq; simp; /-> ⊢ ((2 ^ L) ^ L) ^ L * (((2 ^ L) ^ L) ^ L * ((2 ^ L) ^ L) ^ L) = 2 ^ (3 * L ^ 3) -/ ring
    grw [this]
    --> ⊢ Real.log (2 ^ (3 * L ^ 3)) ≤ 3 * Real.log 2 * ↑L ^ 3
    apply le_of_eq; simp; /-> ⊢ 3 * ↑L ^ 3 * Real.log 2 = 3 * Real.log 2 * ↑L ^ 3 -/ ring

end Ice

end
end

section -- T.Block


/-! Bounds on the operator norms of the blocks of a tensor, and how they combine. -/

set_option autoImplicit false
set_option maxHeartbeats 200000
set_option synthInstance.maxSize 2000
open Finset Matrix
noncomputable section
namespace Ice

variable {I I' M X X' Y Y' : Type} [Fintype I] [Fintype I'] [Fintype M] [Fintype X] [Fintype X'] [Fintype Y] [Fintype Y']

def nrm (x : X → ℝ) : ℝ := √(∑ a, x a ^ 2)

theorem nrm_sq (x : X → ℝ) : nrm x ^ 2 = ∑ a, x a ^ 2 := Real.sq_sqrt (by positivity)
theorem nrm_nonneg (x : X → ℝ) : 0 ≤ nrm x := Real.sqrt_nonneg _
theorem le_nrm (x y : X → ℝ) : ∑ a, x a * y a ≤ nrm x * nrm y := Real.sum_mul_le_sqrt_mul_sqrt ..

theorem nrm_le_iff {x : X → ℝ} {y : Y → ℝ} {N : ℝ} (h : 0 ≤ N) :
    nrm x ≤ N * nrm y ↔ ∑ a, x a ^ 2 ≤ N ^ 2 * ∑ b, y b ^ 2 := by
  rw [← nrm_sq, ← nrm_sq, ← mul_pow, sq_le_sq₀ (nrm_nonneg _) (mul_nonneg h (nrm_nonneg _))]

def mask {X Y : Type} [DecidableEq Y] (g : X → Y) (y : Y) (x : X → ℝ) (a : X) : ℝ := if g a = y then x a else 0

def push [DecidableEq X] (f : I → X) (F : I → ℝ) (a : X) : ℝ := ∑ i, mask f a F i

theorem sum_push [DecidableEq X] (f : I → X) (F : I → ℝ) (x : X → ℝ) : ∑ i, x (f i) * F i = ∑ a, x a * push f F a := by
  simp only [push, mul_sum]; rw [sum_comm]; /-> ⊢ ∑ i, x (f i) * F i = ∑ y, ∑ x_1, x x_1 * mask f x_1 F y -/ simp [mask]

theorem nrm_masks [DecidableEq Y] (g : X → Y) (x : X → ℝ) : nrm (fun b => nrm (mask g b x)) = nrm x := by
  rw [nrm]; simp only [nrm_sq]; rw [sum_comm]; /-> ⊢ √(∑ y, ∑ x_1, mask g x_1 x y ^ 2) = nrm x -/ simp [mask, nrm]

theorem nrm_mask_le [DecidableEq Y] (g : X → Y) (b) (x : X → ℝ) : nrm (mask g b x) ≤ nrm x :=
  Real.sqrt_le_sqrt (sum_le_sum fun a _ => by unfold mask; /-> ⊢ (if g a = b then x a else 0) ^ 2 ≤ x a ^ 2 -/ split <;> simp [sq_nonneg])

/-- The matrix with `T i` in row `f i` and column `g i` has norm at most `N`. -/
def Bd (T : I → ℝ) (f : I → X) (g : I → Y) (N : ℝ) : Prop :=
  0 ≤ N ∧ ∀ (x : X → ℝ) (y : Y → ℝ), ∑ i, x (f i) * (T i * y (g i)) ≤ N * (nrm x * nrm y)

theorem exists_relabel {f : I → X} {f' : I → X'} (h : ∀ i j, f' i = f' j ↔ f i = f j) (x' : X' → ℝ) :
    ∃ x : X → ℝ, (∀ i, x (f i) = x' (f' i)) ∧ nrm x ≤ nrm x' := by
  classical
  have e := Function.FactorsThrough.extend_apply (f := f) (g := x' ∘ f') (fun i j e => congr(x' $((h i j).2 e))) 0
  --> e : ∀ (a : I), Function.extend f (x' ∘ f') 0 (f a) = (x' ∘ f') a
  refine ⟨_, e, Real.sqrt_le_sqrt ?_⟩
  --> ⊢ ∑ a, Function.extend f (x' ∘ f') 0 a ^ 2 ≤ ∑ a, x' a ^ 2
  have k := Set.apply_rangeSplitting f
  --> k : ∀ (x : ↑(Set.range f)), f (Set.rangeSplitting f x) = ↑x
  calc _ = ∑ a : Set.range f, x' (f' (Set.rangeSplitting f a)) ^ 2 :=
        (Fintype.sum_of_injective _ Subtype.val_injective _ _ (fun a ha => by
          --> a : X;  ha : a ∉ Set.range Subtype.val  ⊢ Function.extend f (x' ∘ f') 0 a ^ 2 = 0
          rw [Function.extend_apply' _ _ _ (by simpa using ha)]; simp) fun a => by rw [← k a, e]; rfl).symm
    _ ≤ _ := by
      rw [← sum_image (f := fun a => x' a ^ 2) fun a _ b _ e => Subtype.ext (by simpa only [h, k] using e)]
      --> ⊢ ∑ x ∈ image (fun a => f' (Set.rangeSplitting f a)) univ, x' x ^ 2 ≤ ∑ a, x' a ^ 2
      exact sum_le_univ_sum_of_nonneg fun _ => sq_nonneg _

namespace Bd
variable {T T₂ : I → ℝ} {T' : I' → ℝ} {f : I → X} {g : I → Y} {f' : I' → X'} {g' : I' → Y'} {N N' : ℝ}

theorem symm (h : Bd T f g N) : Bd T g f N :=
  ⟨h.1, fun x y => by rw [mul_comm (nrm x)]; refine le_trans (le_of_eq ?_) (h.2 y x); sums 0; /-> x✝¹ : I;  x✝ : x✝¹ ∈ univ  ⊢ x (g x✝¹) * (T x✝¹ * y (f x✝¹)) = y (f x✝¹) * (T x✝¹ * x (g x✝¹)) -/ ring⟩

theorem le [DecidableEq X] (h : Bd T f g N) (y : Y → ℝ) : nrm (push f fun i => T i * y (g i)) ≤ N * nrm y := by
  have := h.2 (push f fun i => T i * y (g i)) y
  --> this : ∑ i, push f (fun i => T i * y (g i)) (f i) * (T i * y (g i)) ≤ N * (nrm (push f fun i => T i * y (g i)) * nrm y)
  rw [sum_push f] at this
  --> this : ∑ a, push f (fun i => T i * y (g i)) a * push f (fun i => T i * y (g i)) a ≤ …
  simp only [← sq, ← nrm_sq] at this
  --> this : nrm (push f fun i => T i * y (g i)) ^ 2 ≤ N * (nrm (push f fun i => T i * y (g i)) * nrm y)
  by_contra! k
  --> k : N * nrm y < nrm (push f fun i => T i * y (g i))  ⊢ False
  nlinarith [mul_nonneg h.1 (nrm_nonneg y)]

theorem of_le [DecidableEq X] (h0 : 0 ≤ N) (h : ∀ y : Y → ℝ, nrm (push f fun i => T i * y (g i)) ≤ N * nrm y) : Bd T f g N :=
  ⟨h0, fun x y => by have := nrm_nonneg x; /-> this : 0 ≤ nrm x  ⊢ ∑ i, x (f i) * (T i * y (g i)) ≤ N * (nrm x * nrm y) -/ grw [sum_push f, le_nrm, h, mul_left_comm]⟩

theorem mono (h : Bd T f g N) (hN : N ≤ N') : Bd T f g N' :=
  ⟨h.1.trans hN, fun x y => by have := nrm_nonneg x; have := nrm_nonneg y; /-> this✝ : 0 ≤ nrm x;  this : 0 ≤ nrm y  ⊢ ∑ i, x (f i) * (T i * y (g i)) ≤ N' * (nrm x * nrm y) -/ grw [h.2, hN]⟩

theorem congr (h : Bd T f g N) (e : ∀ i, T₂ i = T i) : Bd T₂ f g N := by rwa [funext e]

theorem zero (h : ∀ i, T i = 0) : Bd T f g 0 := by simp [Bd, h]

theorem sum {F : M → I → ℝ} {N : M → ℝ} (e : ∀ i, T i = ∑ m, F m i) (h : ∀ m, Bd (F m) f g (N m)) : Bd T f g (∑ m, N m) :=
  ⟨sum_nonneg fun m _ => (h m).1, fun x y => by
    --> ⊢ ∑ i, x (f i) * (T i * y (g i)) ≤ (∑ m, N m) * (nrm x * nrm y)
    simp only [e, sum_mul, mul_sum]; rw [sum_comm]; /-> ⊢ ∑ y_1, ∑ x_1, x (f x_1) * (F y_1 x_1 * y (g x_1)) ≤ ∑ i, N i * (nrm x * nrm y) -/ exact sum_le_sum fun m _ => (h m).2 x y⟩

theorem min (h : Bd T f g N) (h' : Bd T f g N') : Bd T f g (min N N') := by rw [min_def]; /-> ⊢ Bd T f g (if N ≤ N' then N else N') -/ split <;> assumption

theorem map (h : Bd T f g N) (e : I ≃ I') (hT : ∀ i, T' (e i) = T i) (hf : ∀ i j, f' (e i) = f' (e j) ↔ f i = f j)
    (hg : ∀ i j, g' (e i) = g' (e j) ↔ g i = g j) : Bd T' f' g' N := by
  refine ⟨h.1, fun x' y' => ?_⟩
  --> x' : X' → ℝ;  y' : Y' → ℝ  ⊢ ∑ i, x' (f' i) * (T' i * y' (g' i)) ≤ N * (nrm x' * nrm y')
  obtain ⟨x, x1, x2⟩ := exists_relabel hf x'
  --> x : X → ℝ;  x1 : ∀ (i : I), x (f i) = x' (f' (e i));  x2 : nrm x ≤ nrm x'
  obtain ⟨y, y1, y2⟩ := exists_relabel hg y'
  --> y : Y → ℝ;  y1 : ∀ (i : I), y (g i) = y' (g' (e i));  y2 : nrm y ≤ nrm y'
  simp only [← e.sum_comp, ← x1, ← y1, hT]
  --> ⊢ ∑ x_1, x (f x_1) * (T x_1 * y (g x_1)) ≤ N * (nrm x' * nrm y')
  have := h.1; have := nrm_nonneg y; have := nrm_nonneg x'
  --> this✝¹ : 0 ≤ N;  this✝ : 0 ≤ nrm y;  this : 0 ≤ nrm x'
  grw [h.2, x2, y2]

theorem contract {T : I × M → ℝ} {T' : I' × M → ℝ} (h : Bd T (fun i => (f i.1, i.2)) (fun i => g i.1) N)
    (h' : Bd T' (fun i => f' i.1) (fun i => (g' i.1, i.2)) N') :
    Bd (fun i : I × I' => ∑ m, T (i.1, m) * T' (i.2, m)) (fun i => (f i.1, f' i.2)) (fun i => (g i.1, g' i.2)) (N * N') := by
  classical
  refine ⟨mul_nonneg h.1 h'.1, fun x y => ?_⟩
  --> x : X × X' → ℝ;  y : Y × Y' → ℝ
  --> ⊢ ∑ i, x ((fun i => (f i.1, f' i.2)) i) * (… i * y ((fun i => (g i.1, g' i.2)) i)) ≤ N * N' * (nrm x * nrm y)
  let w (a : Y' × X × M) := push (fun i : I × M => (f i.1, i.2)) (fun i => T i * y (g i.1, a.1)) a.2
  let w' (a : Y' × X × M) := push (fun i : I' × M => (g' i.1, i.2)) (fun i => T' i * x (a.2.1, f' i.1)) (a.1, a.2.2)
  have h1 : nrm w ≤ N * nrm y := by
    rw [nrm_le_iff h.1, Fintype.sum_prod_type, Fintype.sum_prod_type_right, mul_sum]
    --> ⊢ ∑ x, ∑ y, w (x, y) ^ 2 ≤ ∑ i, N ^ 2 * ∑ x, y (x, i) ^ 2
    exact sum_le_sum fun b _ => (nrm_le_iff h.1).1 (h.le fun a => y (a, b))
  have h2 : nrm w' ≤ N' * nrm x := by
    simp only [nrm_le_iff h'.1, Fintype.sum_prod_type]
    --> ⊢ ∑ x, ∑ x_1, ∑ y, w' (x, x_1, y) ^ 2 ≤ N' ^ 2 * ∑ x_1, ∑ y, x (x_1, y) ^ 2
    rw [sum_comm, mul_sum]
    --> ⊢ ∑ y, ∑ x, ∑ y_1, w' (x, y, y_1) ^ 2 ≤ ∑ i, N' ^ 2 * ∑ y, x (i, y) ^ 2
    exact sum_le_sum fun a _ => by simpa only [nrm_le_iff h'.1, Fintype.sum_prod_type] using h'.symm.le fun b => x (a, b)
  refine le_trans (le_of_eq ?_) (((le_nrm w w').trans (mul_le_mul h1 h2 (nrm_nonneg _) ((nrm_nonneg _).trans h1))).trans_eq
    (by ring))
  --> ⊢ … = ∑ a, w a * w' a
  simp only [w, w', push, mask, Fintype.sum_prod_type, Prod.mk.injEq, and_comm (a := f _ = _), and_comm (a := g' _ = _),
    ite_and, sum_ite_eq', mem_univ, if_true]
  --> ⊢ ∑ x_1, ∑ x_2, x (f x_1, f' x_2) * ((∑ x, T (x_1, x) * T' (x_2, x)) * y (g x_1, g' x_2)) = ∑ x_1, ∑ x_2, ∑ x_3, (∑ x, if f x = x_2 then T (x, x_3) * y (g x, x_1) else 0) * ∑ x_4, if g' x_4 = x_1 then T' (x_4, x_3) * x (x_2, f' x_4) else 0
  simp only [sum_mul_sum, sum_comm (γ := X) (α := M), sum_comm (γ := Y') (α := M), sum_comm (γ := X) (α := I),
    sum_comm (γ := Y') (α := I), sum_comm (γ := X) (α := I'), sum_comm (γ := Y') (α := I')]
  --> ⊢ … = ∑ x_1, ∑ x_2, ∑ y_1, ∑ x_3, ∑ x_4, (if f x_2 = x_4 then T (x_2, x_1) * y (g x_2, x_3) else 0) * if g' y_1 = x_3 then T' (y_1, x_1) * x (x_4, f' y_1) else 0
  simp [sum_mul, mul_sum]
  --> ⊢ ∑ x_1, ∑ x_2, ∑ i, x (f x_1, f' x_2) * (T (x_1, i) * T' (x_2, i) * y (g x_1, g' x_2)) = ∑ x_1, ∑ x_2, ∑ x_3, T (x_2, x_1) * y (g x_2, g' x_3) * (T' (x_3, x_1) * x (f x_2, f' x_3))
  sums 2 0 0; /-> x✝⁵ : M;  x✝⁴ : x✝⁵ ∈ univ;  x✝³ : I;  x✝² : x✝³ ∈ univ;  x✝¹ : I';  x✝ : x✝¹ ∈ univ  ⊢ x (f x✝³, f' x✝¹) * (T (x✝³, x✝⁵) * T' (x✝¹, x✝⁵) * y (g x✝³, g' x✝¹)) = T (x✝³, x✝⁵) * y (g x✝³, g' x✝¹) * (T' (x✝¹, x✝⁵) * x (f x✝³, f' x✝¹)) -/ ring

theorem kron (h : Bd T f g N) (h' : Bd T' f' g' N') :
    Bd (fun i : I × I' => T i.1 * T' i.2) (fun i => (f i.1, f' i.2)) (fun i => (g i.1, g' i.2)) (N * N') :=
  (contract (T := fun i => T i.1) (T' := fun i => T' i.1) (h.map (Equiv.prodPUnit _).symm (by simp) (by simp) (by simp))
    (h'.map (Equiv.prodPUnit _).symm (by simp) (by simp) (by simp))).congr (by simp)

theorem coarse [DecidableEq I'] (γ : I → I') (φ : X → X') (ψ : Y → Y') (hf : ∀ i, φ (f i) = f' (γ i))
    (hg : ∀ i, ψ (g i) = g' (γ i)) (h' : Bd T' f' g' N) (h : ∀ j, Bd (mask γ j T) f g (T' j)) : Bd T f g N := by
  classical
  refine ⟨h'.1, fun x y => ?_⟩
  --> x : X → ℝ;  y : Y → ℝ  ⊢ ∑ i, x (f i) * (T i * y (g i)) ≤ N * (nrm x * nrm y)
  rw [← nrm_masks φ, ← nrm_masks ψ]
  --> ⊢ ∑ i, x (f i) * (T i * y (g i)) ≤ N * ((nrm fun b => nrm (mask φ b x)) * nrm fun b => nrm (mask ψ b y))
  refine le_trans ?_ (h'.2 ..)
  --> ⊢ ∑ i, x (f i) * (T i * y (g i)) ≤ ∑ i, nrm (mask φ (f' i) x) * (T' i * nrm (mask ψ (g' i) y))
  refine le_trans (le_of_eq ?_) (sum_le_sum fun j _ => ((h j).2 (mask φ (f' j) x) (mask ψ (g' j) y)).trans_eq (mul_left_comm ..))
  --> ⊢ ∑ i, x (f i) * (T i * y (g i)) = ∑ i, ∑ i_1, mask φ (f' i) x (f i_1) * (mask γ i T i_1 * mask ψ (g' i) y (g i_1))
  rw [sum_comm]; sums 0
  --> x✝¹ : I;  x✝ : x✝¹ ∈ univ
  --> ⊢ x (f x✝¹) * (T x✝¹ * y (g x✝¹)) = ∑ x_1, mask φ (f' x_1) x (f x✝¹) * (mask γ x_1 T x✝¹ * mask ψ (g' x_1) y (g x✝¹))
  rename_i i _
  --> i : I;  x✝ : i ∈ univ
  --> ⊢ x (f i) * (T i * y (g i)) = ∑ x_1, mask φ (f' x_1) x (f i) * (mask γ x_1 T i * mask ψ (g' x_1) y (g i))
  rw [Fintype.sum_eq_single (γ i) fun j hj => by simp [mask, hj.symm]]
  --> ⊢ x (f i) * (T i * y (g i)) = mask φ (f' (γ i)) x (f i) * (mask γ (γ i) T i * mask ψ (g' (γ i)) y (g i))
  simp [mask, hf, hg]

theorem schur [DecidableEq X] [DecidableEq Y] {P Q : I → ℝ} (h0 : 0 ≤ N) (h : ∀ i, 0 ≤ P i ∧ 0 ≤ Q i ∧ T i ^ 2 ≤ P i * Q i)
    (hP : ∀ i, push f P (f i) ≤ N) (hQ : ∀ i, push g Q (g i) ≤ N) : Bd T f g N := by
  refine ⟨h0, fun x y => abs_le_of_sq_le_sq' ?_ (by unfold nrm; positivity) |>.2⟩
  --> x : X → ℝ;  y : Y → ℝ  ⊢ (∑ i, x (f i) * (T i * y (g i))) ^ 2 ≤ (N * (nrm x * nrm y)) ^ 2
  have key {X : Type} [Fintype X] [DecidableEq X] {f : I → X} {P} (hP : ∀ i, push f P (f i) ≤ N) (x : X → ℝ) :
      ∑ i, x (f i) ^ 2 * P i ≤ nrm x ^ 2 * N := by
    rw [sum_push f P fun a => x a ^ 2, nrm_sq, sum_mul]
    --> ⊢ ∑ a, x a ^ 2 * push f P a ≤ ∑ i, x i ^ 2 * N
    gcongr with a
    --> a : X;  a✝ : a ∈ univ  ⊢ push f P a ≤ N
    by_cases! h : ∃ i, f i = a
    --> h : ∃ i, f i = a
    · obtain ⟨i, rfl⟩ := h; /-> h : ∀ (i : I), 0 ≤ P✝ i ∧ 0 ≤ Q i ∧ T i ^ 2 ≤ P✝ i * Q i;  i : I;  a✝ : f i ∈ univ  ⊢ push f P (f i) ≤ N -/ apply hP
    --> h : ∀ (i : I), f i ≠ a
    · simpa [push, mask, h]
  have q (i) (_ : i ∈ univ) := mul_nonneg (sq_nonneg (y (g i))) (h i).2.1
  --> q : ∀ i ∈ univ, 0 ≤ y (g i) ^ 2 * Q i
  refine (sum_sq_le_sum_mul_sum_of_sq_le_mul univ (fun i _ => mul_nonneg (sq_nonneg (x (f i))) (h i).1) q fun i _ => ?_).trans
    ((mul_le_mul (key hP x) (key hQ y) (sum_nonneg q) (by positivity)).trans_eq (by ring))
  --> i : I;  x✝ : i ∈ univ  ⊢ (x (f i) * (T i * y (g i))) ^ 2 ≤ x (f i) ^ 2 * P i * (y (g i) ^ 2 * Q i)
  linear_combination x (f i) ^ 2 * y (g i) ^ 2 * (h i).2.2

end Bd

/-- Tensors that depend on the orientations of their vertical legs. -/
abbrev OBox (H L I : Type) := Bool → Bool → Box H L I

section
variable {H L I H' L' I' : Type}
def put (o : Bool) (l : L) : Option L := if o then some l else none
def unc (b : Box H L I) (t : H × H × L × I) := b t.1 t.2.1 t.2.2.1 t.2.2.2
def rowOf (o o' : Bool) (t : H × H × L × I) := (t.1, put o t.2.2.1, put o' t.2.2.2)
def colOf (o o' : Bool) (t : H × H × L × I) := (t.2.1, put (!o) t.2.2.1, put (!o') t.2.2.2)
def gmap (gh : H → H') (gl : L → L') (gi : I → I') (t : H × H × L × I) := (gh t.1, gh t.2.1, gl t.2.2.1, gi t.2.2.2)
def fixed (b : Box H L I) : OBox H L I := fun _ _ => b

def pair (b : M → Box H L I) (b' : M → Box H' L' I') : Box (H × H') (L × L') (I × I') := fun k j l i =>
  ∑ s, b s k.1 j.1 l.1 i.1 * b' s k.2 j.2 l.2 i.2

def stackN (N : OBox H L M) (N' : OBox H' M I) : OBox (H × H') L I := fun o o' k j l i =>
  ∑ m, min (N o true k.1 j.1 l m * N' false o' k.2 j.2 m i) (N o false k.1 j.1 l m * N' true o' k.2 j.2 m i)

theorem put_inj (o) (a b : L) : put o a = put o b ↔ (o → a = b) := by cases o <;> simp [put]
end

variable {H L H' L' GH GV GI GH' GV' GI' G : Type} [Fintype H] [Fintype L] [Fintype H'] [Fintype L'] [Fintype GH] [Fintype GV]
  [Fintype GI] [Fintype G] [DecidableEq GH] [DecidableEq GV] [DecidableEq GI] [DecidableEq GH'] [DecidableEq GV']
  [DecidableEq GI'] [DecidableEq G] {gh : H → GH} {gl : L → GV} {gi : I → GI} {gh' : H' → GH'} {gl' : L' → GV'} {gi' : I' → GI'}

variable (gh gl gi) in
/-- `N` bounds the norms of the blocks of `b`. -/
def Tab (b : OBox H L I) (N : OBox GH GV GI) : Prop :=
  ∀ o o' t, Bd (mask (gmap gh gl gi) t (unc (b o o'))) (rowOf o o') (colOf o o') (unc (N o o') t)

theorem Tab.trans {ch : GH → GH'} {cl : GV → GV'} {ci : GI → GI'} {b N N'} (h : Tab gh gl gi b N) (h' : Tab ch cl ci N N') :
    Tab (ch ∘ gh) (cl ∘ gl) (ci ∘ gi) b N' := fun o o' t => by
  --> ⊢ Bd (mask (gmap (ch ∘ gh) (cl ∘ gl) (ci ∘ gi)) t (unc (b o o'))) (rowOf o o') (colOf o o') (unc (N' o o') t)
  let φ := Prod.map gh (Prod.map (Option.map gl) (Option.map gi))
  refine Bd.coarse (gmap gh gl gi) φ φ ?_ ?_ (h' o o' t) fun j => ?_
  --> ⊢ ∀ (i : H × H × L × I), φ (rowOf o o' i) = rowOf o o' (gmap gh gl gi i)
  iterate 2 cases o <;> cases o' <;> exact fun _ => rfl
  --> j : GH × GH × GV × GI
  --> ⊢ Bd (mask (gmap gh gl gi) j …) (rowOf o o') (colOf o o') (mask (gmap ch cl ci) t (unc (N o o')) j)
  have e (i) : gmap (ch ∘ gh) (cl ∘ gl) (ci ∘ gi) i = gmap ch cl ci (gmap gh gl gi i) := rfl
  rw [mask]; split
  --> h✝ : gmap ch cl ci j = t  ⊢ Bd … (rowOf o o') (colOf o o') (unc (N o o') j)
  · exact (h o o' j).congr fun i => by simp only [mask, e]; /-> i : H × H × L × I  ⊢ (if gmap gh gl gi i = j then if gmap ch cl ci (gmap gh gl gi i) = t then unc (b o o') i else 0 else 0) = if gmap gh gl gi i = j then unc (b o o') i else 0 -/ grind
  --> h✝ : ¬gmap ch cl ci j = t  ⊢ Bd … (rowOf o o') (colOf o o') 0
  · exact .zero fun i => by simp only [mask, e]; /-> i : H × H × L × I  ⊢ (if gmap gh gl gi i = j then if gmap ch cl ci (gmap gh gl gi i) = t then unc (b o o') i else 0 else 0) = 0 -/ grind

theorem Tab.pair {b : M → Box H L I} {b' : M → Box H' L' I'} {N : M → OBox GH GV GI} {N' : M → OBox GH' GV' GI'}
    (h : ∀ s, Tab gh gl gi (fixed (b s)) (N s)) (h' : ∀ s, Tab gh' gl' gi' (fixed (b' s)) (N' s)) :
    Tab (Prod.map gh gh') (Prod.map gl gl') (Prod.map gi gi') (fixed (pair b b')) fun o o' => pair (N · o o') (N' · o o') := by
  intro o o' ⟨k, j, l, i⟩
  --> o o' : Bool;  k j : GH × GH';  l : GV × GV';  i : GI × GI'
  --> ⊢ Bd (mask (gmap (Prod.map gh gh') (Prod.map gl gl') (Prod.map gi gi')) (k, j, l, i) (unc (fixed (Ice.pair b b') o o'))) (rowOf o o') (colOf o o') (unc ((fun o o' => …) o o') (k, j, l, i))
  refine Bd.sum (F := fun s => mask (gmap (Prod.map gh gh') (Prod.map gl gl') (Prod.map gi gi')) (k, j, l, i)
    (unc fun k j l i => b s k.1 j.1 l.1 i.1 * b' s k.2 j.2 l.2 i.2)) (by simp [mask, unc, fixed, Ice.pair]) fun s => ?_
  --> s : M
  --> ⊢ Bd (mask … (k, j, l, i) (unc fun k j l i => b s k.1 j.1 l.1 i.1 * b' s k.2 j.2 l.2 i.2)) (rowOf o o') (colOf o o') ((fun x => N x o o') s (k, j, l, i).1.1 (k, j, l, i).2.1.1 (k, j, l, i).2.2.1.1 (k, j, l, i).2.2.2.1 * (fun x => N' x o o') s (k, j, l, i).1.2 (k, j, l, i).2.1.2 (k, j, l, i).2.2.1.2 (k, j, l, i).2.2.2.2)
  refine ((h s o o' (k.1, j.1, l.1, i.1)).kron (h' s o o' (k.2, j.2, l.2, i.2))).map
    ⟨fun ((k, j, l, i), K, J, L, I) => ((k, K), (j, J), (l, L), i, I),
      fun ((k, K), (j, J), (l, L), i, I) => ((k, j, l, i), K, J, L, I), fun _ => rfl, fun _ => rfl⟩ ?_ ?_ ?_ <;>
    simp only [Prod.forall, mask, gmap, unc, fixed, rowOf, colOf, put_inj, Prod.ext_iff, Equiv.coe_fn_mk, Prod.map] <;> grind

theorem Bd.stack {b : Box H L M} {b' : Box H' M I} {o o' : Bool} (u : Bool) {N N'} (h : Bd (unc b) (rowOf o u) (colOf o u) N)
    (h' : Bd (unc b') (rowOf (!u) o') (colOf (!u) o') N') : Bd (unc (stack b b')) (rowOf o o') (colOf o o') (N * N') := by
  let e1 : H × H × L × M ≃ (H × H × L) × M :=
    ⟨fun (k, j, l, m) => ((k, j, l), m), fun ((k, j, l), m) => (k, j, l, m), fun _ => rfl, fun _ => rfl⟩
  let e2 : H' × H' × M × I ≃ (H' × H' × I) × M :=
    ⟨fun (k, j, m, l) => ((k, j, l), m), fun ((k, j, l), m) => (k, j, m, l), fun _ => rfl, fun _ => rfl⟩
  let e3 : (H × H × L) × H' × H' × I ≃ (H × H') × (H × H') × L × I := ⟨fun ((k, j, l), K, J, i) => ((k, K), (j, J), l, i),
    fun ((k, K), (j, J), l, i) => ((k, j, l), K, J, i), fun _ => rfl, fun _ => rfl⟩
  let f {H L : Type} (o) (t : H × H × L) := (t.1, put o t.2.2)
  let g {H L : Type} (o) (t : H × H × L) := (t.2.1, put (!o) t.2.2)
  cases u
  --> h : Bd (unc b) (rowOf o false) (colOf o false) N
  --> h' : Bd (unc b') (rowOf (!false) o') (colOf (!false) o') N'
  on_goal 1 => refine (contract (T := unc b ∘ e1.symm) (T' := unc b' ∘ e2.symm) (f := g o) (g := f o) (f' := g o') (g' := f o')
    (h.symm.map e1 ?_ ?_ ?_) (h'.symm.map e2 ?_ ?_ ?_)).symm.map e3 ?_ ?_ ?_
  on_goal -1 => refine (contract (T := unc b ∘ e1.symm) (T' := unc b' ∘ e2.symm) (f := f o) (g := g o) (f' := f o') (g' := g o')
    (h.map e1 ?_ ?_ ?_) (h'.map e2 ?_ ?_ ?_)).map e3 ?_ ?_ ?_
  --> ⊢ ∀ (i : H × H × L × M), (unc b ∘ ⇑e1.symm) (e1 i) = unc b i
  all_goals first | exact fun _ => rfl | (simp [e1, e2, e3, f, g, rowOf, colOf, put_inj] <;> grind)

theorem Tab.stack {gm : M → G} {b : Box H L M} {b' : Box H' M I} {N N'} (h : Tab gh gl gm (fixed b) N)
    (h' : Tab gh' gm gi (fixed b') N') : Tab (Prod.map gh gh') gl gi (fixed (stack b b')) (stackN N N') := by
  intro o o' ⟨k, j, l, i⟩
  --> o o' : Bool;  k j : GH × GH';  l : GV;  i : GI
  --> ⊢ Bd (mask (gmap (Prod.map gh gh') gl gi) (k, j, l, i) (unc (fixed (Ice.stack b b') o o'))) (rowOf o o') (colOf o o') (unc (stackN N N' o o') (k, j, l, i))
  have key (m u) := Bd.stack u (b := fun a c d e => mask (gmap gh gl gm) (k.1, j.1, l, m) (unc b) (a, c, d, e))
    (b' := fun a c d e => mask (gmap gh' gm gi) (k.2, j.2, m, i) (unc b') (a, c, d, e)) (h o u _) (h' _ o' _)
  --> key : ∀ (m : G) (u : Bool), Bd (unc (Ice.stack (fun a c d e => mask (gmap gh gl gm) (k.1, j.1, l, m) (unc b) (a, c, d, e)) fun a c d e => mask (gmap gh' gm gi) (k.2, j.2, m, i) (unc b') (a, c, d, e))) (rowOf o o') (colOf o o') (unc (N o u) (k.1, j.1, l, m) * unc (N' (!u) o') (k.2, j.2, m, i))
  refine Bd.sum (fun t => ?_) fun m => (key m true).min (key m false)
  --> t : (H × H') × (H × H') × L × I
  --> ⊢ mask (gmap (Prod.map gh gh') gl gi) (k, j, l, i) (unc (fixed (Ice.stack b b') o o')) t = ∑ m, unc (Ice.stack (fun a c d e => mask (gmap gh gl gm) (k.1, j.1, l, m) (unc b) (a, c, d, e)) fun a c d e => mask (gmap gh' gm gi) (k.2, j.2, m, i) (unc b') (a, c, d, e)) t
  simp only [unc, Ice.stack, mask, fixed, ite_zero_mul_ite_zero, ite_sum_zero]
  --> ⊢ (∑ x, if gmap (Prod.map gh gh') gl gi t = (k, j, l, i) then b t.1.1 t.2.1.1 t.2.2.1 x * b' t.1.2 t.2.1.2 x t.2.2.2 else 0) = ∑ m, ∑ m_1, if gmap gh gl gm (t.1.1, t.2.1.1, t.2.2.1, m_1) = (k.1, j.1, l, m) ∧ gmap gh' gm gi (t.1.2, t.2.1.2, m_1, t.2.2.2) = (k.2, j.2, m, i) then b t.1.1 t.2.1.1 t.2.2.1 m_1 * b' t.1.2 t.2.1.2 m_1 t.2.2.2 else 0
  rw [sum_comm]
  --> ⊢ … = ∑ y, ∑ x, if gmap gh gl gm (t.1.1, t.2.1.1, t.2.2.1, y) = (k.1, j.1, l, x) ∧ gmap gh' gm gi (t.1.2, t.2.1.2, y, t.2.2.2) = (k.2, j.2, x, i) then b t.1.1 t.2.1.1 t.2.2.1 y * b' t.1.2 t.2.1.2 y t.2.2.2 else 0
  refine sum_congr rfl fun m _ => ?_
  --> m : M;  x✝ : m ∈ univ
  --> ⊢ (if … then b t.1.1 t.2.1.1 t.2.2.1 m * b' t.1.2 t.2.1.2 m t.2.2.2 else 0) = ∑ x, if gmap gh gl gm (t.1.1, t.2.1.1, t.2.2.1, m) = (k.1, j.1, l, x) ∧ gmap gh' gm gi (t.1.2, t.2.1.2, m, t.2.2.2) = (k.2, j.2, x, i) then b t.1.1 t.2.1.1 t.2.2.1 m * b' t.1.2 t.2.1.2 m t.2.2.2 else 0
  rw [Fintype.sum_eq_single (gm m) fun j hj => by simp [gmap, hj.symm]]
  --> ⊢ … = if … = (k.1, j.1, l, gm m) ∧ … = (k.2, j.2, gm m, i) then … else 0
  simp only [gmap, Prod.ext_iff, Prod.map]; /-> ⊢ (if (gh t.1.1 = k.1 ∧ gh' t.1.2 = k.2) ∧ (gh t.2.1.1 = j.1 ∧ gh' t.2.1.2 = j.2) ∧ gl t.2.2.1 = l ∧ gi t.2.2.2 = i then … else 0) = if (gh t.1.1 = k.1 ∧ gh t.2.1.1 = j.1 ∧ gl t.2.2.1 = l ∧ True) ∧ gh' t.1.2 = k.2 ∧ gh' t.2.1.2 = j.2 ∧ True ∧ gi t.2.2.2 = i then … else 0 -/ grind

def fiber (o : Bool) (l : L) (F : L → ℝ) : ℝ := if o then F l else ∑ l', F l'

theorem sum_put [DecidableEq L] (o l) (F : L → ℝ) : ∑ l', (if put o l' = put o l then F l' else 0) = fiber o l F := by
  cases o <;> simp [put, fiber]

theorem Tab.schur {b P Q : OBox H L I} {N : OBox GH GV GI}
    (h : ∀ o o' k j l i, 0 ≤ P o o' k j l i ∧ 0 ≤ Q o o' k j l i ∧ b o o' k j l i ^ 2 ≤ P o o' k j l i * Q o o' k j l i)
    (H : ∀ o o' K J L I, 0 ≤ N o o' K J L I ∧ ∀ k l i,
      ∑ j, fiber o l (fun l => fiber o' i fun i =>
        if gh k = K ∧ gh j = J ∧ gl l = L ∧ gi i = I then P o o' k j l i else 0) ≤ N o o' K J L I ∧
      ∑ j, fiber (!o) l (fun l => fiber (!o') i fun i =>
        if gh j = K ∧ gh k = J ∧ gl l = L ∧ gi i = I then Q o o' j k l i else 0) ≤ N o o' K J L I) : Tab gh gl gi b N := by
  classical
  intro o o' ⟨K, J, L, I⟩
  --> gl : L✝ → GV;  gi : I✝ → GI;  b P Q : OBox H✝ L✝ I✝
  --> h : ∀ (o o' : Bool) (k j : H✝) (l : L✝) (i : I✝), …
  --> H : ∀ (o o' : Bool) (K J : GH) (L : GV) (I : GI), 0 ≤ N o o' K J L I ∧ ∀ (k : H✝) (l : L✝) (i : I✝), (∑ j, fiber o l fun l => fiber o' i fun i => if gh k = K ∧ gh j = J ∧ gl l = L ∧ gi i = I then P o o' k j l i else 0) ≤ N o o' K J L I ∧ (∑ j, fiber (!o) l fun l => fiber (!o') i fun i => if gh j = K ∧ gh k = J ∧ gl l = L ∧ gi i = I then Q o o' j k l i else 0) ≤ N o o' K J L I
  --> o o' : Bool;  K J : GH;  L : GV;  I : GI
  --> ⊢ Bd (mask (gmap gh gl gi) (K, J, L, I) (unc (b o o'))) (rowOf o o') (colOf o o') (unc (N o o') (K, J, L, I))
  obtain ⟨h0, H⟩ := H o o' K J L I
  --> gh : H✝¹ → GH;  b P Q : OBox H✝¹ L✝ I✝;  h : ∀ (o o' : Bool) (k j : H✝¹) (l : L✝) (i : I✝), …
  --> H✝ : ∀ (o o' : Bool) (K J : GH) (L : GV) (I : GI), 0 ≤ N o o' K J L I ∧ ∀ (k : H✝¹) (l : L✝) (i : I✝), (∑ j, fiber o l fun l => fiber o' i fun i => if gh k = K ∧ gh j = J ∧ gl l = L ∧ gi i = I then P o o' k j l i else 0) ≤ N o o' K J L I ∧ (∑ j, fiber (!o) l fun l => fiber (!o') i fun i => if gh j = K ∧ gh k = J ∧ gl l = L ∧ gi i = I then Q o o' j k l i else 0) ≤ N o o' K J L I
  --> h0 : 0 ≤ N o o' K J L I;  H : ∀ (k : H✝¹) (l : L✝) (i : I✝), …
  refine Bd.schur (P := mask (gmap gh gl gi) (K, J, L, I) (unc (P o o'))) (Q := mask (gmap gh gl gi) (K, J, L, I) (unc (Q o o')))
    h0 (fun t => by unfold mask; split <;> [apply h; simp]) (fun (k, _, l, i) => le_trans (le_of_eq ?_) (H k l i).1)
    fun (_, k, l, i) => le_trans (le_of_eq ?_) (H k l i).2
  --> x✝ : H✝¹ × H✝¹ × L✝ × I✝;  k fst✝ : H✝¹;  l : L✝;  i : I✝
  --> ⊢ push (rowOf o o') (mask (gmap gh gl gi) (K, J, L, I) (unc (P o o'))) (rowOf o o' (k, fst✝, l, i)) = ∑ j, fiber o l fun l => fiber o' i fun i => if gh k = K ∧ gh j = J ∧ gl l = L ∧ gi i = I then P o o' k j l i else 0
  all_goals simp [push, mask, rowOf, colOf, gmap, unc, Fintype.sum_prod_type, ite_and, sum_put]

def idN (d : ℝ) : OBox Unit G G := fun o o' _ _ l i => if l = i then if o = o' then d else 1 else 0

theorem tab_id [DecidableEq L] : Tab id gl gl (fixed idOp) (idN (Fintype.card L)) := by
  refine Tab.schur (P := fixed idOp) (Q := fixed idOp) (fun _ _ _ _ l i => by unfold fixed idOp; /-> x✝³ x✝² : Bool;  x✝¹ x✝ : Unit;  l i : L  ⊢ (0 ≤ if l = i then 1 else 0) ∧ (0 ≤ if l = i then 1 else 0) ∧ (if l = i then 1 else 0) ^ 2 ≤ (if l = i then 1 else 0) * if l = i then 1 else 0 -/ split <;> simp)
    fun o o' K J A B => ⟨by unfold idN; positivity, fun k l i => ?_⟩
  --> o o' : Bool;  K J : Unit;  A B : GV;  k : Unit;  l i : L
  --> ⊢ (∑ j, fiber o l fun l => fiber o' i fun i => if id k = K ∧ id j = J ∧ gl l = A ∧ gl i = B then fixed idOp o o' k j l i else 0) ≤ idN (↑(Fintype.card L)) o o' K J A B ∧ (∑ j, fiber (!o) l fun l => fiber (!o') i fun i => if id j = K ∧ id k = J ∧ gl l = A ∧ gl i = B then fixed idOp o o' j k l i else 0) ≤ idN (↑(Fintype.card L)) o o' K J A B
  have key (o o') : fiber o l (fun l => fiber o' i fun i => if gl l = A ∧ gl i = B then if l = i then 1 else 0 else 0) ≤
      idN (Fintype.card L) o o' K J A B := by
    have m {o l} {F G : L → ℝ} (h : ∀ l, F l ≤ G l) : fiber o l F ≤ fiber o l G := by
      cases o; /-> ⊢ fiber false l F ≤ fiber false l G -/ exacts [sum_le_sum fun _ _ => h _, h _]
    refine (m fun l => m (G := fun i => if A = B then if l = i then 1 else 0 else 0) fun i => by grind).trans ?_
    --> ⊢ (fiber o l fun l => fiber o' i fun i => if A = B then if l = i then 1 else 0 else 0) ≤ …
    have : 1 ≤ Fintype.card L := Fintype.card_pos_iff.2 ⟨l⟩
    by_cases h : A = B <;> cases o <;> cases o' <;> simp [fiber, idN, h, this, apply_ite (fun x : ℝ => x ≤ Fintype.card L)]
  simpa [fixed, idOp, idN] using And.intro (key o o') (key (!o) (!o'))

end Ice

end
end

section -- T.Gaps



/-! The gaps of a channel, from the norms of its blocks: vacuum (0), odd (1) and other even states (2). -/

set_option autoImplicit false
set_option maxHeartbeats 200000
set_option synthInstance.maxSize 2000
open Finset Matrix
noncomputable section
namespace Ice

variable {X Y H K G : Type} [Fintype X] [Fintype Y] [Fintype H] [Fintype K] [Fintype G] [DecidableEq X] [DecidableEq Y]
  [DecidableEq H] [DecidableEq K] [DecidableEq G]

structure Grading (p : X → ℝ) (e : X) (g : X → Fin 3) : Prop where
  zero : ∀ x, g x = 0 ↔ x = e
  sign : ∀ x, p x = if g x = 1 then -1 else 1

def gadd (a b : Fin 3) : Fin 3 := if a = 0 ∧ b = 0 then 0 else if (a = 1 ↔ b = 1) then 2 else 1

def gtp (g : X → Fin 3) (g' : Y → Fin 3) (u : X × Y) : Fin 3 := gadd (g u.1) (g' u.2)

theorem Grading.tp {p q g g'} {e : X} {e' : Y} (h : Grading p e g) (h' : Grading q e' g') :
    Grading (tp p q) (e, e') (gtp g g') := by
  constructor <;> intro u <;> simp only [Prod.ext_iff, ← h.zero, ← h'.zero, Ice.tp, h.sign, h'.sign, gtp, gadd] <;> grind

def Blocks (g : X → Fin 3) (T : Matrix X X ℝ) (N : Fin 3 → Fin 3 → ℝ) : Prop :=
  ∀ a b, 0 ≤ N a b ∧ ∀ y, nrm (mask g a (T *ᵥ mask g b y)) ≤ N a b * nrm y

theorem Blocks.smul {g N} {T : Matrix X X ℝ} (h : Blocks g T N) {u : ℝ} (hu : 0 ≤ u) :
    Blocks g (u • T) fun a b => u * N a b := fun a b => by
  --> ⊢ 0 ≤ (fun a b => u * N a b) a b ∧ ∀ (y : X → ℝ), nrm (mask g a ((u • T) *ᵥ mask g b y)) ≤ (fun a b => u * N a b) a b * nrm y
  obtain ⟨h0, h⟩ := h a b
  --> h0 : 0 ≤ N a b;  h : ∀ (y : X → ℝ), nrm (mask g a (T *ᵥ mask g b y)) ≤ N a b * nrm y
  refine ⟨by positivity, fun y => (nrm_le_iff (by positivity)).2 ?_⟩
  --> y : X → ℝ
  --> ⊢ ∑ a_1, mask g a ((u • T) *ᵥ mask g b y) a_1 ^ 2 ≤ (fun a b => u * N a b) a b ^ 2 * ∑ b, y b ^ 2
  grw [mul_pow, mul_assoc, ← (nrm_le_iff h0).1 (h y)]
  --> ⊢ ∑ a_1, mask g a ((u • T) *ᵥ mask g b y) a_1 ^ 2 ≤ u ^ 2 * ∑ a_1, mask g a (T *ᵥ mask g b y) a_1 ^ 2
  simp [mask, smul_mulVec, mul_sum, mul_pow]

structure Gaps (z zm : ℕ → ℝ) (te tf : ℝ) : Prop where
  odd : rad (od z zm) ≤ tf
  even : 0.99 ≤ rad (ev z zm) → OpGap (ev z zm) te

theorem Gaps.congr {z zm z' zm' te tf} (h : Gaps z zm te tf) (h1 : ∀ c, Ev c → z' c = z c) (h2 : ∀ c, Ev c → zm' c = zm c) :
    Gaps z' zm' te tf := by
  have e (c) (hc : Ev c) : ev z' zm' c = ev z zm c := by simp [ev, h1 c hc, h2 c hc]
  exact ⟨(rad_congr fun c hc => by simp [od, h1 c hc, h2 c hc]).trans_le h.1, fun l => (h.2 (rad_congr e ▸ l)).congr e⟩

theorem dot_self (x : X → ℝ) : x ⬝ᵥ x = nrm x ^ 2 := by rw [nrm_sq]; /-> ⊢ x ⬝ᵥ x = ∑ a, x a ^ 2 -/ simp [dotProduct, sq]

theorem abs_dot_le (x y : X → ℝ) : |x ⬝ᵥ y| ≤ nrm x * nrm y :=
  abs_le'.2 ⟨le_nrm x y, by simpa [nrm, dotProduct] using le_nrm (-x) y⟩

theorem Blocks.gaps {g N p e} {T : Matrix X X ℝ} (h : Blocks g T N) (hg : Grading p e g) (hT : ∀ i j, T i j = T j i)
    (hp : ∀ i j, p i * p j * T i j = T i j) {te tf : ℝ} (h1 : N 1 1 ≤ tf) (h2 : N 2 2 + N 0 2 ^ 2 / 0.99 ≤ te) :
    Gaps (fun c => (T ^ c).trace) (fun c => (diagonal p * T ^ c).trace) te tf := by
  have : Nonempty X := ⟨e⟩
  let P (s : ℝ) := diagonal fun i => (1 + s * p i) / 2
  have hP (s : ℝ) (hs : s * s = 1) : Sector T (P s) ∧ (P s * T)ᵀ = P s * T ∧ ∀ y, (P s * T) *ᵥ y = P s *ᵥ T *ᵥ P s *ᵥ y := by
    have S : Sector T (P s) := ⟨by simp [P], by simp [P, hg.sign]; grind, by
      --> ⊢ Commute (P s) T
      ext i j; have := hp i j; clear hT hp; simp only [P, diagonal_mul, mul_diagonal, hg.sign] at *; /-> i j : X;  this : ((if g i = 1 then -1 else 1) * if g j = 1 then -1 else 1) * T i j = T i j  ⊢ (1 + s * if g i = 1 then -1 else 1) / 2 * T i j = T i j * ((1 + s * if g j = 1 then -1 else 1) / 2) -/ grind⟩
    refine ⟨S, by rw [transpose_mul, S.symm, S.comm.eq]; congr 1; ext; apply hT, fun y => ?_⟩
    --> y : X → ℝ
    rw [mulVec_mulVec y, mulVec_mulVec, ← S.comm.eq, ← mul_assoc, S.idem]
  obtain ⟨e1, e2, e3⟩ := hP 1 (by simp)
  --> e1 : Sector T (P 1);  e2 : (P 1 * T)ᵀ = P 1 * T
  --> e3 : ∀ (y : X → ℝ), (P 1 * T) *ᵥ y = P 1 *ᵥ T *ᵥ P 1 *ᵥ y
  obtain ⟨o1, o2, o3⟩ := hP (-1) (by simp)
  --> o1 : Sector T (P (-1));  o2 : (P (-1) * T)ᵀ = P (-1) * T
  --> o3 : ∀ (y : X → ℝ), (P (-1) * T) *ᵥ y = P (-1) *ᵥ T *ᵥ P (-1) *ᵥ y
  clear hT hp hP
  have form (a y) : |y ⬝ᵥ mask g a (T *ᵥ mask g a y)| ≤ N a a * (y ⬝ᵥ y) := by
    have := nrm_nonneg y
    --> this : 0 ≤ nrm y
    grw [abs_dot_le, (h a a).2, dot_self]; /-> ⊢ nrm y * (N a a * nrm y) ≤ N a a * nrm y ^ 2 -/ linarith
  have m1 (y) : P (-1) *ᵥ y = mask g 1 y := by ext; simp only [P, mulVec_diagonal, mask, hg.sign]; /-> ⊢ (1 + -1 * if g x✝ = 1 then -1 else 1) / 2 * y x✝ = if g x✝ = 1 then y x✝ else 0 -/ grind
  have m2 (y) : P 1 *ᵥ y = mask g 2 y + mask g 0 y := by ext; simp only [P, mulVec_diagonal, mask, hg.sign, Pi.add_apply]; /-> ⊢ (1 + 1 * if g x✝ = 1 then -1 else 1) / 2 * y x✝ = (if g x✝ = 2 then y x✝ else 0) + if g x✝ = 0 then y x✝ else 0 -/ grind
  have tr {s} (S : Sector T (P s)) (c) (hc : Ev c) :
      ((T ^ c).trace + s * (diagonal p * T ^ c).trace) / 2 = ((P s * T) ^ c).trace := by
    rw [S.pow hc.2]
    --> ⊢ ((T ^ c).trace + s * (diagonal p * T ^ c).trace) / 2 = (P s * T ^ c).trace
    simp only [trace, diag_apply, diagonal_mul, mul_sum, ← sum_add_distrib, sum_div, P]
    --> ⊢ ∑ i, ((T ^ c) i i + s * (p i * (T ^ c) i i)) / 2 = ∑ i, (1 + s * p i) / 2 * (T ^ c) i i
    sums 0; /-> x✝ : x✝¹ ∈ univ  ⊢ ((T ^ c) x✝¹ x✝¹ + s * (p x✝¹ * (T ^ c) x✝¹ x✝¹)) / 2 = (1 + s * p x✝¹) / 2 * (T ^ c) x✝¹ x✝¹ -/ ring
  have t1 := tr o1; have t2 := tr e1
  --> t1 : ∀ (c : ℕ), Ev c → ((T ^ c).trace + -1 * (diagonal p * T ^ c).trace) / 2 = ((P (-1) * T) ^ c).trace
  --> t2 : ∀ (c : ℕ), Ev c → ((T ^ c).trace + 1 * (diagonal p * T ^ c).trace) / 2 = ((P 1 * T) ^ c).trace
  simp only [one_mul, neg_mul, ← sub_eq_add_neg] at t1 t2
  --> t1 : ∀ (c : ℕ), Ev c → ((T ^ c).trace - (diagonal p * T ^ c).trace) / 2 = ((P (-1) * T) ^ c).trace
  --> t2 : ∀ (c : ℕ), Ev c → ((T ^ c).trace + (diagonal p * T ^ c).trace) / 2 = ((P 1 * T) ^ c).trace
  refine ⟨(rad_congr t1).trans_le ((rad_le_of_form o2 fun y => ?_).trans h1), fun l => ?_⟩
  --> y : X → ℝ  ⊢ |y ⬝ᵥ (P (-1) * T) *ᵥ y| ≤ N 1 1 * y ⬝ᵥ y
  · rw [o3, m1, m1]; /-> ⊢ |y ⬝ᵥ mask g 1 (T *ᵥ mask g 1 y)| ≤ N 1 1 * y ⬝ᵥ y -/ apply form
  --> l : 0.99 ≤ rad (ev (fun c => (T ^ c).trace) fun c => (diagonal p * T ^ c).trace)
  --> ⊢ OpGap (ev (fun c => (T ^ c).trace) fun c => (diagonal p * T ^ c).trace) te
  replace l := l.trans_eq (rad_congr t2)
  --> l : 0.99 ≤ rad fun c => ((P 1 * T) ^ c).trace
  have := sq_nonneg (N 0 2)
  --> this : 0 ≤ N 0 2 ^ 2
  norm_num at h2 l
  --> h2 : N 2 2 + N 0 2 ^ 2 / (99 / 100) ≤ te;  l : 99 / 100 ≤ rad fun c => ((P 1 * T) ^ c).trace
  refine (opGap_of_perp e2 e (r := N 0 2 ^ 2) (h 2 2).1 (fun y hy => ?_) (by linarith) (by nlinarith)).congr t2
  --> y : X → ℝ;  hy : y e = 0
  --> ⊢ |y ⬝ᵥ (P 1 * T) *ᵥ y| ≤ N 2 2 * y ⬝ᵥ y ∧ (P 1 * T) *ᵥ y ⬝ᵥ (P 1 * T) *ᵥ y ≤ (N 2 2 ^ 2 + N 0 2 ^ 2) * y ⬝ᵥ y
  have m0 : mask g 0 y = 0 := by ext; /-> ⊢ mask g 0 y x✝ = 0 x✝ -/ simp +contextual [mask, hg.zero, hy]
  rw [e3, m2, m2, m0, add_zero]
  --> ⊢ |y ⬝ᵥ (mask g 2 (T *ᵥ mask g 2 y) + mask g 0 (T *ᵥ mask g 2 y))| ≤ N 2 2 * y ⬝ᵥ y ∧ (mask g 2 (T *ᵥ mask g 2 y) + mask g 0 (T *ᵥ mask g 2 y)) ⬝ᵥ (mask g 2 (T *ᵥ mask g 2 y) + mask g 0 (T *ᵥ mask g 2 y)) ≤ (N 2 2 ^ 2 + N 0 2 ^ 2) * y ⬝ᵥ y
  refine ⟨le_trans (le_of_eq ?_) (form 2 y), ?_⟩
  --> ⊢ |y ⬝ᵥ (mask g 2 (T *ᵥ mask g 2 y) + mask g 0 (T *ᵥ mask g 2 y))| = |y ⬝ᵥ mask g 2 (T *ᵥ mask g 2 y)|
  · rw [dotProduct_add]; /-> ⊢ |y ⬝ᵥ mask g 2 (T *ᵥ mask g 2 y) + y ⬝ᵥ mask g 0 (T *ᵥ mask g 2 y)| = |y ⬝ᵥ mask g 2 (T *ᵥ mask g 2 y)| -/ simp [dotProduct, mask, hg.zero, hy]
  --> ⊢ (mask g 2 (T *ᵥ mask g 2 y) + mask g 0 (T *ᵥ mask g 2 y)) ⬝ᵥ (mask g 2 (T *ᵥ mask g 2 y) + mask g 0 (T *ᵥ mask g 2 y)) ≤ (N 2 2 ^ 2 + N 0 2 ^ 2) * y ⬝ᵥ y
  · have k (a) := (nrm_le_iff (h a 2).1).1 ((h a 2).2 y)
    --> k : ∀ (a : Fin 3), ∑ a_1, mask g a (T *ᵥ mask g 2 y) a_1 ^ 2 ≤ N a 2 ^ 2 * ∑ b, y b ^ 2
    simp only [dot_self, nrm_sq, add_mul]
    --> ⊢ ∑ a, … a ^ 2 ≤ N 2 2 ^ 2 * ∑ a, y a ^ 2 + N 0 2 ^ 2 * ∑ a, y a ^ 2
    grw [← k, ← k, ← sum_add_distrib]
    --> ⊢ … ≤ ∑ x, (mask g 2 (T *ᵥ mask g 2 y) x ^ 2 + mask g 0 (T *ᵥ mask g 2 y) x ^ 2)
    exact sum_le_sum fun i _ => by simp only [mask, Pi.add_apply]; /-> i : X;  x✝ : i ∈ univ  ⊢ ((if g i = 2 then (T *ᵥ mask g 2 y) i else 0) + if g i = 0 then (T *ᵥ mask g 2 y) i else 0) ^ 2 ≤ (if g i = 2 then (T *ᵥ mask g 2 y) i else 0) ^ 2 + (if g i = 0 then (T *ᵥ mask g 2 y) i else 0) ^ 2 -/ split <;> simp [*]

/-- A tensor with two trivial legs. -/
def flat (T : X → X → ℝ) : Ten X Unit := fun u v _ _ => T u v

theorem Tab.blocks {g N} {T : Matrix X X ℝ} (h : Tab g id id (fixed (flat T)) N) : Blocks g T fun a b => N false false a b () () := by
  intro a b
  --> a b : Fin 3
  --> ⊢ 0 ≤ (fun a b => N false false a b () ()) a b ∧ ∀ (y : X → ℝ), nrm (mask g a (T *ᵥ mask g b y)) ≤ (fun a b => N false false a b () ()) a b * nrm y
  have k := (h false false (a, b, (), ())).map (T' := fun t : X × X => if g t.1 = a ∧ g t.2 = b then T t.1 t.2 else 0)
    (f' := Prod.fst) (g' := Prod.snd) ⟨fun t => (t.1, t.2.1), fun t => (t.1, t.2, (), ()), fun _ => rfl, fun _ => rfl⟩
    (by simp [mask, gmap, unc, fixed, flat]) (by simp [rowOf]) (by simp [colOf])
  --> k : Bd (fun t => if g t.1 = a ∧ g t.2 = b then T t.1 t.2 else 0) Prod.fst Prod.snd (unc (N false false) (a, b, (), ()))
  refine ⟨k.1, fun y => le_trans (le_of_eq ?_) (k.le y)⟩
  --> y : X → ℝ
  --> ⊢ nrm (mask g a (T *ᵥ mask g b y)) = nrm (push Prod.fst fun i => (if g i.1 = a ∧ g i.2 = b then T i.1 i.2 else 0) * y i.2)
  congr 1; ext u
  --> u : X  ⊢ mask g a (T *ᵥ mask g b y) u = push Prod.fst (fun i => …) u
  simp [push, mask, Fintype.sum_prod_type, mulVec, dotProduct, ite_and]

/-- `N a b l` bounds a block of `E` as a map from `b` to `a` and `l`. -/
def EdgeBd (gx : X → Fin 3) (g : K → Fin 3) (E : K → X → X → ℝ) (N : Fin 3 → Fin 3 → Fin 3 → ℝ) : Prop := ∀ a b l,
  Bd (fun t : (X × K) × X => if gx t.1.1 = a ∧ gx t.2 = b ∧ g t.1.2 = l then E t.1.2 t.1.1 t.2 else 0) Prod.fst Prod.snd (N a b l)

def topN (N : Fin 3 → Fin 3 → Fin 3 → ℝ) : OBox (Fin 3) Unit (Fin 3) := fun _ o a b _ l => if o then N a b l else N b a l
def botN (N : Fin 3 → Fin 3 → Fin 3 → ℝ) : OBox (Fin 3) (Fin 3) Unit := fun o _ a b l _ => if o then N a b l else N b a l

variable {gx : X → Fin 3} {g : K → Fin 3} {E : K → X → X → ℝ} {NE : Fin 3 → Fin 3 → Fin 3 → ℝ}

theorem EdgeBd.top (h : EdgeBd gx g E NE) (lr : ∀ l a b, E l a b = E l b a) :
    Tab gx id g (fixed fun a b _ l => E l a b) (topN NE) := by
  intro o o' ⟨a, b, _, l⟩
  --> o o' : Bool;  a b : Fin 3;  fst✝ : Unit;  l : Fin 3
  --> ⊢ Bd (mask (gmap gx id g) (a, b, fst✝, l) (unc (fixed (fun a b x l => E l a b) o o'))) (rowOf o o') (colOf o o') (unc (topN NE o o') (a, b, fst✝, l))
  cases o'
  --> ⊢ Bd (mask (gmap gx id g) (a, b, fst✝, l) (unc (fixed (fun a b x l => E l a b) o false))) (rowOf o false) (colOf o false) (unc (topN NE o false) (a, b, fst✝, l))
  · refine (h b a l).symm.map ⟨fun t => (t.2, t.1.1, (), t.1.2), fun t => ((t.2.1, t.2.2.2), t.1), fun _ => rfl, fun _ => rfl⟩
      (fun t => ?_) ?_ ?_
    --> t : (X × K) × X
    --> ⊢ mask (gmap gx id g) (a, b, fst✝, l) … ({ toFun := fun t => (t.2, t.1.1, (), t.1.2), invFun := fun t => ((t.2.1, t.2.2.2), t.1), left_inv := ⋯, right_inv := ⋯ } t) = if gx t.1.1 = b ∧ gx t.2 = a ∧ g t.1.2 = l then E t.1.2 t.1.1 t.2 else 0
    · simp [mask, gmap, unc, fixed, lr _ t.2, and_left_comm]
    --> ⊢ ∀ (i j : (X × K) × X), rowOf o false ({ toFun := fun t => (t.2, t.1.1, (), t.1.2), invFun := fun t => ((t.2.1, t.2.2.2), t.1), left_inv := ⋯, right_inv := ⋯ } i) = rowOf o false ({ toFun := fun t => (t.2, t.1.1, (), t.1.2), invFun := fun t => ((t.2.1, t.2.2.2), t.1), left_inv := ⋯, right_inv := ⋯ } j) ↔ i.2 = j.2
    all_goals simp [rowOf, colOf, put]
  --> ⊢ Bd (mask (gmap gx id g) (a, b, fst✝, l) (unc (fixed (fun a b x l => E l a b) o true))) (rowOf o true) (colOf o true) (unc (topN NE o true) (a, b, fst✝, l))
  · refine (h a b l).map ⟨fun t => (t.1.1, t.2, (), t.1.2), fun t => ((t.1, t.2.2.2), t.2.1), fun _ => rfl, fun _ => rfl⟩
      ?_ ?_ ?_ <;> simp [mask, gmap, unc, fixed, rowOf, colOf, put]

theorem EdgeBd.bot (h : EdgeBd gx g E NE) (lr : ∀ l a b, E l a b = E l b a) :
    Tab gx g id (fixed fun a b l _ => E l a b) (botN NE) := by
  intro o o' ⟨a, b, l, _⟩
  --> o o' : Bool;  a b l : Fin 3;  snd✝ : Unit
  --> ⊢ Bd (mask (gmap gx g id) (a, b, l, snd✝) (unc (fixed (fun a b l x => E l a b) o o'))) (rowOf o o') (colOf o o') (unc (botN NE o o') (a, b, l, snd✝))
  refine (h.top lr o' o (a, b, (), l)).map (.prodCongr (.refl _) (.prodCongr (.refl _) (.prodComm ..))) ?_ ?_ ?_ <;>
    simp [mask, gmap, unc, fixed, rowOf, colOf]

theorem EdgeBd.gaps {r p q e e' Nb N} {b : Ten H K} {gh : H → G} {cg : G → Fin 3} (h : EdgeBd gx g E NE)
    (hb : Tab gh g g (fixed b) Nb) (hN : Tab (gtp id (gtp cg id)) id id (stackN (topN NE) (stackN Nb (botN NE))) N)
    (lr : ∀ l a b, E l a b = E l b a) {v w te tf : ℝ} (hE : SymEdge r p (v • E)) (hs : Strip q p (w • b)) (hx : Grading r e gx)
    (hh : Grading q e' (cg ∘ gh)) (hw : 0 ≤ w) (H : v ^ 2 * w * N false false 1 1 () () ≤ tf ∧
      v ^ 2 * w * N false false 2 2 () () + (v ^ 2 * w * N false false 0 2 () ()) ^ 2 / 0.99 ≤ te) :
    Gaps (tn 1 1 (v • E) (w • b)) (tn r q (v • E) (w • b)) te tf := by
  have : Tab (gtp gx (gtp (cg ∘ gh) gx)) id id (fixed (flat (chan E b))) N := by
    have : flat (chan E b) = stack (fun a b _ l => E l a b) (stack b fun a b l _ => E l a b) := by
      ext; /-> x✝³ x✝² : X × H✝ × X;  x✝¹ x✝ : Unit  ⊢ flat (chan E b) x✝³ x✝² x✝¹ x✝ = stack (fun a b x l => E l a b) (stack b fun a b l x => E l a b) x✝³ x✝² x✝¹ x✝ -/ simp [flat, chan, stack, mul_sum]
    --> this : flat (chan E b) = stack (fun a b x l => E l a b) (stack b fun a b l x => E l a b)
    rw [this]
    --> ⊢ Tab (gtp gx (gtp (cg ∘ gh) gx)) id id (fixed (stack (fun a b x l => E l a b) (stack b fun a b l x => E l a b))) N
    exact ((h.top lr).stack (hb.stack (h.bot lr))).trans hN
  have := this.blocks.smul (u := v ^ 2 * w) (by positivity)
  --> this : Blocks (gtp gx (gtp (cg ∘ gh) gx)) ((v ^ 2 * w) • chan E b) fun a b => v ^ 2 * w * N false false a b () ()
  rw [← chan_smul] at this
  --> this : Blocks (gtp gx (gtp (cg ∘ gh) gx)) (chan (v • E) (w • b)) fun a b => v ^ 2 * w * N false false a b () ()
  exact (this.gaps (hx.tp (hh.tp hx)) (hs.symm hE) (hs.even hE) H.1 H.2).congr (fun c hc => by simp [tn, mps_op hc.2])
    fun c hc => mps_op hc.2 ..

theorem bd_of_moment (F : Matrix Y X ℝ) {q : ℕ} {N : ℝ} (hq : q ≠ 0) (h0 : 0 ≤ N) (h : ((Fᵀ * F) ^ q).trace ≤ (N ^ 2) ^ q) :
    Bd (fun t : Y × X => F t.1 t.2) Prod.fst Prod.snd N := by
  refine .of_le h0 fun y => (nrm_le_iff h0).2 ?_
  --> y : X → ℝ  ⊢ ∑ a, push Prod.fst (fun i => F i.1 i.2 * y i.2) a ^ 2 ≤ N ^ 2 * ∑ b, y b ^ 2
  have hT : (Fᵀ * F)ᵀ = Fᵀ * F := by simp
  have S := spec_of_symm hT y
  --> S : Spec (fun c => ((Fᵀ * F) ^ c).trace) fun k => y ⬝ᵥ (Fᵀ * F) ^ k *ᵥ y
  rcases isEmpty_or_nonempty X with _ | _
  --> h✝ : IsEmpty X
  · simp [push]
  --> h✝ : Nonempty X
  obtain ⟨U, μ, hU, e⟩ := diagonalize hT
  --> U : Matrix X X ℝ;  μ : X → ℝ;  hU : Uᵀ * U = 1
  --> e : ∀ (k : ℕ), (Fᵀ * F) ^ k = U * diagonal (μ ^ k) * Uᵀ
  obtain ⟨i, -, hr, hz, hm⟩ := top_eigen hU e
  --> i : X;  hr : (rad fun c => ((Fᵀ * F) ^ c).trace) = |μ i|
  --> hz : ∀ (c : ℕ), ((Fᵀ * F) ^ c).trace = ∑ j, μ j ^ c
  --> hm : ∀ (k : ℕ) (v : X → ℝ), U *ᵥ v ⬝ᵥ (Fᵀ * F) ^ k *ᵥ U *ᵥ v = ∑ j, v j * (μ j ^ k * v j)
  have pos (j) : 0 ≤ μ j := by
    have := hm 1 (Pi.single j 1)
    --> this : U *ᵥ Pi.single j 1 ⬝ᵥ (Fᵀ * F) ^ 1 *ᵥ U *ᵥ Pi.single j 1 = ∑ j_1, Pi.single j 1 j_1 * (μ j_1 ^ 1 * Pi.single j 1 j_1)
    rw [pow_one, ← mulVec_mulVec, dotProduct_mulVec, vecMul_transpose, dot_self] at this
    --> this : nrm (F *ᵥ U *ᵥ Pi.single j 1) ^ 2 = ∑ j_1, Pi.single j 1 j_1 * (μ j_1 ^ 1 * Pi.single j 1 j_1)
    simpa [Pi.single_apply] using (sq_nonneg _).trans_eq this
  have := (S.mom_le 1).trans <| mul_le_mul_of_nonneg_right (c := N ^ 2) (by
    --> ⊢ (rad fun c => ((Fᵀ * F) ^ c).trace) ^ 1 ≤ N ^ 2
    rw [pow_one, hr, abs_of_nonneg (pos i)]
    --> ⊢ μ i ≤ N ^ 2
    exact le_of_pow_le_pow_left₀ hq (sq_nonneg N) ((single_le_sum (fun j _ => pow_nonneg (pos j) q) (mem_univ i)).trans (hz q ▸ h))) S.mom_nonneg
  --> this : y ⬝ᵥ (Fᵀ * F) ^ 1 *ᵥ y ≤ N ^ 2 * y ⬝ᵥ (Fᵀ * F) ^ 0 *ᵥ y
  rw [pow_one, ← mulVec_mulVec, dotProduct_mulVec, vecMul_transpose, pow_zero, one_mulVec] at this
  --> this : F *ᵥ y ⬝ᵥ F *ᵥ y ≤ N ^ 2 * y ⬝ᵥ y
  simpa [push, mask, Fintype.sum_prod_type, dotProduct, mulVec, sq] using this

theorem Bd.fro_mul {F : Matrix Y X ℝ} {N} (h : Bd (fun t : Y × X => F t.1 t.2) Prod.fst Prod.snd N) (C : Matrix K Y ℝ) :
    fro (C * F) ≤ N ^ 2 * fro C := by
  rw [fro, fro, ip, ip, mul_sum]
  --> ⊢ ∑ i, ∑ j, (C * F) i j * (C * F) i j ≤ ∑ i, N ^ 2 * ∑ j, C i j * C i j
  refine sum_le_sum fun k _ => ?_
  --> k : K;  x✝ : k ∈ univ  ⊢ ∑ j, (C * F) k j * (C * F) k j ≤ N ^ 2 * ∑ j, C k j * C k j
  simpa [push, mask, Fintype.sum_prod_type, mul_apply, sq, mul_comm (F _ _)] using (nrm_le_iff h.1).1 (h.symm.le (C k))

end Ice

end
end

section -- T.Resid


/-! A bound on `‖M² - F Fᵀ‖` that uses only the rows of `M` in the range of a projection `P`, and `‖M‖`. -/

set_option autoImplicit false
set_option maxHeartbeats 400000
open Finset Matrix
noncomputable section
namespace Ice

variable {X Y Z S : Type} [Fintype X] [Fintype Y] [Fintype Z] [Fintype S] [DecidableEq X] [DecidableEq Y]

theorem ip_shuffle (A : Matrix X Z ℝ) (B : Matrix Z Y ℝ) (C : Matrix X S ℝ) (D : Matrix S Y ℝ) :
    ip (A * B) (C * D) = ip (Cᵀ * A) (D * Bᵀ) := by
  simp only [ip_tr, transpose_mul, transpose_transpose]; /-> ⊢ (Bᵀ * Aᵀ * (C * D)).trace = (Aᵀ * C * (D * Bᵀ)).trace -/ tr_cyc

theorem ip_lin (A B C : Matrix Z S ℝ) : ip (A + B) C = ip A C + ip B C ∧ ip (A - B) C = ip A C - ip B C ∧
    ip C (A + B) = ip C A + ip C B ∧ ip C (A - B) = ip C A - ip C B := by
  simp [ip_tr, Matrix.add_mul, Matrix.sub_mul, Matrix.mul_add, Matrix.mul_sub]

theorem two_ip_le (A B : Matrix Z S ℝ) {ε : ℝ} (h : 0 < ε) : 2 * ip A B ≤ ε * fro A + ε⁻¹ * fro B := by
  have := fro_nonneg (ε • A - B)
  --> this : 0 ≤ fro (ε • A - B)
  simp only [fro, ip_lin, ip_smul, smul_ip, ip_comm B A] at *
  --> this : 0 ≤ ε * (ε * ip A A - ip A B) - (ε * ip A B - ip B B)
  --> ⊢ 2 * ip A B ≤ ε * ip A A + ε⁻¹ * ip B B
  field_simp; /-> ⊢ 2 * ip A B * ε ≤ ε ^ 2 * ip A A + ip B B -/ linarith

theorem fro_mul_le (A : Matrix X Z ℝ) (B : Matrix Z S ℝ) : fro (A * B) ≤ fro A * fro B := by
  rw [← fro_transpose B]; simp only [fro, ip, ← sq]; rw [sum_mul_sum]
  --> ⊢ ∑ x, ∑ x_1, (A * B) x x_1 ^ 2 ≤ ∑ i, ∑ j, (∑ x, A i x ^ 2) * ∑ x, Bᵀ j x ^ 2
  gcongr; /-> x✝ : X;  a✝¹ : x✝ ∈ univ;  x : S;  a✝ : x ∈ univ  ⊢ (A * B) x✝ x ^ 2 ≤ (∑ x, A x✝ x ^ 2) * ∑ x_1, Bᵀ x x_1 ^ 2 -/ apply sum_mul_sq_le_sq_mul_sq

def residBound (ε φ S C : ℝ) : ℝ := (1 + ε) * S + (2 + 2 / ε) * φ ^ 2 * C + (1 + (2 + 1 / ε) ^ 2 / 2) * C ^ 2

theorem resid_blocks (Q1 Q2 B C : Matrix X X ℝ) {F : Matrix X Y ℝ} (hC : Cᵀ = C) {ε φ : ℝ} (hε : 0 < ε)
    (hF : Bd (fun t : X × Y => F t.1 t.2) Prod.fst Prod.snd φ) :
    fro Q1 + 2 * fro (Q2 + B * C) + fro (Bᵀ * B - F * Fᵀ + C * C) ≤
      residBound ε φ (fro Q1 + 2 * fro Q2 + 3 * fro (Bᵀ * B - F * Fᵀ)) (fro C) := by
  have h0 : fro (B * C) = ip (Bᵀ * B - F * Fᵀ) (C * C) + fro (C * F) := by
    simp only [fro, ip_lin]; rw [ip_shuffle B, ip_shuffle C F, hC, ip_comm (C * C)]; /-> ⊢ ip (Bᵀ * B) (C * C) = ip (Bᵀ * B) (C * C) - ip (F * Fᵀ) (C * C) + ip (F * Fᵀ) (C * C) -/ ring
  generalize Bᵀ * B - F * Fᵀ = Q3 at *
  --> Q3 : Matrix X X ℝ;  h0 : fro (B * C) = ip Q3 (C * C) + fro (C * F)
  --> ⊢ fro Q1 + 2 * fro (Q2 + B * C) + fro (Q3 + C * C) ≤ residBound ε φ (fro Q1 + 2 * fro Q2 + 3 * fro Q3) (fro C)
  have h1 := two_ip_le Q3 ((2 + ε⁻¹) • (C * C)) two_pos
  --> h1 : 2 * ip Q3 ((2 + ε⁻¹) • (C * C)) ≤ 2 * fro Q3 + 2⁻¹ * fro ((2 + ε⁻¹) • (C * C))
  rw [fro.eq_1 (_ • _), ip_smul, ip_smul, smul_ip, ← fro] at h1
  --> h1 : 2 * ((2 + ε⁻¹) * ip Q3 (C * C)) ≤ 2 * fro Q3 + 2⁻¹ * ((2 + ε⁻¹) * ((2 + ε⁻¹) * fro (C * C)))
  rw [fro_add, fro_add, residBound]
  --> ⊢ fro Q1 + 2 * (fro Q2 + 2 * ip Q2 (B * C) + fro (B * C)) + (fro Q3 + 2 * ip Q3 (C * C) + fro (C * C)) ≤ (1 + ε) * (fro Q1 + 2 * fro Q2 + 3 * fro Q3) + (2 + 2 / ε) * φ ^ 2 * fro C + (1 + (2 + 1 / ε) ^ 2 / 2) * fro C ^ 2
  linear_combination two_ip_le Q2 (B * C) hε * 2 + (2 + 2 / ε) * (h0 + hF.fro_mul C) + h1 +
    (1 + (2 + 1 / ε) ^ 2 / 2) * fro_mul_le C C + ε * (fro_nonneg Q1 + 3 * fro_nonneg Q3)

/-- The matrix whose trace over the range of `P` is computed with two applications of `M`. -/
def residForm {R : Type} [CommRing R] (M P : Matrix X X R) (F : Matrix X Y R) : Matrix X X R :=
  let v := (1 + (1 - P)) * M
  (P * (M * v))ᵀ * (M * v - F * Fᵀ) + (F * Fᵀ)ᵀ * ((1 + (1 - P)) * (F * Fᵀ)) - (Fᵀ * v)ᵀ * (Fᵀ * v) -
    (2 : R) • ((Fᵀ * ((1 - P) * M))ᵀ * (Fᵀ * ((1 - P) * M)))

theorem resid_le {M P : Matrix X X ℝ} {F : Matrix X Y ℝ} (hM : Mᵀ = M) (hP : Pᵀ = P) (PP : P * P = P) {ε φ : ℝ} (hε : 0 < ε)
    (hF : Bd (fun t : X × Y => ((1 - P) * F : Matrix X Y ℝ) t.1 t.2) Prod.fst Prod.snd φ) :
    0 ≤ fro M - (Mᵀ * ((1 + (1 - P)) * M) * P).trace ∧
    fro (M * M) - 2 * fro (M * F) + fro (Fᵀ * F) ≤ residBound ε φ
      ((residForm M P F * P).trace + 3 * fro (((1 - P) * F)ᵀ * ((1 - P) * F))) (fro M - (Mᵀ * ((1 + (1 - P)) * M) * P).trace) := by
  have hR : (1 - P)ᵀ = 1 - P := by simp [hP]
  have RR : (1 - P) * (1 - P) = 1 - P := IsIdempotentElem.one_sub PP
  have one : 1 = P + (1 - P) := by simp
  unfold residForm
  --> ⊢ … ∧ … ≤ residBound ε φ (((have v := (1 + (1 - P)) * M; (P * (M * v))ᵀ * (M * v - F * Fᵀ) + (F * Fᵀ)ᵀ * ((1 + (1 - P)) * (F * Fᵀ)) - (Fᵀ * v)ᵀ * (Fᵀ * v) - 2 • ((Fᵀ * ((1 - P) * M))ᵀ * (Fᵀ * ((1 - P) * M)))) * P).trace + …) …
  generalize 1 - P = R at *
  --> R : Matrix X X ℝ;  hF : Bd (fun t => (R * F) t.1 t.2) Prod.fst Prod.snd φ;  hR : Rᵀ = R
  --> RR : R * R = R;  one : 1 = P + R
  --> ⊢ 0 ≤ fro M - (Mᵀ * ((1 + R) * M) * P).trace ∧ … ≤ residBound ε φ (((have v := (1 + R) * M; (P * (M * v))ᵀ * (M * v - F * Fᵀ) + (F * Fᵀ)ᵀ * ((1 + R) * (F * Fᵀ)) - (Fᵀ * v)ᵀ * (Fᵀ * v) - 2 • ((Fᵀ * (R * M))ᵀ * (Fᵀ * (R * M)))) * P).trace + 3 * fro ((R * F)ᵀ * (R * F))) (fro M - (Mᵀ * ((1 + R) * M) * P).trace)
  have key := resid_blocks (P * (M * (P + R) * M - F * Fᵀ) * P) (P * (M * P * M - F * Fᵀ) * R) (P * M * R) (R * M * R)
    (by simp [hR, hM, mul_assoc]) hε hF
  --> key : fro (P * (M * (P + R) * M - F * Fᵀ) * P) + 2 * fro (P * (M * P * M - F * Fᵀ) * R + P * M * R * (R * M * R)) + fro ((P * M * R)ᵀ * (P * M * R) - R * F * (R * F)ᵀ + R * M * R * (R * M * R)) ≤ residBound ε φ (fro (P * (M * (P + R) * M - F * Fᵀ) * P) + 2 * fro (P * (M * P * M - F * Fᵀ) * R) + 3 * fro ((P * M * R)ᵀ * (P * M * R) - R * F * (R * F)ᵀ)) (fro (R * M * R))
  have pos := fro_nonneg (R * M * R)
  --> pos : 0 ≤ fro (R * M * R)
  have e0 (F : Matrix X Y ℝ) : fro (Fᵀ * F) = fro (F * Fᵀ) := ip_shuffle ..
  have e1 : fro M = (M * 1 * M * 1).trace := by simp [fro, ip_tr, hM]
  have e2 : fro (M * M) = (M * 1 * M * 1 * M * 1 * M * 1).trace := by simp [fro, ip_tr, hM, mul_assoc]
  have e3 : fro (M * F) = (F * Fᵀ * 1 * M * 1 * M * 1).trace := by simp only [fro, ip_tr, transpose_mul, hM, mul_one]; /-> ⊢ (Fᵀ * M * (M * F)).trace = (F * Fᵀ * M * M).trace -/ tr_cyc
  have e4 : fro (F * Fᵀ) = (F * Fᵀ * 1 * (F * Fᵀ) * 1).trace := by simp [fro, ip_tr]
  have e5 : R * F * (R * F)ᵀ = R * (F * Fᵀ) * R := by simp [hR, Matrix.mul_assoc]
  have e6 (v : Matrix X X ℝ) : (Fᵀ * v)ᵀ * (Fᵀ * v) = vᵀ * (F * Fᵀ) * v := by simp [Matrix.mul_assoc]
  have hK : (F * Fᵀ)ᵀ = F * Fᵀ := by simp
  rw [e0, e0, e1, e2, e3, e4, one]
  simp only [e5, e6] at key ⊢
  --> key : … + fro ((P * M * R)ᵀ * (P * M * R) - R * (F * Fᵀ) * R + R * M * R * (R * M * R)) ≤ residBound ε φ (… + 3 * fro ((P * M * R)ᵀ * (P * M * R) - R * (F * Fᵀ) * R)) (fro (R * M * R))
  --> ⊢ (long)
  clear e0 e1 e2 e3 e4 e5 e6
  generalize F * Fᵀ = K at *
  -- Every term is the trace of a word in these four.
  --> K : Matrix X X ℝ;  hK : Kᵀ = K
  --> key : fro (P * (M * (P + R) * M - K) * P) + 2 * fro (P * (M * P * M - K) * R + P * M * R * (R * M * R)) + fro ((P * M * R)ᵀ * (P * M * R) - R * K * R + R * M * R * (R * M * R)) ≤ residBound ε φ (fro (P * (M * (P + R) * M - K) * P) + 2 * fro (P * (M * P * M - K) * R) + 3 * fro ((P * M * R)ᵀ * (P * M * R) - R * K * R)) (fro (R * M * R))
  --> ⊢ (long)
  obtain ⟨a, ha⟩ : ∃ a, M * P = a := ⟨_, rfl⟩
  obtain ⟨b, hb⟩ : ∃ a, M * R = a := ⟨_, rfl⟩
  obtain ⟨c, hc⟩ : ∃ a, K * P = a := ⟨_, rfl⟩
  obtain ⟨d, hd⟩ : ∃ a, K * R = a := ⟨_, rfl⟩
  have as {A B C : Matrix X X ℝ} (h : A * B = C) (V : Matrix X X ℝ) : A * (B * V) = C * V := by rw [← h, mul_assoc]
  have t0 (V) (h : Vᵀ = V) : (K * R * (M * V * (M * P))).trace = (K * P * (M * V * (M * R))).trace := by
    rw [← trace_transpose]; simp only [transpose_mul, hM, hK, hP, hR, h]; /-> ⊢ (P * M * (V * M) * (R * K)).trace = (K * P * (M * V * (M * R))).trace -/ tr_cyc
  have t1 := t0 P hP; have t2 := t0 R hR
  --> t1 : (K * R * (M * P * (M * P))).trace = (K * P * (M * P * (M * R))).trace
  --> t2 : (K * R * (M * R * (M * P))).trace = (K * P * (M * R * (M * R))).trace  ⊢ (long)
  simp only [ha, hb, hc, hd] at t1 t2
  --> t1 : (d * (a * a)).trace = (c * (a * b)).trace;  t2 : (d * (b * a)).trace = (c * (b * b)).trace
  --> ⊢ (long)
  have r2 (A B : Matrix X X ℝ) := trace_mul_comm A B
  --> r2 : ∀ (A B : Matrix X X ℝ), (A * B).trace = (B * A).trace  ⊢ (long)
  have r3 (A B C : Matrix X X ℝ) : (A * (B * C)).trace = (B * (C * A)).trace := by tr_cyc
  have r4 (A B C D : Matrix X X ℝ) : (A * (B * (C * D))).trace = (B * (C * (D * A))).trace := by tr_cyc
  simp only [fro, ip_tr, transpose_mul, transpose_add, transpose_sub, hM, hK, hP, hR, mul_add, add_mul, mul_sub, sub_mul,
    mul_assoc, trace_add, trace_sub, smul_mul_assoc, trace_smul, smul_eq_mul, PP, RR, as PP, as RR, r2 P, r2 R] at key pos ⊢
  --> pos : 0 ≤ (M * (R * (M * R))).trace  ⊢ (long)
  simp only [ha, hb, hc, hd, as ha, as hb, as hc, as hd] at key pos ⊢
  --> pos : 0 ≤ (b * b).trace  ⊢ (long)
  simp only [r2 b a, r2 d c, r3 a _ c, r3 a _ d, r3 b _ c, r3 b _ d, r3 a c, r3 a d, r3 b c, r3 b d, t1, t2, r4 b a, r4 b b a,
    r4 b b b a, r4 a b _ a, r4 a a b a] at key ⊢
  exact ⟨by linarith, le_trans (le_of_eq (by ring)) (key.trans_eq (by congr 1 <;> ring))⟩

end Ice

end
end

section -- T.Space



/-! A PEPS as a trial state for the layer operator. -/

set_option autoImplicit false
set_option maxHeartbeats 200000
open Finset Matrix
noncomputable section
namespace Ice

variable {D M : Type} [Fintype D] [Fintype M] [DecidableEq D] [DecidableEq M] {a b : ℕ}

abbrev Peps (D : Type) := Bit → Ten D D

abbrev Pepo (M : Type) := Bit → Bit → Ten M M

def op2 (a b : ℕ) (q : M → ℝ) (m : Pepo M) : Matrix (Fin b → Fin a → Bit) (Fin b → Fin a → Bit) ℝ :=
  of fun s s' => Z2 fun x y k j l i => tw q x k * m (s y x) (s' y x) k j l i

def peps (a b : ℕ) (p : D → ℝ) (A : Peps D) (s : Fin b → Fin a → Bit) : ℝ :=
  Z2 fun x y k j l i => tw p x k * A (s y x) k j l i

def app (m : Pepo M) (A : Peps D) : Peps (M × D) := fun s => pair (m s) A

def act {S : Type} [Fintype S] (g : Matrix S S ℝ) (A : S → Ten D D) : S → Ten D D := fun s k j l i => ∑ u, g s u * A u k j l i

def pow2 (a b : ℕ) : Matrix Bit Bit ℝ →* Matrix (Fin b → Fin a → Bit) (Fin b → Fin a → Bit) ℝ where
  toFun g := of fun s s' => ∏ y, ∏ x, g (s y x) (s' y x)
  map_one' := by
    --> ⊢ (of fun s s' => ∏ y, ∏ x, 1 (s y x) (s' y x)) = 1
    ext s s'
    --> s s' : Fin b → Fin a → Bit  ⊢ of (fun s s' => ∏ y, ∏ x, 1 (s y x) (s' y x)) s s' = 1 s s'
    by_cases h : s = s'
    --> h : s = s'
    · subst h; /-> ⊢ of (fun s s' => ∏ y, ∏ x, 1 (s y x) (s' y x)) s s = 1 s s -/ simp
    --> h : ¬s = s'
    · simpa [prod_eq_zero_iff, one_apply, h] using mt funext₂ h
  map_mul' g h := by ext; /-> i✝ j✝ : Fin b → Fin a → Bit  ⊢ of (fun s s' => ∏ y, ∏ x, (g * h) (s y x) (s' y x)) i✝ j✝ = ((of fun s s' => ∏ y, ∏ x, g (s y x) (s' y x)) * of fun s s' => ∏ y, ∏ x, h (s y x) (s' y x)) i✝ j✝ -/ simp [mul_apply, Fintype.prod_sum, prod_mul_distrib, -Fin.sum_univ_two]

theorem pow2_apply (g s s') : pow2 a b g s s' = ∏ y, ∏ x, g (s y x) (s' y x) := rfl

theorem pow2_transpose (g) : (pow2 a b g)ᵀ = pow2 a b gᵀ := rfl

theorem op2_peps (p : D → ℝ) (q : M → ℝ) (A : Peps D) (m : Pepo M) :
    op2 a b q m *ᵥ peps a b p A = peps a b (tp q p) (app m A) := by
  ext s
  --> s : Fin b → Fin a → Bit  ⊢ (op2 a b q m *ᵥ peps a b p A) s = peps a b (tp q p) (app m A) s
  simp only [op2, peps, app, pair, mulVec, dotProduct, of_apply, Z2_mul, mul_sum, Z2_sum, tw_tp]
  --> ⊢ (∑ i, Z2 fun x y k j l i_1 => tw q x k.1 * m (s y x) (i y x) k.1 j.1 l.1 i_1.1 * (tw p x k.2 * A (i y x) k.2 j.2 l.2 i_1.2)) = ∑ s_1, Z2 fun x y k j l i => tw q x k.1 * tw p x k.2 * (m (s y x) (s_1 y x) k.1 j.1 l.1 i.1 * A (s_1 y x) k.2 j.2 l.2 i.2)
  congr! 8; /-> a✝ : x✝⁶ ∈ univ;  x✝⁵ : Fin a;  x✝⁴ : Fin b;  x✝³ x✝² x✝¹ x✝ : M × D  ⊢ tw q x✝⁵ x✝³.1 * m (s x✝⁴ x✝⁵) (x✝⁶ x✝⁴ x✝⁵) x✝³.1 x✝².1 x✝¹.1 x✝.1 * (tw p x✝⁵ x✝³.2 * A (x✝⁶ x✝⁴ x✝⁵) x✝³.2 x✝².2 x✝¹.2 x✝.2) = tw q x✝⁵ x✝³.1 * tw p x✝⁵ x✝³.2 * (m (s x✝⁴ x✝⁵) (x✝⁶ x✝⁴ x✝⁵) x✝³.1 x✝².1 x✝¹.1 x✝.1 * A (x✝⁶ x✝⁴ x✝⁵) x✝³.2 x✝².2 x✝¹.2 x✝.2) -/ ring

theorem pow2_peps (g) (p : D → ℝ) (A : Peps D) : pow2 a b g *ᵥ peps a b p A = peps a b p (act g A) := by
  ext s
  --> s : Fin b → Fin a → Bit  ⊢ ((pow2 a b) g *ᵥ peps a b p A) s = peps a b p (act g A) s
  simp only [peps, mulVec, dotProduct, act, pow2_apply, Z2_smul, mul_sum, Z2_sum]
  --> ⊢ (∑ i, Z2 fun x y k j l i_1 => g (s y x) (i y x) * (tw p x k * A (i y x) k j l i_1)) = ∑ s_1, Z2 fun x y k j l i => tw p x k * (g (s y x) (s_1 y x) * A (s_1 y x) k j l i)
  congr! 8; /-> a✝ : x✝⁶ ∈ univ;  x✝⁵ : Fin a;  x✝⁴ : Fin b;  x✝³ x✝² x✝¹ x✝ : D  ⊢ g (s x✝⁴ x✝⁵) (x✝⁶ x✝⁴ x✝⁵) * (tw p x✝⁵ x✝³ * A (x✝⁶ x✝⁴ x✝⁵) x✝³ x✝² x✝¹ x✝) = tw p x✝⁵ x✝³ * (g (s x✝⁴ x✝⁵) (x✝⁶ x✝⁴ x✝⁵) * A (x✝⁶ x✝⁴ x✝⁵) x✝³ x✝² x✝¹ x✝) -/ ring

theorem peps_dot (p : D → ℝ) (q : M → ℝ) (A : Peps D) (B : Peps M) :
    peps a b p A ⬝ᵥ peps a b q B = Zt (tp p q) 1 (pair A B) a b := by
  simp only [peps, pair, Zt, dotProduct, Z2_mul, mul_sum, Z2_sum, tw_tp, tw_one]
  --> ⊢ (∑ i, Z2 fun x y k j l i_1 => tw p x k.1 * A (i y x) k.1 j.1 l.1 i_1.1 * (tw q x k.2 * B (i y x) k.2 j.2 l.2 i_1.2)) = ∑ s, Z2 fun x y k j l i => 1 * (tw p x k.1 * tw q x k.2 * (A (s y x) k.1 j.1 l.1 i.1 * B (s y x) k.2 j.2 l.2 i.2))
  congr! 8; /-> x✝⁶ : Fin b → Fin a → Bit;  a✝ : x✝⁶ ∈ univ;  x✝⁵ : Fin a;  x✝⁴ : Fin b;  x✝³ x✝² x✝¹ x✝ : D × M  ⊢ tw p x✝⁵ x✝³.1 * A (x✝⁶ x✝⁴ x✝⁵) x✝³.1 x✝².1 x✝¹.1 x✝.1 * (tw q x✝⁵ x✝³.2 * B (x✝⁶ x✝⁴ x✝⁵) x✝³.2 x✝².2 x✝¹.2 x✝.2) = 1 * (tw p x✝⁵ x✝³.1 * tw q x✝⁵ x✝³.2 * (A (x✝⁶ x✝⁴ x✝⁵) x✝³.1 x✝².1 x✝¹.1 x✝.1 * B (x✝⁶ x✝⁴ x✝⁵) x✝³.2 x✝².2 x✝¹.2 x✝.2)) -/ ring

def sg : Bit → ℝ := ![1, -1]

def rot : Matrix Bit Bit ℝ := !![-1 / 2, -rt; rt, -1 / 2]

def Wt (w : ℝ) : Pepo Bit := site (fun _ => w) Nv Nv Nv

structure SymTen {S : Type} (A : S → Ten D D) : Prop where
  lr : ∀ s k j l i, A s k j l i = A s j k l i
  sw : ∀ s k j l i, A s k j l i = A s l i k j

structure SymPeps (p : D → ℝ) (A : Peps D) : Prop extends SymTen A where
  pp : ∀ k, p k * p k = 1
  par : ∀ s k j l i, p l * p i * A s k j l i = sg s * (p k * p j * A s k j l i)

theorem sg_sq : ∀ s, sg s * sg s = 1 := by simp [sg]

def wt (n : ℕ) : ℕ := if n = 0 then 11 else if n % 2 = 0 then 3 ^ (n / 2 - 1) else 0

theorem Wt_eq (w : ℝ) (s s' k j l i : Bit) : Wt w s s' k j l i = w * 3 / 32 * wt (s.1 + s' + k + j + l + i) := by
  have key : ∀ n < 7, w * (0 ^ n + (1 + (-1) ^ n) * (2 * rt) ^ n / 64) = w * 3 / 32 * wt n := fun n h => by
    --> n : ℕ;  h : n < 7  ⊢ w * (0 ^ n + (1 + (-1) ^ n) * (2 * rt) ^ n / 64) = w * 3 / 32 * ↑(wt n)
    have := rt_sq; /-> this : rt * rt = 3 / 4 -/ interval_cases n <;> norm_num [wt] <;> grind
  rw [← key _ (by omega)]
  --> ⊢ Wt w s s' k j l i = w * (0 ^ (↑s + ↑s' + ↑k + ↑j + ↑l + ↑i) + (1 + (-1) ^ (↑s + ↑s' + ↑k + ↑j + ↑l + ↑i)) * (2 * rt) ^ (↑s + ↑s' + ↑k + ↑j + ↑l + ↑i) / 64)
  have h0 : ∀ s, vv 0 s = 0 ^ s.1 := by simp [vv]
  have h1 : ∀ s, vv 1 s = -(-1) ^ s.1 * (2 * rt) ^ s.1 / 2 := by simp [vv]
  have h2 : ∀ s, vv 2 s = -(2 * rt) ^ s.1 / 2 := by simp [vv, neg_div]
  simp only [Wt, site, Nv, Fin.sum_univ_three, h0, h1, h2, pow_add]
  generalize 2 * rt = x
  --> x : ℝ  ⊢ (long)
  ring

variable {p : D → ℝ} {A : Peps D} {q : M → ℝ} {B : Peps M} {S : Type} [Fintype S]

theorem sym_Wt (w : ℝ) (s) : SymTen (Wt w s) := by constructor <;> (intros; unfold Wt site Nv; sums 0; ring)

theorem SymTen.act {A : S → Ten D D} (h : SymTen A) (g) : SymTen (act g A) :=
  ⟨fun _ k _ _ _ => by simp only [Ice.act, h.lr _ k], fun _ k _ _ _ => by simp only [Ice.act, h.sw _ k]⟩

theorem SymTen.pair {A : S → Ten D D} {B : S → Ten M M} (h : SymTen A) (h' : SymTen B) : Sym4 1 (pair A B) := by
  have lr (k j l i) : Ice.pair A B k j l i = Ice.pair A B j k l i := by simp only [Ice.pair, h.lr _ k.1, h'.lr _ k.2]
  have sw (k j l i) : Ice.pair A B k j l i = Ice.pair A B l i k j := by simp only [Ice.pair, h.sw _ k.1, h'.sw _ k.2]
  exact ⟨⟨by simp, by simp, lr, fun k j l i => by rw [sw, lr, sw], by simp⟩, sw⟩

theorem SymPeps.pair (h : SymPeps p A) (h' : SymPeps q B) : Sym4 (tp p q) (pair A B) := by
  have h1 := h.1.pair h'.1
  --> h1 : Sym4 1 (Ice.pair A B)
  have h2 := tp_sq h.pp h'.pp
  --> h2 : ∀ (u : D × M), tp p q u * tp p q u = 1
  refine ⟨⟨h2, h2, h1.lr, h1.ud, fun k j l i => ?_⟩, h1.sw⟩
  --> k j l i : D × M
  --> ⊢ tp p q l * tp p q i * Ice.pair A B k j l i = tp p q k * tp p q j * Ice.pair A B k j l i
  simp only [Ice.pair, mul_sum, tp]
  --> ⊢ ∑ i_1, p l.1 * q l.2 * (p i.1 * q i.2) * (A i_1 k.1 j.1 l.1 i.1 * B i_1 k.2 j.2 l.2 i.2) = ∑ i_1, p k.1 * q k.2 * (p j.1 * q j.2) * (A i_1 k.1 j.1 l.1 i.1 * B i_1 k.2 j.2 l.2 i.2)
  refine sum_congr rfl fun s _ => ?_
  --> s : Bit;  x✝ : s ∈ univ
  --> ⊢ p l.1 * q l.2 * (p i.1 * q i.2) * (A s k.1 j.1 l.1 i.1 * B s k.2 j.2 l.2 i.2) = p k.1 * q k.2 * (p j.1 * q j.2) * (A s k.1 j.1 l.1 i.1 * B s k.2 j.2 l.2 i.2)
  linear_combination congr($(h.par s k.1 j.1 l.1 i.1) * $(h'.par s k.2 j.2 l.2 i.2)) +
    p k.1 * q k.2 * p j.1 * q j.2 * A s k.1 j.1 l.1 i.1 * B s k.2 j.2 l.2 i.2 * sg_sq s

theorem SymPeps.app (h : SymPeps p A) (w : ℝ) : SymPeps (tp sg p) (app (Wt w) A) := by
  have W : ∀ s t k j l i, sg l * sg i * Wt w s t k j l i = sg s * sg t * (sg k * sg j * Wt w s t k j l i) := by
    simp only [Wt_eq, Fin.forall_fin_two]; norm_num [sg, wt]
  refine ⟨⟨fun s => ((sym_Wt w s).pair h.1).lr, fun s => ((sym_Wt w s).pair h.1).sw⟩, tp_sq sg_sq h.pp, fun s k j l i => ?_⟩
  --> s : Bit;  k j l i : Bit × D
  --> ⊢ tp sg p l * tp sg p i * Ice.app (Wt w) A s k j l i = sg s * (tp sg p k * tp sg p j * Ice.app (Wt w) A s k j l i)
  simp only [Ice.app, Ice.pair, mul_sum, tp]
  --> ⊢ ∑ i_1, sg l.1 * p l.2 * (sg i.1 * p i.2) * (Wt w s i_1 k.1 j.1 l.1 i.1 * A i_1 k.2 j.2 l.2 i.2) = ∑ i_1, sg s * (sg k.1 * p k.2 * (sg j.1 * p j.2) * (Wt w s i_1 k.1 j.1 l.1 i.1 * A i_1 k.2 j.2 l.2 i.2))
  refine sum_congr rfl fun t _ => ?_
  --> t : Bit;  x✝ : t ∈ univ
  --> ⊢ sg l.1 * p l.2 * (sg i.1 * p i.2) * (Wt w s t k.1 j.1 l.1 i.1 * A t k.2 j.2 l.2 i.2) = sg s * (sg k.1 * p k.2 * (sg j.1 * p j.2) * (Wt w s t k.1 j.1 l.1 i.1 * A t k.2 j.2 l.2 i.2))
  linear_combination congr($(W s t k.1 j.1 l.1 i.1) * $(h.par t k.2 j.2 l.2 i.2)) +
    sg s * sg k.1 * p k.2 * sg j.1 * p j.2 * Wt w s t k.1 j.1 l.1 i.1 * A t k.2 j.2 l.2 i.2 * sg_sq t

theorem SymPeps.smul (h : SymPeps p A) (u : ℝ) : SymPeps p (u • A) :=
  ⟨⟨fun s k j l i => congr(u * $(h.lr s k j l i)), fun s k j l i => congr(u * $(h.sw s k j l i))⟩, h.pp, fun s k j l i => by
    --> ⊢ p l * p i * (u • A) s k j l i = sg s * (p k * p j * (u • A) s k j l i)
    simp only [Pi.smul_apply, smul_eq_mul]; /-> ⊢ p l * p i * (u * A s k j l i) = sg s * (p k * p j * (u * A s k j l i)) -/ linear_combination u * h.par s k j l i⟩

def Tw (w : ℝ) (a b : ℕ) := op2 a b 1 (Wt w)

theorem Tw_eq (w : ℝ) : Tw w a b = of (LP (fun _ _ _ => w) (fun _ => Nv) (fun _ => Nv) Nv) := by
  ext; /-> i✝ j✝ : Fin b → Fin a → Bit  ⊢ Tw w a b i✝ j✝ = of (LP (fun x x_1 x_2 => w) (fun x => Nv) (fun x => Nv) Nv) i✝ j✝ -/ simp [Tw, op2, LP, Wt]

theorem Tw_symm (w : ℝ) : (Tw w a b)ᵀ = Tw w a b := by rw [Tw_eq, LP_symm]

def actL (g : Matrix Bit Bit ℝ) (N : Leg ℝ) : Leg ℝ := fun σ s s' => ∑ u, g s u * N σ u s'

theorem pow2_LP (g μ Nx Ny N) : pow2 a b g * of (LP μ Nx Ny N) = of (LP μ Nx Ny (actL g N)) := by
  ext; unfold LP site
  --> i✝ j✝ : Fin b → Fin a → Bit
  --> ⊢ ((pow2 a b) g * of fun s s' => Z2 fun x y k j l i => ∑ σ, μ x y σ * Nx x σ k j * Ny y σ l i * N σ (s y x) (s' y x)) i✝ j✝ = of (fun s s' => Z2 fun x y k j l i => ∑ σ, μ x y σ * Nx x σ k j * Ny y σ l i * actL g N σ (s y x) (s' y x)) i✝ j✝
  simp only [mul_apply, of_apply, pow2_apply, Z2_smul, actL, mul_sum, sum_comm (γ := Fin 3), Z2_sum (S := Bit)]
  --> ⊢ (∑ j, Z2 fun x y k j_1 l i => ∑ i_1, g (i✝ y x) (j y x) * (μ x y i_1 * Nx x i_1 k j_1 * Ny y i_1 l i * N i_1 (j y x) (j✝ y x))) = ∑ s, Z2 fun x y k j l i => ∑ x_1, μ x y x_1 * Nx x x_1 k j * Ny y x_1 l i * (g (i✝ y x) (s y x) * N x_1 (s y x) (j✝ y x))
  congr! 9; /-> a✝¹ : x✝⁷ ∈ univ;  x✝⁶ : Fin a;  x✝⁵ : Fin b;  x✝⁴ x✝³ x✝² x✝¹ : Bit;  x✝ : Fin 3;  a✝ : x✝ ∈ univ  ⊢ g (i✝ x✝⁵ x✝⁶) (x✝⁷ x✝⁵ x✝⁶) * (μ x✝⁶ x✝⁵ x✝ * Nx x✝⁶ x✝ x✝⁴ x✝³ * Ny x✝⁵ x✝ x✝² x✝¹ * N x✝ (x✝⁷ x✝⁵ x✝⁶) (j✝ x✝⁵ x✝⁶)) = μ x✝⁶ x✝⁵ x✝ * Nx x✝⁶ x✝ x✝⁴ x✝³ * Ny x✝⁵ x✝ x✝² x✝¹ * (g (i✝ x✝⁵ x✝⁶) (x✝⁷ x✝⁵ x✝⁶) * N x✝ (x✝⁷ x✝⁵ x✝⁶) (j✝ x✝⁵ x✝⁶)) -/ ring

theorem LP_transpose (μ : Fin a → Fin b → Fin 3 → ℝ) (Nx Ny N) :
    (of (LP μ Nx Ny N))ᵀ = of (LP μ Nx Ny fun σ s s' => N σ s' s) := rfl

theorem pow2_comm (w : ℝ) {g : Matrix Bit Bit ℝ} (hg : gᵀ * g = 1) (e : Fin 3 ≃ Fin 3)
    (he : ∀ σ s, vv (e σ) s = ∑ u, g s u * vv σ u) : Commute (pow2 a b g) (Tw w a b) := by
  have h0 (u v) : ∑ x, g x u * g x v = if u = v then 1 else 0 := congr($hg u v)
  have h1 : (pow2 a b g * (pow2 a b g * Tw w a b)ᵀ) = Tw w a b := by
    rw [Tw_eq, pow2_LP, LP_transpose, pow2_LP, ← LP_gauge h0]
    --> ⊢ of (LP (fun x x_1 x_2 => w) (fun x => conj g (fun a x => g x a) Nv) (fun x => Nv) (actL g fun σ s s' => actL g Nv σ s' s)) = of (LP (fun x x_1 x_2 => w) (fun x => Nv) (fun x => Nv) Nv)
    ext s s'
    --> s s' : Fin b → Fin a → Bit  ⊢ of … s s' = of … s s'
    rw [of_apply, of_apply, LP_swap, ← LP_gauge h0, LP_swap]
    --> ⊢ (LP (fun y x x_1 => w) … (fun x => conj g (fun a x => g x a) Nv) … (fun x y => s x y) fun x y => s' x y) = LP (fun x x_1 x_2 => w) (fun x => Nv) (fun x => Nv) Nv s s'
    unfold LP site
    --> ⊢ (Z2 fun x y k j l i => ∑ σ, (fun y x x_1 => w) x y σ * … x σ k j * … y σ l i * actL g (fun σ s s' => actL g Nv σ s' s) σ ((fun x y => s x y) y x) ((fun x y => s' x y) y x)) = Z2 fun x y k j l i => ∑ σ, (fun x x_1 x_2 => w) x y σ * (fun x => Nv) x σ k j * (fun x => Nv) y σ l i * Nv σ (s y x) (s' y x)
    congr! 7
    --> x✝⁵ : Fin a;  x✝⁴ : Fin b;  x✝³ x✝² x✝¹ x✝ : Bit
    --> ⊢ ∑ σ, (fun y x x_1 => w) x✝⁵ x✝⁴ σ * … x✝⁵ σ x✝³ x✝² * … x✝⁴ σ x✝¹ x✝ * actL g (fun σ s s' => actL g Nv σ s' s) σ ((fun x y => s x y) x✝⁴ x✝⁵) ((fun x y => s' x y) x✝⁴ x✝⁵) = ∑ σ, (fun x x_1 x_2 => w) x✝⁵ x✝⁴ σ * (fun x => Nv) x✝⁵ σ x✝³ x✝² * (fun x => Nv) x✝⁴ σ x✝¹ x✝ * Nv σ (s x✝⁴ x✝⁵) (s' x✝⁴ x✝⁵)
    refine Fintype.sum_equiv e _ _ fun σ => ?_
    --> σ : Fin 3
    --> ⊢ … = (fun x x_1 x_2 => w) x✝⁵ x✝⁴ (e σ) * (fun x => Nv) x✝⁵ (e σ) x✝³ x✝² * (fun x => Nv) x✝⁴ (e σ) x✝¹ x✝ * Nv (e σ) (s x✝⁴ x✝⁵) (s' x✝⁴ x✝⁵)
    congrm _ * ?_ * ?_ * ?_ <;> simp only [conj, actL, Nv, he, Fin.sum_univ_two] <;> ring
  rw [transpose_mul, Tw_symm] at h1
  --> h1 : (pow2 a b) g * (Tw w a b * ((pow2 a b) g)ᵀ) = Tw w a b
  rw [Commute, SemiconjBy]
  --> ⊢ (pow2 a b) g * Tw w a b = Tw w a b * (pow2 a b) g
  conv_rhs => rw [← h1, mul_assoc, mul_assoc, pow2_transpose, ← map_mul, hg, map_one, mul_one]

def Zg (w : ℝ) (g : Matrix Bit Bit ℝ) (a b c : ℕ) : ℝ := (pow2 a b g * Tw w a b ^ c).trace

theorem Zg_eq (w : ℝ) (g) (ha : a ≠ 0) (b c : ℕ) : Zg w g b c a = ZP (fun (_ : Fin a) (_ : Fin b) (_ : Fin c) _ => w)
    (fun x => if x.1 = 0 then actL g Nv else Nv) (fun _ => Nv) fun _ => Nv := by
  obtain ⟨n, rfl⟩ := Nat.exists_eq_add_one_of_ne_zero ha
  --> n : ℕ;  ha : n + 1 ≠ 0  ⊢ Zg w g b c (n + 1) = …
  rw [Zg, pow_succ', ← mul_assoc, Tw_eq, pow2_LP, ← cyc_defect, ← ZP_rot, ZP]
  --> ⊢ (cyc fun t => if ↑t = 0 then LP (fun x x_1 x_2 => w) (fun x => Nv) (fun x => Nv) (actL g Nv) else LP (fun x x_1 x_2 => w) (fun x => Nv) (fun x => Nv) Nv) = cyc fun z => LP (fun x y x_1 => w) (fun x => Nv) (fun x => Nv) (if ↑z = 0 then actL g Nv else Nv)
  congr! 2; /-> x✝ : Fin (n + 1)  ⊢ (if ↑x✝ = 0 then … else …) = LP (fun x y x_1 => w) (fun x => Nv) (fun x => Nv) (if ↑x✝ = 0 then actL g Nv else Nv) -/ split <;> rfl

/-- `ZU` and `Zm` have a twist along their last direction. `n k` is `⟨ψ, Tᵏ ψ⟩`, and `nU k` is `⟨ψ, U Tᵏ ψ⟩`. -/
structure Space (Z ZU Zm n nU nm : ℕ → ℕ → ℕ → ℝ) : Prop where
  swap : ∀ a b c, Z a b c = Z b a c
  rot : ∀ a b c, Z a b c = Z c a b
  zero : ∀ a b, Graded (fun c => (Z a b c + 2 * ZU a b c) / 3) (Zm a b) fun k => (n k a b + 2 * nU k a b) / 3
  flux : ∀ a b, Spec (fun c => (Z a b c - ZU a b c) / 3) fun k => 2 * (n k a b - nU k a b) / 3
  full : ∀ a b, Spec (Z a b) (n · a b)
  twist : ∀ a b, Ev a → Spec (Zm b · a) (nm · a b)
  wall : ∀ a b, Ev a → Spec (ZU b · a) 0
  swapU : ∀ a b c, Ev a → ZU b c a = ZU c b a
  swapm : ∀ a b c, Ev a → Zm b c a = Zm c b a

def mom3 (w : ℝ) (p : D → ℝ) (q : Bit → ℝ) (A : Peps D) (k a b : ℕ) : ℝ :=
  peps a b p A ⬝ᵥ (op2 a b q (Wt w) ^ k) *ᵥ peps a b p A

def momU (w : ℝ) (A : Peps D) (k a b : ℕ) : ℝ := peps a b 1 A ⬝ᵥ (pow2 a b rot * Tw w a b ^ k) *ᵥ peps a b 1 A

theorem pow2_sg : pow2 a b (diagonal sg) = diagonal fun s => ∏ y, ∏ x, sg (s y x) := by
  ext s s'
  --> s s' : Fin b → Fin a → Bit
  --> ⊢ (pow2 a b) (diagonal sg) s s' = diagonal (fun s => ∏ y, ∏ x, sg (s y x)) s s'
  rw [← mul_one (diagonal fun s => ∏ _, _), ← (pow2 a b).map_one, diagonal_mul]
  --> ⊢ (pow2 a b) (diagonal sg) s s' = (∏ x, ∏ x_1, sg (s x x_1)) * (pow2 a b) 1 s s'
  simp only [pow2_apply, ← prod_mul_distrib, diagonal_apply, one_apply, mul_boole]

theorem peps_even (hA : SymPeps p A) : peps a b 1 A ᵥ* pow2 a b (diagonal sg) = peps a b 1 A := by
  ext s
  --> s : Fin b → Fin a → Bit  ⊢ (peps a b 1 A ᵥ* (pow2 a b) (diagonal sg)) s = peps a b 1 A s
  have key {a b} (T : Fin a → Fin b → Ten D D) :
      Z2 (fun x y k j l i => p k * p j * T x y k j l i) = Z2 fun y x l i k j => T x y k j l i := by
    rw [← Z2_swap T]; /-> ⊢ (Z2 fun x y k j l i => p k * p j * T x y k j l i) = Z2 T -/ simp only [Z2, cyc_sign hA.pp]
  rw [pow2_sg, vecMul_diagonal, mul_comm, peps, Z2_smul, ← key, ← key]
  --> ⊢ (Z2 fun x y k j l i => p k * p j * (p l * p i * (sg (s y x) * (tw 1 x k * A (s y x) k j l i)))) = Z2 fun x y k j l i => tw 1 x k * A (s y x) k j l i
  congr! 7 with x y k j l i
  --> x : Fin a;  y : Fin b;  k j l i : D
  --> ⊢ p k * p j * (p l * p i * (sg (s y x) * (tw 1 x k * A (s y x) k j l i))) = tw 1 x k * A (s y x) k j l i
  simp only [tw_one]
  --> ⊢ p k * p j * (p l * p i * (sg (s y x) * (1 * A (s y x) k j l i))) = 1 * A (s y x) k j l i
  linear_combination -p l * p i * hA.par (s y x) k j l i + A (s y x) k j l i * congr($(hA.pp l) * $(hA.pp i))

theorem Zw_eq (w : ℝ) {c : ℕ} (hc : Ev c) : Zw w a b c = (Tw w a b ^ c).trace := by
  rw [Tw_eq]; /-> ⊢ Zw w a b c = (of (LP (fun x x_1 x_2 => w) (fun x => Nv) (fun x => Nv) Nv) ^ c).trace -/ exact cyc_const hc.2 _

theorem rot_orth : rot * rotᵀ = 1 := by
  ext i j; /-> i j : Bit  ⊢ (rot * rotᵀ) i j = 1 i j -/ fin_cases i <;> fin_cases j <;> simp [rot, mul_apply, -cons_mul] <;> linarith [rt_sq]

theorem rot_comm (w : ℝ) : Commute (pow2 a b rot) (Tw w a b) :=
  pow2_comm w (mul_eq_one_comm.1 rot_orth) (finRotate 3) fun σ s => by
    --> ⊢ vv ((finRotate 3) σ) s = ∑ u, rot s u * vv σ u
    fin_cases σ <;> fin_cases s <;> simp [vv, rot] <;> linarith [rt_sq]

theorem space (w : ℝ) (hA : SymPeps p A) :
    Space (Zw w) (Zg w rot) (Zg w (diagonal sg)) (mom3 w 1 1 A) (momU w A) (mom3 w p sg A) := by
  have r3 := rt_sq
  --> r3 : rt * rt = 3 / 4
  have r1 : rot * rot = rotᵀ := by ext i j; /-> i j : Bit  ⊢ (rot * rot) i j = rotᵀ i j -/ fin_cases i <;> fin_cases j <;> simp [rot] <;> linarith
  have g1 : diagonal sg * diagonal sg = 1 := by simp [sg_sq]
  have key (a b) := sectors_S3 (G := pow2 a b (diagonal sg)) (U := pow2 a b rot) (Tw_symm w)
    (by simp [pow2_transpose]) (by rw [← map_mul, g1, map_one])
    (pow2_comm w (by simp [sg_sq]) (Equiv.swap 1 2) (by simp [Fin.forall_fin_succ, vv, sg, Equiv.swap_apply_def]))
    (by rw [← map_mul, r1]; rfl) (by rw [pow2_transpose, ← map_mul, rot_orth, map_one]) (rot_comm w)
    (by rw [pow2_transpose, ← map_mul, ← map_mul]; congr 1; ext i j
        --> a b : ℕ;  i j : Bit  ⊢ (diagonal sg * rot) i j = (rotᵀ * diagonal sg) i j
        fin_cases i <;> fin_cases j <;> simp [rot, sg, -cons_mul]) (peps_even hA)
  refine ⟨fun a b c => ZP_xy .., fun a b c => ZP_rot .., fun a b => ?_, fun a b => ?_, fun a b => ?_,
    fun a b ha => ?_, fun a b ha => ?_, fun a b c ha => ?_, fun a b c ha => ?_⟩
  --> a b : ℕ
  --> ⊢ Graded (fun c => (Zw w a b c + 2 * Zg w rot a b c) / 3) (Zg w (diagonal sg) a b) fun k => (mom3 w 1 1 A k a b + 2 * momU w A k a b) / 3
  · exact (key a b).1.congr (fun c hc => by rw [Zw_eq w hc, Zg]) (fun _ _ => rfl) fun _ => rfl
  --> a b : ℕ
  --> ⊢ Spec (fun c => (Zw w a b c - Zg w rot a b c) / 3) fun k => 2 * (mom3 w 1 1 A k a b - momU w A k a b) / 3
  · exact (key a b).2.congr (fun c hc => by rw [Zw_eq w hc, Zg]) fun _ => rfl
  --> a b : ℕ  ⊢ Spec (Zw w a b) fun x => mom3 w 1 1 A x a b
  · exact (spec_of_symm (Tw_symm w) _).congr (fun c hc => Zw_eq w hc) fun _ => rfl
  --> a b : ℕ;  ha : Ev a  ⊢ Spec (fun x => Zg w (diagonal sg) b x a) fun x => mom3 w p sg A x a b
  · refine (spec_ZP _ _ _ (peps a b p A)).congr (fun c _ => Zg_eq w _ ha.2 b c) fun k => ?_
    --> k : ℕ
    --> ⊢ mom3 w p sg A k a b = peps a b p A ⬝ᵥ of (LP (fun x y x_1 => w) (fun x => if ↑x = 0 then actL (diagonal sg) Nv else Nv) (fun x => Nv) Nv) ^ k *ᵥ peps a b p A
    unfold mom3 op2 LP Wt site
    --> ⊢ peps a b p A ⬝ᵥ (of fun s s' => Z2 fun x y k j l i => tw sg x k * ∑ σ, (fun x => w) σ * Nv σ k j * Nv σ l i * Nv σ (s y x) (s' y x)) ^ k *ᵥ peps a b p A = peps a b p A ⬝ᵥ (of fun s s' => Z2 fun x y k j l i => ∑ σ, (fun x y x_1 => w) x y σ * … x σ k j * (fun x => Nv) y σ l i * Nv σ (s y x) (s' y x)) ^ k *ᵥ peps a b p A
    congr! 13 with s s' x y k j l i
    --> s s' : Fin b → Fin a → Bit;  x : Fin a;  y : Fin b;  k j l i : Bit
    --> ⊢ tw sg x k * ∑ σ, (fun x => w) σ * Nv σ k j * Nv σ l i * Nv σ (s y x) (s' y x) = ∑ σ, (fun x y x_1 => w) x y σ * (fun x => if ↑x = 0 then actL (diagonal sg) Nv else Nv) x σ k j * (fun x => Nv) y σ l i * Nv σ (s y x) (s' y x)
    rw [mul_sum]; sums 0
    --> x✝¹ : Fin 3;  x✝ : x✝¹ ∈ univ
    --> ⊢ tw sg x k * ((fun x => w) x✝¹ * Nv x✝¹ k j * Nv x✝¹ l i * Nv x✝¹ (s y x) (s' y x)) = (fun x y x_1 => w) x y x✝¹ * … x x✝¹ k j * (fun x => Nv) y x✝¹ l i * Nv x✝¹ (s y x) (s' y x)
    by_cases h : x.1 = 0 <;> simp [tw, h, actL, diagonal_apply]; /-> h : ↑x = 0  ⊢ sg k * (w * Nv x✝¹ k j * Nv x✝¹ l i * Nv x✝¹ (s y x) (s' y x)) = w * (sg k * Nv x✝¹ k j) * Nv x✝¹ l i * Nv x✝¹ (s y x) (s' y x) -/ ring
  --> a b : ℕ;  ha : Ev a  ⊢ Spec (fun x => Zg w rot b x a) 0
  · exact (spec_ZP _ _ _ 0).zero.congr (fun c _ => Zg_eq w _ ha.2 b c) fun k => rfl
  --> a b c : ℕ;  ha : Ev a  ⊢ Zg w rot b c a = Zg w rot c b a
  all_goals rw [Zg_eq w _ ha.2, Zg_eq w _ ha.2, ZP_yz]

section
variable (w : ℝ) (p : D → ℝ) (q : Bit → ℝ) (A : Peps D)

theorem dot_sq (x y) : x ⬝ᵥ (op2 a b q (Wt w) ^ 2) *ᵥ y = op2 a b q (Wt w) *ᵥ x ⬝ᵥ op2 a b q (Wt w) *ᵥ y := by
  rw [sq, ← mulVec_mulVec, dotProduct_mulVec, ← mulVec_transpose]
  --> ⊢ (op2 a b q (Wt w))ᵀ *ᵥ x ⬝ᵥ op2 a b q (Wt w) *ᵥ y = op2 a b q (Wt w) *ᵥ x ⬝ᵥ op2 a b q (Wt w) *ᵥ y
  congr 2; ext s t; /-> s t : Fin b → Fin a → Bit  ⊢ (op2 a b q (Wt w))ᵀ s t = op2 a b q (Wt w) s t -/ simp only [op2, transpose_apply, of_apply, Wt_eq, add_comm (s _ _).1]

theorem mom3_0 : mom3 w p q A 0 = Zt (tp p p) 1 (pair A A) := by
  ext; /-> x✝¹ x✝ : ℕ  ⊢ mom3 w p q A 0 x✝¹ x✝ = Zt (tp p p) 1 (pair A A) x✝¹ x✝ -/ rw [← peps_dot, mom3, pow_zero, one_mulVec]

theorem mom3_1 : mom3 w p q A 1 = Zt (tp p (tp q p)) 1 (pair A (app (Wt w) A)) := by
  ext; /-> x✝¹ x✝ : ℕ  ⊢ mom3 w p q A 1 x✝¹ x✝ = Zt (tp p (tp q p)) 1 (pair A (app (Wt w) A)) x✝¹ x✝ -/ rw [← peps_dot, mom3, pow_one, op2_peps]

theorem mom3_2 : mom3 w p q A 2 = Zt (tp (tp q p) (tp q p)) 1 (pair (app (Wt w) A) (app (Wt w) A)) := by
  ext; /-> x✝¹ x✝ : ℕ  ⊢ mom3 w p q A 2 x✝¹ x✝ = Zt (tp (tp q p) (tp q p)) 1 (pair (app (Wt w) A) (app (Wt w) A)) x✝¹ x✝ -/ rw [← peps_dot, mom3, dot_sq, op2_peps]

theorem momU_0 : momU w A 0 = Zt 1 1 (pair A (act rot A)) := by
  ext; /-> x✝¹ x✝ : ℕ  ⊢ momU w A 0 x✝¹ x✝ = Zt 1 1 (pair A (act rot A)) x✝¹ x✝ -/ rw [momU, pow_zero, mul_one, pow2_peps, peps_dot, tp_one]

theorem momU_1 : momU w A 1 = Zt 1 1 (pair A (act rot (app (Wt w) A))) := by
  ext; /-> x✝¹ x✝ : ℕ  ⊢ momU w A 1 x✝¹ x✝ = Zt 1 1 (pair A (act rot (app (Wt w) A))) x✝¹ x✝ -/ rw [momU, pow_one, Tw, ← mulVec_mulVec, op2_peps, pow2_peps, peps_dot, tp_one, tp_one]

theorem momU_2 : momU w A 2 = Zt 1 1 (pair (app (Wt w) A) (act rot (app (Wt w) A))) := by
  ext
  --> x✝¹ x✝ : ℕ  ⊢ momU w A 2 x✝¹ x✝ = Zt 1 1 (pair (app (Wt w) A) (act rot (app (Wt w) A))) x✝¹ x✝
  rw [momU, ((rot_comm w).pow_right 2).eq, ← mulVec_mulVec, Tw, dot_sq, mulVec_mulVec, ← Tw, ← (rot_comm w).eq,
    ← mulVec_mulVec, Tw, op2_peps, pow2_peps, peps_dot, tp_one, tp_one]

theorem Zg_two (g) : Zg w g a b 2 = Zt 1 1 (pair (fun s : Bit × Bit => Wt w s.1 s.2) fun s => act g (Wt w s.1) s.2) a b := by
  have e (s t) : Tw w a b s t = Tw w a b t s := congr($(Tw_symm w) t s)
  rw [Zg, sq, ← mul_assoc, trace_mul_comm]
  --> ⊢ (Tw w a b * ((pow2 a b) g * Tw w a b)).trace = …
  trans ∑ s, ∑ t, Tw w a b s t * ∑ u, pow2 a b g t u * Tw w a b s u
  --> ⊢ (Tw w a b * ((pow2 a b) g * Tw w a b)).trace = ∑ s, ∑ t, Tw w a b s t * ∑ u, (pow2 a b) g t u * Tw w a b s u
  · exact sum_congr rfl fun s _ => by simp only [diag_apply, mul_apply, e _ s]
  --> ⊢ ∑ s, ∑ t, Tw w a b s t * ∑ u, (pow2 a b) g t u * Tw w a b s u = …
  simp only [Tw, op2, of_apply, pow2_apply, Z2_smul, Z2_mul, mul_sum, Zt, pair, act, Fintype.sum_prod_type, Z2_sum, tw_one, one_mul]

theorem Zw_two : Zw w a b 2 = Zg w 1 a b 2 := by rw [Zw_eq w (by decide), Zg, map_one, one_mul]

end

end Ice

end
end

section -- T.Rules


/-! The steps that tools/chain.py strings together. The last hypothesis of each is arithmetic. -/

set_option autoImplicit false
set_option maxHeartbeats 200000
open Finset Matrix
noncomputable section
namespace Ice

theorem major {x y P Q r : ℝ} (hr : 1 ≤ r) (hx : 0 ≤ x) (hy : 0 ≤ y) (hQ : 0 ≤ Q) (h1 : x ≤ P) (h2 : y ≤ P)
    (h : x + y ≤ P + Q) : x ^ r + y ^ r ≤ P ^ r + Q ^ r := …  -- left out, as it's proved elsewhere

def Near (m : ℕ → ℝ) (η : ℝ) : Prop := |m 0 - 1| ≤ η ∧ |m 1 - 1| ≤ η

namespace Spec
variable {z z' m m' : ℕ → ℝ} {c c' d : ℕ} {t l u x y u0 l1 u1 l2 u2 : ℝ}

theorem rLen (h : Spec z m) (hx : z c ≤ x) (t : ℝ) (H : Ev c ∧ Ev c' ∧ c ≤ c' ∧ 0 ≤ t ∧ x ≤ t ^ c ∧ t ^ c' ≤ y) :
    z c' ≤ y := by
  obtain ⟨h1, h2, h3, h4, h5, h6⟩ := H
  --> h1 : Ev c;  h2 : Ev c';  h3 : c ≤ c';  h4 : 0 ≤ t;  h5 : x ≤ t ^ c;  h6 : t ^ c' ≤ y
  exact (h.len h1 h2 h3 h4 (hx.trans h5)).trans h6

theorem rRad (h : Spec z m) (hx : z c ≤ x) (H : Ev c ∧ 0 ≤ u ∧ x ≤ u ^ c) : rad z ≤ u :=
  h.rad_le H.1 H.2.1 (hx.trans H.2.2)

theorem rGap (h : Spec z m) (hl : l ≤ rad z) (hx : z c ≤ x) (H : Ev c ∧ 0 ≤ t ∧ 0 ≤ l ∧ x ≤ l ^ c + t ^ c) :
    Gap z c t :=
  ⟨H.1, H.2.1, by linarith [pow_le_pow_left₀ H.2.2.1 hl c, H.2.2.2]⟩

theorem rUp (h : Spec z m) (g : Gap z c t) (hu : rad z ≤ u) (H : Ev c' ∧ c ≤ c' ∧ u ^ c' + t ^ c' ≤ y) :
    z c' ≤ y := by
  linarith [h.gap_mono g H.1 H.2.1, pow_le_pow_left₀ h.rad_nonneg hu c', H.2.2]

theorem rOp (h : Spec z m) (g : Gap z c t) (o : OpGap z x) (H : Ev d ∧ c ≤ d ∧ 0 ≤ y ∧ t ^ c * x ^ (d - c) ≤ y ^ d) : Gap z d y :=
  ⟨H.1, H.2.2.1, by linarith [h.gap_op g o H.1 H.2.1, H.2.2.2]⟩

theorem rLo (h : Spec z m) (hl : l ≤ rad z) (H : Ev c ∧ 0 ≤ l ∧ y ≤ l ^ c) : y ≤ z c :=
  H.2.2.trans (h.pow_le H.1 H.2.1 hl)

theorem rMom (h : Spec z m) (hu : rad z ≤ u) (h0 : m 0 ≤ x) (H : u ^ d * x ≤ y) : m d ≤ y := by
  have := h.rad_nonneg; have := h.mom_nonneg; have := h.rad_nonneg.trans hu
  --> this✝¹ : 0 ≤ rad z;  this✝ : 0 ≤ m 0;  this : 0 ≤ u
  grw [h.mom_le, hu, h0, H]

theorem rRay (h : Spec z m) (h0 : m 0 ≤ u0) (h1 : l1 ≤ m 1) (H : 0 < u0 ∧ l * u0 ≤ l1) : l ≤ rad z :=
  le_of_mul_le_mul_right (H.2.trans (h1.trans (h.rMom le_rfl h0 (by simp)))) H.1

theorem rTemple (h : Spec z m) (g : OpGap z t) (h0 : m 0 ≤ u0) (h1 : l1 ≤ m 1) (h2 : m 2 ≤ u2)
    (H : t * u0 < l1 ∧ u2 - t * l1 ≤ u * (l1 - t * u0)) : rad z ≤ u := by
  have := h.rad_nonneg; have := g.1; have k := h.temple g
  --> this✝ : 0 ≤ rad z;  this : 0 ≤ t;  k : rad z * (m 1 - t * m 0) ≤ m 2 - t * m 1
  grw [h0, ← h1, h2, H.2] at k
  --> k : rad z * (l1 - t * u0) ≤ u * (l1 - t * u0)
  exact le_of_mul_le_mul_right k (sub_pos.2 H.1)

theorem rTempleLo (h : Spec z m) (g : OpGap z t) (h0 : m 0 ≤ u0) (h1 : l1 ≤ m 1) (h1' : m 1 ≤ u1) (h2 : l2 ≤ m 2)
    (H : t * u0 < l1 ∧ 0 < u1 + t * u0 ∧ l * (u1 + t * u0) ≤ l2 + t * l1) : l ≤ rad z := by
  have := h.rad_nonneg; have := g.1
  --> this✝ : 0 ≤ rad z;  this : 0 ≤ t
  refine le_of_mul_le_mul_right (H.2.2.trans ?_) H.2.1
  --> ⊢ l2 + t * l1 ≤ rad z * (u1 + t * u0)
  grw [h1, h2, h.temple_lo g (by grw [h0, ← h1]; exact H.1), h1', h0]

theorem temple_near {η δ : ℝ} (h : Spec z m) (g : OpGap z t) (n : Near m η) (hr : |rad z - 1| ≤ δ) :
    (1 - t) * (rad z - 1) ≤ m 2 - (1 + t) * m 1 + t * m 0 + (1 + t) * δ * η := by
  have key {x} (h : |x| ≤ η) := abs_le.1 ((abs_mul ..).trans_le
    (mul_le_mul hr h (abs_nonneg _) ((abs_nonneg _).trans hr)))
  --> key : ∀ {x : ℝ}, |x| ≤ η → -(δ * η) ≤ (rad z - 1) * x ∧ (rad z - 1) * x ≤ δ * η
  have := g.1
  --> this : 0 ≤ t
  linear_combination h.temple g + (key n.2).1 + t * (key n.1).2

theorem rTemple2 {η t' : ℝ} (h : Spec z m) (h' : Spec z' m') (g : Gap z c t) (g' : Gap z' c' t') (n : Near m η)
    (n' : Near m' η) (hl : l ≤ rad z') (hr : rad z' ≤ rad z) (hu : rad z ≤ u) (h0 : m 0 + m' 0 ≤ u0)
    (h1 : l1 ≤ m 1 + m' 1) (h2 : m 2 + m' 2 ≤ u2) (s δ Q : ℝ)
    (H : Ev d ∧ c ≤ d ∧ c' ≤ d ∧ t ≤ s ∧ t' ≤ s ∧ s < 1 ∧ 1 - δ ≤ l ∧ u ≤ 1 + δ ∧ 0 ≤ Q ∧
      u2 - (1 + s) * l1 + s * u0 + 2 * (1 + s) * δ * η ≤ (1 - s) * (u + Q - 2) ∧ u ^ d + Q ^ d + t ^ d + t' ^ d ≤ y) :
    z d + z' d ≤ y := by
  obtain ⟨hd, hc, hc', ht, ht', hs, d1, d2, hQ, H1, H2⟩ := H
  --> hd : Ev d;  hc : c ≤ d;  hc' : c' ≤ d;  ht : t ≤ s;  ht' : t' ≤ s;  hs : s < 1;  d1 : 1 - δ ≤ l
  --> d2 : u ≤ 1 + δ;  hQ : 0 ≤ Q
  --> H1 : u2 - (1 + s) * l1 + s * u0 + 2 * (1 + s) * δ * η ≤ (1 - s) * (u + Q - 2)
  --> H2 : u ^ d + Q ^ d + t ^ d + t' ^ d ≤ y
  have k1 := h.temple_near (δ := δ) (g.op.mono ht) n (abs_le.2 ⟨by linarith, by linarith⟩)
  --> k1 : (1 - s) * (rad z - 1) ≤ m 2 - (1 + s) * m 1 + s * m 0 + (1 + s) * δ * η
  have k2 := h'.temple_near (δ := δ) (g'.op.mono ht') n' (abs_le.2 ⟨by linarith, by linarith⟩)
  --> k2 : (1 - s) * (rad z' - 1) ≤ m' 2 - (1 + s) * m' 1 + s * m' 0 + (1 + s) * δ * η
  have s0 := g.2.1.trans ht
  --> s0 : 0 ≤ s
  have := major (r := d) (Nat.one_le_cast.2 (by omega)) h.rad_nonneg h'.rad_nonneg hQ hu (hr.trans hu)
    (le_of_mul_le_mul_left (by linear_combination k1 + k2 + H1 + h2 + (1 + s) * h1 + s * h0) (sub_pos.2 hs))
  --> this : rad z ^ ↑d + rad z' ^ ↑d ≤ u ^ ↑d + Q ^ ↑d
  simp only [Real.rpow_natCast] at this
  --> this : rad z ^ d + rad z' ^ d ≤ u ^ d + Q ^ d
  linarith [h.gap_mono g hd hc, h'.gap_mono g' hd hc']

theorem smul (h : Spec z m) (hx : 0 ≤ x) : Spec z fun k => x * m k := by
  obtain ⟨ι, s, μ, w, r, v, hv, hw, hμ, hz, hm⟩ := h
  --> ι : Type;  s : Finset ι;  μ w : ι → ℝ;  r v : ℝ;  hv : 0 ≤ v;  hw : ∀ (i : ι), 0 ≤ w i
  --> hμ : ∀ (i : ι), |μ i| ≤ |r|;  hz : ∀ (c : ℕ), Ev c → z c = r ^ c + ∑ i ∈ s, μ i ^ c
  --> hm : ∀ (k : ℕ), m k = v * r ^ k + ∑ i ∈ s, w i * μ i ^ k
  exact ⟨ι, s, μ, fun i => x * w i, r, x * v, by positivity, fun i => mul_nonneg hx (hw i), hμ, hz,
    by simp [hm, mul_add, mul_sum, mul_assoc]⟩

end Spec

theorem lower_of_large {Z n : ℕ → ℕ → ℝ} (h : ∀ a, Spec (Z a) (n · a)) (h' : ∀ c, Spec (Z · c) 0) {l u : ℝ} (L : ℕ)
    (hl : 0 ≤ l) (hu : 0 < u) (h0 : ∀ a, Ev a → L ≤ a → n 0 a ≤ u ^ a) (h1 : ∀ a, Ev a → (l * u) ^ a ≤ n 1 a)
    {a c : ℕ} (ha : Ev a) (hc : Ev c) : (l ^ a) ^ c ≤ Z a c := by
  rw [pow_right_comm]
  --> ⊢ (l ^ c) ^ a ≤ Z a c
  refine (h' c).pow_le ha (by positivity) ((h' c).le_rad 1 L fun a ha hL => ?_)
  --> ha✝ : Ev a✝;  hL : L ≤ a  ⊢ (l ^ c) ^ a ≤ 1 * Z a c
  rw [one_mul, pow_right_comm]
  --> ⊢ (l ^ a) ^ c ≤ Z a c
  exact (h a).pow_le hc (by positivity) ((h a).rRay (h0 a ha hL) (h1 a ha) ⟨by positivity, by rw [mul_pow]⟩)

/-- The free energy is at least `log l`. -/
def Low2 (Z : ℕ → ℕ → ℝ) (l : ℝ) : Prop := 0 < l ∧ ∀ a c, Ev a → Ev c → (l ^ a) ^ c ≤ Z a c

def Low3 (Z : ℕ → ℕ → ℕ → ℝ) (l : ℝ) : Prop := 0 < l ∧ ∀ a b c, Ev a → Ev b → Ev c → ((l ^ a) ^ b) ^ c ≤ Z a b c

theorem Low2.rad {Z m l y a} (h : Low2 Z l) (hs : Spec (Z a) m) (H : Ev a ∧ y ≤ l ^ a) : y ≤ rad (Z a) :=
  H.2.trans (hs.le_rad 1 0 fun c hc _ => by simpa using h.2 a c H.1 hc)

theorem Low3.low2 {Z l y a} (h : Low3 Z l) (H : Ev a ∧ 0 < y ∧ y ≤ l ^ a) : Low2 (Z a) y :=
  ⟨H.2.1, fun b c hb hc => by have := H.2.1; /-> this : 0 < y  ⊢ (y ^ b) ^ c ≤ Z a b c -/ grw [H.2.2, h.2 a b c H.1 hb hc]⟩

structure Net2 where
  (Z Zm n nm y : ℕ → ℕ → ℝ)
  cp : ℕ → ℝ
  plane : Plane Z Zm n nm
  line0 : Graded (n 0) (nm 0) (y 0)
  line1 : Graded (n 1) (nm 1) (y 1)
  line2 : Graded (n 2) (nm 2) (y 2)
  cyl : Spec (Z 4) cp

namespace Net2
variable (N : Net2)

theorem col (c : ℕ) : Spec (N.Z · c) 0 := (N.plane.graded c).full.zero.congr (fun _ _ => N.plane.swap ..) fun _ => rfl

theorem rad0 : rad (N.n 0) ≤ rad (ev (N.n 0) (N.nm 0)) := N.line0.rad_le fun a _ => (N.plane.twist a).mom_nonneg

theorem rad2 : rad (N.n 2) ≤ rad (ev (N.n 2) (N.nm 2)) := N.line2.rad_le fun a _ => (N.plane.twist a).shift.mom_nonneg

theorem radZ (a : ℕ) (ha : Ev a) : rad (N.Z a) ≤ rad (ev (N.Z a) (N.Zm a)) :=
  (N.plane.graded a).rad_le fun c _ => (N.plane.twist c).nonneg ha

theorem rad_twist {a : ℕ} (ha : Ev a) : rad (N.Zm · a) ≤ rad (N.Z a) :=
  (N.plane.twist a).rad_mono (N.plane.graded a).full 1 fun c _ => by
    --> ⊢ N.Zm c a ≤ 1 * N.Z a c
    linarith [N.plane.swap a c, (N.plane.graded c).le ha]

theorem rEven {d : ℕ} {u x y : ℝ} (hu : rad (N.Z 4) ≤ u) (hx : ev (N.n 0) (N.nm 0) 4 ≤ x) (H : u ^ d * x ≤ y) :
    ev (N.n d) (N.nm d) 4 ≤ y := by
  have S := (N.plane.graded 4).full
  --> S : Spec (N.Z 4) fun x => N.n x 4
  have := S.rad_nonneg.trans hu
  --> this : 0 ≤ u
  unfold ev at *
  --> hx : (N.n 0 4 + N.nm 0 4) / 2 ≤ x  ⊢ (N.n d 4 + N.nm d 4) / 2 ≤ y
  linear_combination H + u ^ d * hx + (S.rMom (d := d) hu le_rfl le_rfl +
    (N.plane.twist 4).rMom (d := d) ((N.rad_twist (by decide)).trans hu) le_rfl le_rfl) / 2

variable {N} in
theorem low {l u l1 : ℝ} (h0 : rad (N.n 0) ≤ u) (h1 : l1 ≤ rad (N.n 1)) (H : 0 < l ∧ l * u < l1) : Low2 N.Z l := by
  obtain ⟨hl, H⟩ := H
  --> hl : 0 < l;  H : l * u < l1
  have r0 := N.line0.full.rad_nonneg
  --> r0 : 0 ≤ rad (N.n 0)
  have hu : rad (N.n 0) < l1 / l := h0.trans_lt ((lt_div_iff₀' hl).2 H)
  obtain ⟨L, hL, -, h⟩ : ∃ L, Ev L ∧ 0 ≤ L ∧ 1 * N.n 0 L < (l1 / l) ^ L := by
    by_contra! h
    --> h : ∀ (L : ℕ), Ev L → 0 ≤ L → (l1 / l) ^ L ≤ 1 * N.n 0 L  ⊢ False
    exact hu.not_ge (N.line0.full.le_rad 1 0 h)
  refine ⟨hl, fun a c => lower_of_large (fun a => (N.plane.graded a).full) N.col L hl.le (r0.trans_lt hu)
    (fun a ha hLa => N.line0.full.len hL ha hLa (by linarith) (by linarith)) fun a ha => ?_⟩
  --> c a : ℕ;  ha : Ev a  ⊢ (l * (l1 / l)) ^ a ≤ N.n 1 a
  rw [mul_div_cancel₀ _ hl.ne']
  --> ⊢ l1 ^ a ≤ N.n 1 a
  exact N.line1.full.pow_le ha (by nlinarith) h1

end Net2

/-- A symmetric function that has power sums in each variable. -/
def Sheet (Z : ℕ → ℕ → ℝ) : Prop := (∀ a b, Z a b = Z b a) ∧ ∀ a, Spec (Z a) 0

theorem Net2.sheet (N : Net2) : Sheet N.Z := ⟨N.plane.swap, fun a => (N.plane.graded a).full.zero⟩

theorem Sym4.sheet {K : Type} [Fintype K] [DecidableEq K] {p : K → ℝ} {a : Ten K K} (h : Sym4 p a) :
    Sheet (Zt 1 1 a) :=
  have P := plane h (r := (1 : Unit → ℝ)) (E := 0) ⟨by simp, h.pp, by simp, by simp⟩
  ⟨P.swap, fun a => (P.graded a).full.zero⟩

theorem Sheet.rLen {Z a b a' b' x y} (h : Sheet Z) (hx : Z a b ≤ x) (s t : ℝ)
    (H : (Ev b ∧ Ev b' ∧ b ≤ b' ∧ 0 ≤ s ∧ x ≤ s ^ b ∧ s ^ b' ≤ t ^ a) ∧ Ev a ∧ Ev a' ∧ a ≤ a' ∧ 0 ≤ t ∧ t ^ a' ≤ y) :
    Z a' b' ≤ y := by
  obtain ⟨h1, h2, h3, h4, h5, h6⟩ := H
  --> h1 : Ev b ∧ Ev b' ∧ b ≤ b' ∧ 0 ≤ s ∧ x ≤ s ^ b ∧ s ^ b' ≤ t ^ a;  h2 : Ev a;  h3 : Ev a';  h4 : a ≤ a'
  --> h5 : 0 ≤ t;  h6 : t ^ a' ≤ y
  exact (h.1 ..).trans_le ((h.2 b').rLen ((h.1 ..).trans_le ((h.2 a).rLen hx s h1)) t ⟨h2, h3, h4, h5, le_rfl, h6⟩)

def zf (z zU : ℕ → ℝ) (c : ℕ) : ℝ := (z c + 2 * zU c) / 3

namespace Space
variable {Z ZU Zm n nU nm : ℕ → ℕ → ℕ → ℝ} (S : Space Z ZU Zm n nU nm) {a b c : ℕ} {x u l y : ℝ}
include S

theorem sheet (c : ℕ) : Sheet (Z · · c) :=
  ⟨fun _ _ => S.swap .., fun a => (S.full c a).zero.congr (fun _ _ => S.rot ..) fun _ => rfl⟩

theorem sheetU (hc : Ev c) : Sheet (ZU · · c) := ⟨fun _ _ => S.swapU _ _ _ hc, fun a => S.wall c a hc⟩

theorem graded (a b : ℕ) : Graded (zf (Z a b) (ZU a b)) (Zm a b) fun k => n k a b + 2 * nU k a b :=
  ⟨((S.zero a b).full.smul zero_le_three).congr (fun _ _ => rfl) fun _ => by ring,
    ((S.zero a b).even.smul zero_le_three).congr (fun _ _ => rfl) fun _ => by ring, (S.zero a b).odd⟩

theorem le_zf (hb : Ev b) (hc : Ev c) : Z a b c ≤ 3 * zf (Z a b) (ZU a b) c := by
  have := (S.wall c a hc).nonneg hb; unfold zf; /-> this : 0 ≤ ZU a b c  ⊢ Z a b c ≤ 3 * ((Z a b c + 2 * ZU a b c) / 3) -/ linarith

theorem turn (hx : zf (Z a b) (ZU a b) c ≤ x) (H : Ev b ∧ Ev c ∧ 3 * x ≤ y) : Z b c a ≤ y := by
  linarith [S.rot b c a, S.le_zf (a := a) H.1 H.2.1, H.2.2]

theorem rZero (hx : Z a b c ≤ x) (hu : ZU a b c ≤ u) (H : (x + 2 * u) / 3 ≤ y) : zf (Z a b) (ZU a b) c ≤ y := by
  unfold zf; /-> ⊢ (Z a b c + 2 * ZU a b c) / 3 ≤ y -/ linarith

theorem rWall {u0 l1 : ℝ} (hx : zf (Z a b) (ZU a b) c ≤ x) (h0 : n 0 a b ≤ u0) (h0' : 0 ≤ nU 0 a b) (h1 : l1 ≤ n 1 a b)
    (h1' : nU 1 a b ≤ u) (l : ℝ) (H : Ev c ∧ 0 ≤ l ∧ 0 < u0 ∧ l * u0 ≤ l1 - u ∧ x - l ^ c ≤ y) : ZU a b c ≤ y := by
  obtain ⟨hc, hl, hu, H1, H2⟩ := H
  --> hc : Ev c;  hl : 0 ≤ l;  hu : 0 < u0;  H1 : l * u0 ≤ l1 - u;  H2 : x - l ^ c ≤ y
  have := (S.flux a b).pow_le hc hl ((S.flux a b).rRay (u0 := 2 * u0 / 3) (by linarith) le_rfl
    ⟨by positivity, by linarith⟩)
  --> this : l ^ c ≤ (Z a b c - ZU a b c) / 3
  unfold zf at hx; /-> hx : (Z a b c + 2 * ZU a b c) / 3 ≤ x -/ linarith

theorem rad_twist (ha : Ev a) (hb : Ev b) : rad (Zm b · a) ≤ rad (zf (Z a b) (ZU a b)) :=
  (S.twist a b ha).rad_mono (S.graded a b).full 3 fun c hc => by
    --> ⊢ Zm b c a ≤ 3 * zf (Z a b) (ZU a b) c
    linarith [S.rot b c a, S.le_zf (a := a) hb hc, (S.zero b c).le ha, (S.flux b c).nonneg ha]

theorem rEven (hx : zf (Z a b) (ZU a b) c + Zm b c a ≤ x) (hu : ZU b c a ≤ u) (H : Ev b ∧ Ev c ∧ x / 2 + u / 3 ≤ y) :
    ev (zf (Z b c) (ZU b c)) (Zm b c) a ≤ y := by
  rw [ev, zf]
  --> ⊢ ((Z b c a + 2 * ZU b c a) / 3 + Zm b c a) / 2 ≤ y
  linarith [S.rot b c a, S.le_zf (a := a) H.1 H.2.1, H.2.2]

theorem rad_zf (hb : Ev b) : rad (Z a b) ≤ rad (zf (Z a b) (ZU a b)) :=
  (S.full a b).rad_mono (S.graded a b).full 3 fun _ => S.le_zf hb

theorem rad_ev (hb : Ev b) : rad (Z a b) ≤ rad (ev (zf (Z a b) (ZU a b)) (Zm a b)) :=
  (S.rad_zf hb).trans ((S.graded a b).rad_le fun c hc => (S.twist c a hc).nonneg hb)

theorem low {l1 : ℝ} (h : Sheet (n 0)) (hx : n 0 a a ≤ x) (h1 : Low2 (n 1) l1) (u v : ℝ)
    (H : Ev a ∧ 0 < l ∧ 0 < u ∧ 0 ≤ v ∧ v ≤ u ^ a ∧ x ≤ v ^ a ∧ l * u ≤ l1) : Low3 Z l := by
  obtain ⟨ha, hl, hu, hv, H1, H2, H3⟩ := H
  --> ha : Ev a;  hl : 0 < l;  hu : 0 < u;  hv : 0 ≤ v;  H1 : v ≤ u ^ a;  H2 : x ≤ v ^ a;  H3 : l * u ≤ l1
  refine ⟨hl, fun d b c hd hb hc => ?_⟩
  --> d b c : ℕ;  hd : Ev d;  hb : Ev b;  hc : Ev c  ⊢ ((l ^ d) ^ b) ^ c ≤ Z d b c
  rw [pow_right_comm]
  --> ⊢ ((l ^ d) ^ c) ^ b ≤ Z d b c
  refine ((S.sheet c).2 d).pow_le hb (by positivity) (((S.sheet c).2 d).le_rad 1 a fun b hb hab => ?_)
  --> hb✝ : Ev b✝;  hab : a ≤ b  ⊢ ((l ^ d) ^ c) ^ b ≤ 1 * (fun x1 x2 => Z x1 x2 c) d b
  refine le_trans (le_of_eq (by ring)) <| le_trans (lower_of_large (Z := fun d => Z d b) (n := (n · · b)) (l := l ^ b)
    (u := u ^ b) (fun d => S.full d b) (fun c => ((S.sheet c).2 b).congr (fun _ _ => S.swap ..) fun _ => rfl) a
    (by positivity) (by positivity) (fun d hd had => ?_) (fun d hd => ?_) hd hc) (by simp)
  --> hd✝ : Ev d✝;  had : a ≤ d  ⊢ n 0 d b ≤ (u ^ b) ^ d
  · exact h.rLen hx (u ^ a) (u ^ b)
      ⟨⟨ha, hb, hab, by positivity, by grw [H2, H1], (pow_right_comm ..).le⟩, ha, hd, had, by positivity, le_rfl⟩
  --> hd✝ : Ev d✝  ⊢ (l ^ b * u ^ b) ^ d ≤ n 1 d b
  · grw [← mul_pow, H3, pow_right_comm, h1.2 d b hd hb]

end Space

theorem upper_of {b : ℕ} {s x U : ℝ} (h : rad (Zw (8 / 3 / s) b b) ≤ x) (u v : ℝ)
    (H : Ev b ∧ 0 < s ∧ 1 ≤ s * u ∧ 0 ≤ v ∧ v ≤ u ^ b ∧ x ≤ v ^ b ∧ 0 ≤ U ∧
      s * u ≤ ∑ i ∈ range 40, U ^ i / i.factorial) : Upper U := by
  obtain ⟨hb, hs, hu, hv, h1, h2, h3, h4⟩ := H
  --> hb : Ev b;  hs : 0 < s;  hu : 1 ≤ s * u;  hv : 0 ≤ v;  h1 : v ≤ u ^ b;  h2 : x ≤ v ^ b;  h3 : 0 ≤ U
  --> h4 : s * u ≤ ∑ i ∈ range 40, U ^ i / ↑i.factorial
  exact (value_le hb hs hu (by grw [h, h2, h1])).trans
    ((Real.log_le_iff_le_exp (by linarith)).2 (h4.trans (Real.sum_le_exp_of_nonneg h3 _)))

theorem lower_of {s l L : ℝ} (h : Low3 (Zw (8 / 3 / s)) l) (v : ℝ)
    (H : 0 < s ∧ 0 ≤ L / 2 ∧ L / 2 ≤ 1 ∧ v * v ≤ s * l ∧
      ∑ i ∈ range 40, (L / 2) ^ i / i.factorial + (L / 2) ^ 40 * ((40 : ℕ) + 1) / (Nat.factorial 40 * (40 : ℕ)) ≤ v) :
    Lower L := by
  obtain ⟨hs, h1, h2, h3, h4⟩ := H
  --> hs : 0 < s;  h1 : 0 ≤ L / 2;  h2 : L / 2 ≤ 1;  h3 : v * v ≤ s * l
  --> h4 : ∑ i ∈ range 40, (L / 2) ^ i / ↑i.factorial + (L / 2) ^ 40 * (↑40 + 1) / (↑(Nat.factorial 40) * ↑40) ≤ v
  refine le_trans ?_ (le_value hs h.1 fun L hL => h.2 _ _ _ hL hL hL)
  --> ⊢ L ≤ Real.log (s * l)
  rw [Real.le_log_iff_exp_le (mul_pos hs h.1), ← add_halves L, Real.exp_add]
  --> ⊢ Real.exp (L / 2) * Real.exp (L / 2) ≤ s * l
  exact (mul_self_le_mul_self (by positivity) ((Real.exp_bound' h1 h2 (by simp)).trans h4)).trans h3

end Ice

end
end

section -- T.Inputs


/-! The inputs of the chain of steps, in terms of tensors. -/

set_option autoImplicit false
set_option maxHeartbeats 200000
open Finset Matrix
noncomputable section
namespace Ice

section
variable (N : Net2) (u00 l10 u10 u20 l11 u11 l21 u21 te tf u22 fe t l1 u2 : ℝ)

structure CylIn (z m : ℕ → ℝ) : Prop where
  gap : Gap z 4 t
  u0 : m 0 ≤ 1
  l1 : l1 ≤ m 1
  u2 : m 2 ≤ u2

structure LoIn : Prop where
  u00 : N.y 0 0 ≤ u00
  l01 : l10 ≤ N.y 0 1
  u10 : N.y 1 0 ≤ u10
  u02 : N.y 0 2 ≤ u20
  l11 : l11 ≤ N.y 1 1
  u11 : N.y 1 1 ≤ u11
  l12 : l21 ≤ N.y 1 2
  u12 : N.y 1 2 ≤ u21
  u20 : N.y 2 0 ≤ u20
  l21 : l21 ≤ N.y 2 1
  g0 : OpGap (ev (N.n 0) (N.nm 0)) te ∧ OpGap (N.n 0) tf
  g1 : OpGap (ev (N.n 1) (N.nm 1)) te ∧ OpGap (N.n 1) tf
  g2 : OpGap (ev (N.n 2) (N.nm 2)) te ∧ OpGap (N.n 2) tf

structure UpIn : Prop extends LoIn N u00 l10 u10 u20 l11 u11 l21 u21 te tf where
  u22 : N.y 2 2 ≤ u22
  fe : N.n 0 2 ≤ fe
  cp : CylIn t l1 u2 (N.Z 4) N.cp

end

/-- `Z` and its twist `Zm` come from a network with the property `P`. -/
def From (P : Net2 → Prop) (Z Zm : ℕ → ℕ → ℝ) : Prop := ∃ N : Net2, N.Z = Z ∧ (fun a b => N.Zm b a) = Zm ∧ P N

theorem From.up {P Z Zm a b x} (h : From P Z Zm) (H : ∀ {N}, P N → N.Z a b ≤ x) : Z a b ≤ x := by
  obtain ⟨N, rfl, rfl, h⟩ := h; /-> N : Net2;  h : P N  ⊢ N.Z a b ≤ x -/ exact H h

theorem From.up2 {P Z Zm a b x} (h : From P Z Zm) (H : ∀ {N}, P N → N.Z a b + N.Zm b a ≤ x) : Z a b + Zm a b ≤ x := by
  obtain ⟨N, rfl, rfl, h⟩ := h; /-> N : Net2;  h : P N  ⊢ N.Z a b + (fun a b => N.Zm b a) a b ≤ x -/ exact H h

theorem From.sheet {P Z Zm} (h : From P Z Zm) : Sheet Z := by
  obtain ⟨N, rfl, rfl, h⟩ := h; /-> N : Net2;  h : P N  ⊢ Sheet N.Z -/ exact N.sheet

theorem From.low {P Z Zm l} (h : From P Z Zm) (H : ∀ {N}, P N → Low2 N.Z l) : Low2 Z l := by
  obtain ⟨N, rfl, rfl, h⟩ := h; /-> N : Net2;  h : P N  ⊢ Low2 N.Z l -/ exact H h

theorem From.lo {P Z Zm l a b y} (h : From P Z Zm) (hl : ∀ {N}, P N → Low2 N.Z l) (v : ℝ)
    (H : (Ev b ∧ v ≤ l ^ b) ∧ Ev a ∧ 0 ≤ v ∧ y ≤ v ^ a) : 2 * y ≤ Z a b + Zm a b ∧ Zm a b ≤ Z a b := by
  obtain ⟨N, rfl, rfl, h⟩ := h
  --> N : Net2;  h : P N
  --> ⊢ 2 * y ≤ N.Z a b + (fun a b => N.Zm b a) a b ∧ (fun a b => N.Zm b a) a b ≤ N.Z a b
  have := (N.plane.graded b).even.rLo (((hl h).rad (N.plane.graded b).full H.1).trans (N.radZ b H.1.1)) H.2
  --> this : y ≤ ev (N.Z b) (N.Zm b) a
  rw [N.plane.swap]
  --> ⊢ 2 * y ≤ N.Z b a + (fun a b => N.Zm b a) a b ∧ (fun a b => N.Zm b a) a b ≤ N.Z b a
  exact ⟨by unfold ev at this; linarith, (N.plane.graded b).le H.2.1⟩

theorem From.mono {P Q : Net2 → Prop} {Z Zm} (h : From P Z Zm) (H : ∀ {N}, P N → Q N) : From Q Z Zm :=
  h.imp fun _ h => ⟨h.1, h.2.1, H h.2.2⟩

/-- Bounds on a moment and its twist. -/
def Both (m m' l u : ℝ) : Prop := 2 * l ≤ m + m' ∧ m' ≤ m ∧ m ≤ u

theorem Graded.both {z zm m c l u} (h : Graded z zm m) (hl : l ≤ ev z zm c) (hu : z c ≤ u) (hc : Ev c) :
    Both (z c) (zm c) l u := ⟨by unfold ev at hl; linarith, h.le hc, hu⟩

theorem From.both {P Z Zm a b x l u} (h : From P Z Zm) (hx : 0 ≤ x) (hl : l ≤ (Z a b + 2 * x + Zm a b) / 2)
    (hu : Z a b + 2 * x ≤ u) (ha : Ev a) : Both (Z a b + 2 * x) (Zm a b) l u := by
  obtain ⟨N, rfl, rfl, h⟩ := h
  --> N : Net2;  hu : N.Z a b + 2 * x ≤ u;  h : P N
  --> hl : l ≤ (N.Z a b + 2 * x + (fun a b => N.Zm b a) a b) / 2
  --> ⊢ Both (N.Z a b + 2 * x) ((fun a b => N.Zm b a) a b) l u
  exact ⟨by linarith, by linarith [N.plane.swap a b, (N.plane.graded b).le ha], hu⟩

theorem ev_le {z zm c u} (h : ev z zm c ≤ u) : z c + zm c ≤ 2 * u := by unfold ev at h; /-> h : (z c + zm c) / 2 ≤ u -/ linarith

theorem Spec.rPair {z z' m m' : ℕ → ℝ} {c c' d : ℕ} {t t' u l0 x0 l1 x1 u0 u2 y : ℝ} (h : Spec z m) (h' : Spec z' m')
    (hr : rad z' ≤ rad z) (g : Gap z c t) (hx : z' c' ≤ t') (hu : rad z ≤ u) (b0 : Both (m 0) (m' 0) l0 x0)
    (b1 : Both (m 1) (m' 1) l1 x1) (h0 : m 0 + m' 0 ≤ u0) (h2 : m 2 + m' 2 ≤ u2) (l η s δ Q : ℝ)
    (H : (x0 ≤ 1 + η ∧ x1 ≤ 1 + η ∧ 1 - η ≤ 2 * l0 - x0 ∧ 1 - η ≤ 2 * l1 - x1) ∧ (0 < x0 ∧ l * x0 ≤ 2 * l1 - x1) ∧
      (Ev c' ∧ 0 ≤ s ∧ 0 ≤ l ∧ t' ≤ l ^ c' + s ^ c') ∧
      Ev d ∧ c ≤ d ∧ c' ≤ d ∧ t ≤ s ∧ s ≤ s ∧ s < 1 ∧ 1 - δ ≤ l ∧ u ≤ 1 + δ ∧ 0 ≤ Q ∧
      u2 - (1 + s) * (2 * l1) + s * u0 + 2 * (1 + s) * δ * η ≤ (1 - s) * (u + Q - 2) ∧ u ^ d + Q ^ d + t ^ d + s ^ d ≤ y) :
    z d + z' d ≤ y := by
  obtain ⟨⟨_, _, _, _⟩, H1, H2, H3⟩ := H
  --> left✝² : x0 ≤ 1 + η;  left✝¹ : x1 ≤ 1 + η;  left✝ : 1 - η ≤ 2 * l0 - x0;  right✝ : 1 - η ≤ 2 * l1 - x1
  --> H1 : 0 < x0 ∧ l * x0 ≤ 2 * l1 - x1;  H2 : Ev c' ∧ 0 ≤ s ∧ 0 ≤ l ∧ t' ≤ l ^ c' + s ^ c'
  --> H3 : Ev d ∧ c ≤ d ∧ c' ≤ d ∧ t ≤ s ∧ s ≤ s ∧ s < 1 ∧ 1 - δ ≤ l ∧ u ≤ 1 + δ ∧ 0 ≤ Q ∧ u2 - (1 + s) * (2 * l1) + s * u0 + 2 * (1 + s) * δ * η ≤ (1 - s) * (u + Q - 2) ∧ u ^ d + Q ^ d + t ^ d + s ^ d ≤ y
  obtain ⟨_, _, _⟩ := b0
  --> left✝¹ : 2 * l0 ≤ m 0 + m' 0;  left✝ : m' 0 ≤ m 0;  right✝ : m 0 ≤ x0
  obtain ⟨h1, _, _⟩ := b1
  --> h1 : 2 * l1 ≤ m 1 + m' 1;  left✝ : m' 1 ≤ m 1;  right✝ : m 1 ≤ x1
  have hl := h'.rRay (by linarith) (by linarith) H1
  --> hl : l ≤ rad z'
  refine h.rTemple2 h' g (h'.rGap hl hx H2) ⟨?_, ?_⟩ ⟨?_, ?_⟩ hl hr hu h0 h1 h2 s δ Q H3 <;>
    exact abs_le.2 ⟨by linarith, by linarith⟩

variable {X K : Type} [Fintype X] [Fintype K] [DecidableEq X] [DecidableEq K] {p : K → ℝ} {r : X → ℝ} {a : Ten K K}
  {E : K → X → X → ℝ}

/-- The moments of the three channels, and the norms `g` of their blocks. -/
structure Vals (z00 z10 z20 z11 z21 : ℝ) (g : ℕ → ℕ → ℕ → ℝ) (N : Net2) : Prop where
  y : N.y 0 0 = z00 ∧ N.y 0 1 = z10 ∧ N.y 0 2 = z20 ∧ N.y 1 0 = z10 ∧ N.y 1 1 = z11 ∧ N.y 1 2 = z21 ∧ N.y 2 0 = z20 ∧ N.y 2 1 = z21
  g : ∀ te tf, ∀ j < 3, g j 1 1 ≤ tf ∧ g j 2 2 + g j 0 2 ^ 2 / 0.99 ≤ te → Gaps (N.n j) (N.nm j) te tf

theorem Gaps.ops {z zm m te tf u l} (g : Gaps z zm te tf) (h : Graded z zm m) (ht : te ≤ tf) (h0 : m 0 ≤ u) (h1 : l ≤ m 1)
    (H : 0 < u ∧ 0.99 * u ≤ l) : OpGap (ev z zm) te ∧ OpGap z tf :=
  have e := g.2 (h.even.rRay h0 h1 H)
  ⟨e, h.opGap (e.mono ht) g.1⟩

theorem Vals.lo {z00 z10 z20 z11 z21 g N u00 l10 u10 u20 l11 u11 l21 u21 te tf} (h : Vals z00 z10 z20 z11 z21 g N)
    (H : z00 ≤ u00 ∧ l10 ≤ z10 ∧ z10 ≤ u10 ∧ z20 ≤ u20 ∧ l11 ≤ z11 ∧ z11 ≤ u11 ∧ l21 ≤ z21 ∧ z21 ≤ u21 ∧
      (∀ j < 3, g j 1 1 ≤ tf ∧ g j 2 2 + g j 0 2 ^ 2 / 0.99 ≤ te) ∧ te ≤ tf ∧
      (0 < u00 ∧ 0.99 * u00 ≤ l10) ∧ (0 < u10 ∧ 0.99 * u10 ≤ l11) ∧ 0 < u20 ∧ 0.99 * u20 ≤ l21) :
    LoIn N u00 l10 u10 u20 l11 u11 l21 u21 te tf := by
  obtain ⟨a0, a1, a2, b0, b1, b2, c0, c1⟩ := h.y
  --> a0 : N.y 0 0 = z00;  a1 : N.y 0 1 = z10;  a2 : N.y 0 2 = z20;  b0 : N.y 1 0 = z10;  b1 : N.y 1 1 = z11
  --> b2 : N.y 1 2 = z21;  c0 : N.y 2 0 = z20;  c1 : N.y 2 1 = z21
  obtain ⟨h0, h1, h2, h3, h4, h5, h6, h7, g, ht, k0, k1, k2⟩ := H
  --> h : Vals z00 z10 z20 z11 z21 g✝ N;  h0 : z00 ≤ u00;  h1 : l10 ≤ z10;  h2 : z10 ≤ u10;  h3 : z20 ≤ u20
  --> h4 : l11 ≤ z11;  h5 : z11 ≤ u11;  h6 : l21 ≤ z21;  h7 : z21 ≤ u21
  --> g : ∀ j < 3, g✝ j 1 1 ≤ tf ∧ g✝ j 2 2 + g✝ j 0 2 ^ 2 / 0.99 ≤ te;  ht : te ≤ tf
  --> k0 : 0 < u00 ∧ 0.99 * u00 ≤ l10;  k1 : 0 < u10 ∧ 0.99 * u10 ≤ l11;  k2 : 0 < u20 ∧ 0.99 * u20 ≤ l21
  have g (j hj) := h.g _ _ j hj (g j hj)
  --> h : Vals z00 z10 z20 z11 z21 g✝¹ N
  --> g✝ : ∀ j < 3, g✝¹ j 1 1 ≤ tf ∧ g✝¹ j 2 2 + g✝¹ j 0 2 ^ 2 / 0.99 ≤ te
  --> g : ∀ j < 3, Gaps (N.n j) (N.nm j) te tf
  exact ⟨a0 ▸ h0, a1 ▸ h1, b0 ▸ h2, a2 ▸ h3, b1 ▸ h4, b1 ▸ h5, b2 ▸ h6, b2 ▸ h7, c0 ▸ h3, c1 ▸ h6,
    (g 0 (by simp)).ops N.line0 ht (a0 ▸ h0) (a1 ▸ h1) k0, (g 1 (by simp)).ops N.line1 ht (b0 ▸ h2) (b1 ▸ h4) k1,
    (g 2 (by simp)).ops N.line2 ht (c0 ▸ h3) (c1 ▸ h6) k2⟩

theorem from_net (ha : Sym4 p a) (hE : SymEdge r p E) (c : X → ℝ) (e : K) {g : ℕ → ℕ → ℕ → ℝ}
    (g0 : ∀ {te tf}, g 0 1 1 ≤ tf ∧ g 0 2 2 + g 0 0 2 ^ 2 / 0.99 ≤ te → Gaps (tn 1 1 E idOp) (tn r 1 E idOp) te tf)
    (g1 : ∀ {te tf}, g 1 1 1 ≤ tf ∧ g 1 2 2 + g 1 0 2 ^ 2 / 0.99 ≤ te → Gaps (tn 1 1 E a) (tn r p E a) te tf)
    (g2 : ∀ {te tf}, g 2 1 1 ≤ tf ∧ g 2 2 2 + g 2 0 2 ^ 2 / 0.99 ≤ te → Gaps (tn 1 1 E (stack a a)) (tn r (tp p p) E (stack a a)) te tf) :
    From (fun N => Vals (Z00 c) (Z10 c E) (Z20 c E) (Z11 a c E) (Z21 a c E) g N ∧ N.y 2 2 = Z22 a c E ∧
      N.n 0 2 ≤ fro (Fm 1 E) ^ 2 ∧ N.Z = Zt 1 1 a ∧ N.cp = cyl 1 a e) (Zt 1 1 a) (Zt p 1 a) := by
  obtain ⟨y0, h0, a0, a1, a2⟩ := line0 hE c
  --> y0 : ℕ → ℝ;  h0 : Graded (tn 1 1 E idOp) (tn r 1 E idOp) y0;  a0 : y0 0 = Z00 c;  a1 : y0 1 = Z10 c E
  --> a2 : y0 2 = Z20 c E
  obtain ⟨y1, h1, b0, b1, b2⟩ := line1 ha hE c
  --> y1 : ℕ → ℝ;  h1 : Graded (tn 1 1 E a) (tn r p E a) y1;  b0 : y1 0 = Z10 c E;  b1 : y1 1 = Z11 a c E
  --> b2 : y1 2 = Z21 a c E
  obtain ⟨y2, h2, c0, c1, c2⟩ := line2 ha hE c
  --> y2 : ℕ → ℝ;  h2 : Graded (tn 1 1 E (stack a a)) (tn r (tp p p) E (stack a a)) y2;  c0 : y2 0 = Z20 c E
  --> c1 : y2 1 = Z21 a c E;  c2 : y2 2 = Z22 a c E
  refine ⟨⟨_, _, _, _, fun j => if j = 0 then y0 else if j = 1 then y1 else y2, _, plane ha hE,
    by rwa [mom0, mom0], by rwa [mom1, mom1], by rwa [mom2, mom2, tp_one], spec_cyl ha 1 e⟩, rfl,
    (funext₂ (Zt_swap ha.sw _ _)).symm, ⟨⟨a0, a1, a2, b0, b1, b2, c0, c1⟩, fun te tf j hj H => ?_⟩, c2,
    by simpa only [mom0] using tn_two_le hE, rfl, rfl⟩
  --> te tf : ℝ;  j : ℕ;  hj : j < 3;  H : g j 1 1 ≤ tf ∧ g j 2 2 + g j 0 2 ^ 2 / 0.99 ≤ te  ⊢ (long)
  interval_cases j <;> simp only [mom0, mom1, mom2, tp_one]
  --> hj : 0 < 3;  H : g 0 1 1 ≤ tf ∧ g 0 2 2 + g 0 0 2 ^ 2 / 0.99 ≤ te
  --> ⊢ Gaps (tn 1 1 E idOp) (tn r 1 E idOp) te tf
  exacts [g0 H, g1 H, g2 H]

/-- The model, with a trial state `n` and the product state `o`. -/
structure Net3 where
  (Z ZU Zm n nU nm o oU om : ℕ → ℕ → ℕ → ℝ)
  S : Space Z ZU Zm n nU nm
  O : Space Z ZU Zm o oU om
  sn : ∀ k < 3, Sheet (nU k)
  so : ∀ k < 3, Sheet (oU k)

structure FixIn (Z ZU o oU : ℕ → ℕ → ℕ → ℝ) : Prop where
  o0 : o 0 4 4 ≤ 1.0001
  o1 : 0.998 ≤ o 1 4 4
  o2 : o 2 4 4 ≤ 0.999
  Z : Z 4 4 2 ≤ 3.5
  u0 : oU 0 4 4 ≤ 0.0001
  u1 : oU 1 4 4 ≤ 0.0003
  u2 : oU 2 4 4 ≤ 0.0008
  ZU : ZU 4 4 2 ≤ 0.005

structure SpaceIn (C : Net3) (P0 P1 P2 : Net2 → Prop) (x0 x2 : ℝ) : Prop extends FixIn C.Z C.ZU C.o C.oU where
  f0 : From P0 (C.n 0) (C.nm 0)
  f1 : From P1 (C.n 1) (C.nm 1)
  f2 : From P2 (C.n 2) (C.nm 2)
  x0 : C.nU 0 4 4 ≤ x0
  x2 : C.nU 2 4 4 ≤ x2

def vac : Peps Unit := fun s _ _ _ _ => if s = 0 then 1 else 0

theorem sym_vac : SymPeps 1 vac := ⟨⟨by simp, by simp⟩, by simp, by simp [vac, sg]⟩

variable {D : Type} [Fintype D] [DecidableEq D] {q : D → ℝ} {A : Peps D}

theorem sheet_momU (w : ℝ) (hA : SymPeps q A) (k) (hk : k < 3) : Sheet (momU w A k) := by
  interval_cases k
  --> hk : 0 < 3  ⊢ Sheet (momU w A 0)
  · rw [momU_0]; /-> ⊢ Sheet (Zt 1 1 (pair A (act rot A))) -/ exact (hA.1.pair (hA.1.act _)).sheet
  --> hk : 1 < 3  ⊢ Sheet (momU w A 1)
  · rw [momU_1]; /-> ⊢ Sheet (Zt 1 1 (pair A (act rot (app (Wt w) A)))) -/ exact (hA.1.pair ((hA.app w).1.act _)).sheet
  --> hk : 2 < 3  ⊢ Sheet (momU w A 2)
  · rw [momU_2]; /-> ⊢ Sheet (Zt 1 1 (pair (app (Wt w) A) (act rot (app (Wt w) A)))) -/ exact ((hA.app w).1.pair ((hA.app w).1.act _)).sheet

def net3 (w : ℝ) (hA : SymPeps q A) : Net3 :=
  ⟨_, _, _, _, _, _, _, _, _, space w hA, space w sym_vac, sheet_momU w hA, sheet_momU w sym_vac⟩

end Ice

end
end

section -- T.Small


/-! A network of eight sites, contracted one layer at a time. -/

set_option autoImplicit false
set_option maxHeartbeats 400000
set_option synthInstance.maxSize 2000
open Finset Matrix Kronecker
noncomputable section
namespace Ice

abbrev MT (S S' D : Type) := D → D → D → D → Matrix S S' ℝ

variable {D M S S' S'' : Type} [Fintype D] [Fintype M] [DecidableEq D] [DecidableEq M] [Fintype S] [Fintype S']
  (T U : MT S S' D) (T' U' : MT S' S'' M) (e : D) (e' : M)

def mL (x m : D × D) := ∑ k : D × D, T k.1 m.1 x.1 k.2 ⊗ₖ U k.1 m.2 x.2 k.2
def mS (x y : D × D) := ∑ m, mL T U x m ⊗ₖ mL T U y m
def mR := ∑ x, ∑ y, mS T U x y ⊗ₖ mS T U x y

def pin {R : Type} [Zero R] (a b : ℕ) (T : D → D → D → D → R) (k j l i : D) : R :=
  if (a = 0 ∨ l = e) ∧ (b = 0 ∨ i = e) then T k j l i else 0

/-- `w % 3` of the outer rows of bonds are pinned, and the inner row if `w / 3` is not 0. -/
def mRing (w : ℕ) := mR (pin e (w % 3) (w / 3) T) (pin e (w % 3 / 2) 0 T)

def mulT : MT S S'' (D × M) := fun k j l i => T k.1 j.1 l.1 i.1 * T' k.2 j.2 l.2 i.2
def trT : MT S' S D := fun k j l i => (T k j l i)ᵀ
def colT (A : Peps D) : MT Bit Unit D := fun k j l i => of fun s _ => A s k j l i
def matT (m : Pepo D) : MT Bit Bit D := fun k j l i => of fun s s' => m s s' k j l i
def fsts (k : (D × M) × D × M) := (k.1.1, k.2.1)
def snds (k : (D × M) × D × M) := (k.1.2, k.2.2)

theorem sum_mul2 (X : D × D → Matrix S S' ℝ) (Y : M × M → Matrix S' S'' ℝ) :
    (∑ a, X a) * ∑ b, Y b = ∑ k, X (fsts k) * Y (snds k) := by
  refine .trans ?_ ((Equiv.prodProdProdComm ..).sum_comp fun k => X k.1 * Y k.2).symm
  --> ⊢ (∑ a, X a) * ∑ b, Y b = ∑ i, X i.1 * Y i.2
  rw [Matrix.sum_mul, Fintype.sum_prod_type (α₁ := D × D)]; /-> ⊢ ∑ a, X a * ∑ b, Y b = ∑ x, ∑ y, X (x, y).1 * Y (x, y).2 -/ simp only [Matrix.mul_sum]

theorem mR_mul : mR (mulT T T') (mulT U U') = mR T U * mR T' U' := by
  simp only [mR, mS, mL, sum_mul2, ← mul_kronecker_mul]; rfl

theorem pin_mul (a b) : pin (e, e') a b (mulT T T') = mulT (pin e a b T) (pin e' a b T') := by
  funext k j l i; simp only [pin, mulT, Prod.ext_iff]; /-> k j l i : D × M  ⊢ (if (a = 0 ∨ l.1 = e ∧ l.2 = e') ∧ (b = 0 ∨ i.1 = e ∧ i.2 = e') then T k.1 j.1 l.1 i.1 * T' k.2 j.2 l.2 i.2 else 0) = (if (a = 0 ∨ l.1 = e) ∧ (b = 0 ∨ i.1 = e) then T k.1 j.1 l.1 i.1 else 0) * if (a = 0 ∨ l.2 = e') ∧ (b = 0 ∨ i.2 = e') then T' k.2 j.2 l.2 i.2 else 0 -/ split_ifs <;> first | (simp; done) | tauto

theorem mRing_mul (w) : mRing (mulT T T') (e, e') w = mRing T e w * mRing T' e' w := by simp only [mRing, pin_mul, mR_mul]

theorem mRing_tr (w) : mRing (trT T) e w = (mRing T e w)ᵀ := by
  simp only [mRing, mR, mS, mL, pin, trT, transpose_sum, ← kroneckerMap_transpose, apply_ite transpose, transpose_zero]

def ring (a : Ten D D) (w : ℕ) : ℝ := ∑ x, ∑ y, (∑ k, ∑ z, two (pin e (w % 3) (w / 3) a) k x z * two (pin e (w % 3 / 2) 0 a) k y z) ^ 2

theorem ring_trace (T : MT S S D) {a : Ten D D} (lr : ∀ k j l i, a k j l i = a j k l i) (h : ∀ k j l i, (T k j l i).trace = a k j l i) (w) :
    ring e a w = (mRing T e w).trace := by
  have h1 (u v k j l i) : (pin e u v T k j l i).trace = pin e u v a k j l i := by simp [pin, apply_ite trace, h]
  have h2 (u v k x z) : two (pin e u v a) k x z = ∑ m, pin e u v a k.1 m x.1 z.1 * pin e u v a k.2 m x.2 z.2 := by
    simp only [two, pin, lr k.2]
  simp only [ring, mRing, mR, trace_sum, trace_kronecker, Fintype.sum_prod_type, ← sq]
  --> ⊢ ∑ x, ∑ y, ∑ x_1, ∑ y_1, (∑ x_2, ∑ y_2, ∑ x_3, ∑ y_3, two (pin e (w % 3) (w / 3) a) (x_2, y_2) (x, y) (x_3, y_3) * two (pin e (w % 3 / 2) 0 a) (x_2, y_2) (x_1, y_1) (x_3, y_3)) ^ 2 = ∑ x, ∑ x_1, ∑ x_2, ∑ x_3, (mS (pin e (w % 3) (w / 3) T) (pin e (w % 3 / 2) 0 T) (x, x_1) (x_2, x_3)).trace ^ 2
  sums 0 1 0 0
  --> x✝⁶ : x✝⁷ ∈ univ;  x✝⁴ : x✝⁵ ∈ univ;  x✝² : x✝³ ∈ univ;  x✝ : x✝¹ ∈ univ
  --> ⊢ (∑ x, ∑ y, ∑ x_1, ∑ y_1, two (pin e (w % 3) (w / 3) a) (x, y) (x✝⁷, x✝³) (x_1, y_1) * two (pin e (w % 3 / 2) 0 a) (x, y) (x✝⁵, x✝¹) (x_1, y_1)) ^ 2 = (mS (pin e (w % 3) (w / 3) T) (pin e (w % 3 / 2) 0 T) (x✝⁷, x✝⁵) (x✝³, x✝¹)).trace ^ 2
  congr 1
  --> ⊢ ∑ x, ∑ y, ∑ x_1, ∑ y_1, two (pin e (w % 3) (w / 3) a) (x, y) (x✝⁷, x✝³) (x_1, y_1) * two (pin e (w % 3 / 2) 0 a) (x, y) (x✝⁵, x✝¹) (x_1, y_1) = (mS (pin e (w % 3) (w / 3) T) (pin e (w % 3 / 2) 0 T) (x✝⁷, x✝⁵) (x✝³, x✝¹)).trace
  simp only [mS, mL, trace_sum, trace_kronecker, h1, h2, sum_mul_sum]
  --> ⊢ ∑ x, ∑ x_1, ∑ x_2, ∑ x_3, ∑ i, ∑ j, pin e (w % 3) (w / 3) a x i x✝⁷ x_2 * pin e (w % 3) (w / 3) a x_1 i x✝³ x_3 * (pin e (w % 3 / 2) 0 a x j x✝⁵ x_2 * pin e (w % 3 / 2) 0 a x_1 j x✝¹ x_3) = ∑ x, ∑ i, ∑ j, pin e (w % 3) (w / 3) a i.1 x.1 x✝⁷ i.2 * pin e (w % 3 / 2) 0 a i.1 x.2 x✝⁵ i.2 * (pin e (w % 3) (w / 3) a j.1 x.1 x✝³ j.2 * pin e (w % 3 / 2) 0 a j.1 x.2 x✝¹ j.2)
  simp only [Fintype.sum_prod_type]
  --> ⊢ … = ∑ x, ∑ x_1, ∑ x_2, ∑ x_3, ∑ x_4, ∑ x_5, pin e (w % 3) (w / 3) a x_2 x x✝⁷ x_3 * pin e (w % 3 / 2) 0 a x_2 x_1 x✝⁵ x_3 * (pin e (w % 3) (w / 3) a x_4 x x✝³ x_5 * pin e (w % 3 / 2) 0 a x_4 x_1 x✝¹ x_5)
  sums 4 4 0 1 0 0; ring

def sqK (g : Matrix S S ℝ) := g ⊗ₖ g

variable {A : Peps D} {B : Peps M}

theorem ring_pair (hA : SymTen A) (hB : SymTen B) (w) : ring (e, e') (pair A B) w = ip (mRing (colT A) e w) (mRing (colT B) e' w) := by
  rw [ip_tr, ← mRing_tr, ← mRing_mul]
  --> ⊢ ring (e, e') (pair A B) w = (mRing (mulT (trT (colT A)) (colT B)) (e, e') w).trace
  exact ring_trace _ _ (hA.pair hB).lr (by simp [pair, trace, mulT, trT, colT, mul_apply]) w

theorem mRing_app (m : Pepo M) (w) : mRing (colT (app m A)) (e', e) w = mRing (matT m) e' w * mRing (colT A) e w :=
  mRing_mul (matT m) (colT A) ..

theorem mRing_act (g) : mRing (colT (act g A)) e 0 = sqK (sqK (sqK g)) * mRing (colT A) e 0 := by
  simp only [mRing, mR, mS, mL, sqK, Matrix.mul_sum, ← mul_kronecker_mul]; rfl

variable {p : D → ℝ} {a : Ten D D}

theorem ring_smul (u : ℝ) (w) : ring e (u • a) w = u ^ 8 * ring e a w := by
  have h (x y) : pin e x y (u • a) = u • pin e x y a := by ext; /-> ⊢ pin e x y (u • a) x✝³ x✝² x✝¹ x✝ = (u • pin e x y a) x✝³ x✝² x✝¹ x✝ -/ simp [pin]
  have k (a : Ten D D) (k x z) : two (u • a) k x z = u ^ 2 * two a k x z := by simp [two, mul_sum]; sums 0; /-> x✝ : x✝¹ ∈ univ  ⊢ u * a k.1 x✝¹ x.1 z.1 * (u * a x✝¹ k.2 x.2 z.2) = u ^ 2 * (a k.1 x✝¹ x.1 z.1 * a x✝¹ k.2 x.2 z.2) -/ ring
  simp only [ring, h, k, mul_mul_mul_comm _ _ (u ^ 2), ← mul_sum, mul_pow]; /-> ⊢ (u ^ 2) ^ 2 * (u ^ 2) ^ 2 * ∑ i, ∑ i_1, (∑ i_2, ∑ i_3, two (pin e (w % 3) (w / 3) a) i_2 i i_3 * two (pin e (w % 3 / 2) 0 a) i_2 i_1 i_3) ^ 2 = u ^ 8 * ∑ x, ∑ y, (∑ k, ∑ z, two (pin e (w % 3) (w / 3) a) k x z * two (pin e (w % 3 / 2) 0 a) k y z) ^ 2 -/ ring

theorem ring_eq (ha : Sym4 p a) (w) : ring e a w = ∑ x, ∑ y, if (w % 3 = 0 ∨ x = (e, e)) ∧ (w % 3 / 2 = 0 ∨ y = (e, e)) then
    (∑ k, ∑ z, if w / 3 = 0 ∨ z = (e, e) then two a k x z * two a k z y else 0) ^ 2 else 0 := by
  have h (u v k x z) : two (pin e u v a) k x z = if (u = 0 ∨ x = (e, e)) ∧ (v = 0 ∨ z = (e, e)) then two a k x z else 0 := by
    simp only [two, pin, ite_zero_mul_ite_zero, ite_sum_zero, Prod.ext_iff]; congr! 2; /-> a✝ : x✝ ∈ univ  ⊢ ((u = 0 ∨ x.1 = e) ∧ (v = 0 ∨ z.1 = e)) ∧ (u = 0 ∨ x.2 = e) ∧ (v = 0 ∨ z.2 = e) ↔ (u = 0 ∨ x.1 = e ∧ x.2 = e) ∧ (v = 0 ∨ z.1 = e ∧ z.2 = e) -/ tauto
  have k (k z y) : two a k y z = two a k z y := by simp only [two, ha.ud _ _ z.1, ha.ud _ _ z.2]
  refine sum_congr rfl fun x _ => sum_congr rfl fun y _ => ?_
  --> x : D × D;  x✝¹ : x ∈ univ;  y : D × D;  x✝ : y ∈ univ
  --> ⊢ (∑ k, ∑ z, two (pin e (w % 3) (w / 3) a) k x z * two (pin e (w % 3 / 2) 0 a) k y z) ^ 2 = …
  simp only [h, ite_zero_mul_ite_zero, k _ y, and_and_and_comm (b := w / 3 = 0 ∨ _)]
  --> ⊢ (∑ x_1, ∑ x_2, if ((w % 3 = 0 ∨ x = (e, e)) ∧ (w % 3 / 2 = 0 ∨ y = (e, e))) ∧ (w / 3 = 0 ∨ x_2 = (e, e)) ∧ (True ∨ x_2 = (e, e)) then two a x_1 x x_2 * two a x_1 y x_2 else 0) ^ 2 = if … then (∑ x_1, ∑ x_2, if w / 3 = 0 ∨ x_2 = (e, e) then two a x_1 x x_2 * two a x_1 y x_2 else 0) ^ 2 else 0
  split <;> simp only [*] <;> simp

theorem Zt_le_ring (ha : Sym4 p a) : Zt 1 1 a 4 4 ≤ ring e a 0 ^ 2 := by
  simpa [ring_eq e ha, tau, sqSum] using Zt_four_le ha.lr ha.ud

def CylOk (r : ℕ → ℝ) (t l1 u2 : ℝ) : Prop := 0 ≤ t ∧ 0 ≤ r 0 ^ 2 - (2 * r 1 - r 2) ^ 2 ∧
  √(r 0 ^ 2 - (2 * r 1 - r 2) ^ 2) + (r 3 - r 5) ≤ t ^ 2 ∧ l1 ^ 2 ≤ r 5 ∧ r 3 ≤ u2

theorem CylOk.cyl {t l1 u2} (H : CylOk (ring e a) t l1 u2) (ha : Sym4 p a) : CylIn t l1 u2 (Zt 1 1 a 4) (cyl 1 a e) := by
  have h0 : fold4 ((e, e), e, e) = fun _ => e := fold4.apply_symm_apply fun _ => e
  --> h0 : fold4 ((e, e), e, e) = fun x => e
  have c (n) : Ice.cyl 1 a e n = (doubled (fun k => (1 : D → ℝ) k.1) (two a) ^ n) ((e, e), e, e) ((e, e), e, e) := by
    simp only [Ice.cyl, doubled_two ha.lr, pow_submatrix, submatrix_apply, h0]
  have k (k z y) : two a k y z = two a k z y := by simp only [two, ha.ud _ _ z.1, ha.ud _ _ z.2]
  have c1 : ring e a 5 = Ice.cyl 1 a e 1 ^ 2 := by simp [ring_eq e ha, c, doubled, ite_and]
  have c2 : ring e a 3 = Ice.cyl 1 a e 2 := by
    simp [ring_eq e ha, c, doubled, sq, mul_apply, Fintype.sum_prod_type (α₁ := D × D), k _ (e, e)]
  have t0 : ring e a 0 = tau (two a) fun _ _ => 1 := by simp [ring_eq e ha, tau, sqSum]
  --> t0 : ring e a 0 = tau (two a) fun x x_1 => 1
  have t1 : 2 * ring e a 1 - ring e a 2 = tau (two a) (hit (e, e)) := by
    have h (x y) : sqSum (two a) y x = sqSum (two a) x y := by unfold sqSum; sums 0 0; /-> x✝² : x✝³ ∈ univ;  x✝ : x✝¹ ∈ univ  ⊢ two a x✝³ y x✝¹ * two a x✝³ x✝¹ x = two a x✝³ x x✝¹ * two a x✝³ x✝¹ y -/ rw [k _ x, k _ y, mul_comm]
    have h' (e x y : D × D) (t : ℝ) : hit e x y * t =
        (if x = e then t else 0) + (if y = e then t else 0) - if x = e then if y = e then t else 0 else 0 := by
      clear * -; unfold hit; /-> ⊢ (if x = e ∨ y = e then 1 else 0) * t = … -/ grind
    simp [tau, h', sum_add_distrib, h (e, e), two_mul, ring_eq e ha, ite_and]; /-> ⊢ ∑ x, (∑ x_1, ∑ x_2, two a x_1 (e, e) x_2 * two a x_1 x_2 x) ^ 2 + ∑ x, (∑ x_1, ∑ x_2, two a x_1 (e, e) x_2 * two a x_1 x_2 x) ^ 2 - (∑ x, ∑ x_1, two a x (e, e) x_1 * two a x x_1 (e, e)) ^ 2 = ∑ x, sqSum (two a) (e, e) x ^ 2 + ∑ x, sqSum (two a) (e, e) x ^ 2 - sqSum (two a) (e, e) (e, e) ^ 2 -/ rfl
  rw [CylOk, c1, c2, t0, t1] at H
  --> H : 0 ≤ t ∧ 0 ≤ (tau (two a) fun x x_1 => 1) ^ 2 - tau (two a) (hit (e, e)) ^ 2 ∧ √((tau (two a) fun x x_1 => 1) ^ 2 - tau (two a) (hit (e, e)) ^ 2) + (Ice.cyl 1 a e 2 - Ice.cyl 1 a e 1 ^ 2) ≤ t ^ 2 ∧ l1 ^ 2 ≤ Ice.cyl 1 a e 1 ^ 2 ∧ Ice.cyl 1 a e 2 ≤ u2
  obtain ⟨h0, h1, h2, h3, h4⟩ := H
  --> h0 : 0 ≤ t;  h1 : 0 ≤ (tau (two a) fun x x_1 => 1) ^ 2 - tau (two a) (hit (e, e)) ^ 2
  --> h2 : √((tau (two a) fun x x_1 => 1) ^ 2 - tau (two a) (hit (e, e)) ^ 2) + (Ice.cyl 1 a e 2 - Ice.cyl 1 a e 1 ^ 2) ≤ t ^ 2
  --> h3 : l1 ^ 2 ≤ Ice.cyl 1 a e 1 ^ 2;  h4 : Ice.cyl 1 a e 2 ≤ u2
  exact ⟨gap_four ha (by simp) e (Real.sqrt_nonneg _) h0 (Real.sq_sqrt h1).ge h2, by simp [c],
    le_of_sq_le_sq h3 (by simp [c, doubled, ← sq]; positivity), h4⟩

end Ice

end
end

section -- T.Code


/-! Finite types as ranges of numbers. -/

set_option autoImplicit false
set_option maxHeartbeats 200000
open Finset Matrix
noncomputable section
namespace Ice

class Code (X : Type) where
  size : ℕ
  equiv : X ≃ Fin size

def enc {X} [Code X] (x : X) : ℕ := Code.equiv x

instance (n) : Code (Fin n) := ⟨n, .refl _⟩
instance : Code Unit := ⟨1, finOneEquiv.symm⟩
instance (X Y) [Code X] [Code Y] : Code (X × Y) :=
  ⟨Code.size X * Code.size Y, (Code.equiv.prodCongr Code.equiv).trans finProdFinEquiv⟩

section
variable {X Y R : Type} [Code X] [Code Y]
@[simp] theorem size_fin (n) : Code.size (Fin n) = n := rfl
@[simp] theorem size_unit : Code.size Unit = 1 := rfl
@[simp] theorem size_prod : Code.size (X × Y) = Code.size X * Code.size Y := rfl
theorem enc_fin {n} (x : Fin n) : enc x = x := rfl
theorem enc_unit (x : Unit) : enc x = 0 := rfl
theorem enc_prod (x : X × Y) : enc x = enc x.1 * Code.size Y + enc x.2 := by rw [add_comm, mul_comm]; /-> ⊢ enc x = enc x.2 + Code.size Y * enc x.1 -/ rfl
theorem enc_lt (x : X) : enc x < Code.size X := Fin.is_lt _
theorem enc_inj {x y : X} : enc x = enc y ↔ x = y := Fin.val_inj.trans Code.equiv.apply_eq_iff_eq

theorem enc_div {n} (x : X × Y) (h : Code.size Y = n) : enc x / n = enc x.1 := by
  have := enc_lt x.2
  --> this : enc x.2 < Code.size Y
  rw [enc_prod, ← h, add_comm, Nat.add_mul_div_right _ _ (by omega), Nat.div_eq_of_lt this, zero_add]

theorem enc_mod {n} (x : X × Y) (h : Code.size Y = n) : enc x % n = enc x.2 := by
  rw [enc_prod, ← h, Nat.mul_add_mod_of_lt (enc_lt _)]

theorem enc_mk {n} (x : X) (y : Y) (h : Code.size Y = n) : enc x * n + enc y = enc (x, y) := by rw [enc_prod, h]

theorem sum_code [Fintype X] [AddCommMonoid R] {n} {g : ℕ → R} {f : X → R} (h : Code.size X = n)
    (H : ∀ x, g (enc x) = f x) : ∑ i ∈ range n, g i = ∑ x, f x := by
  rw [← h, sum_range, ← Code.equiv.sum_comp]; /-> ⊢ ∑ i, g ↑(Code.equiv i) = ∑ x, f x -/ exact sum_congr rfl fun x _ => H x

theorem sum_size (X) [Code X] [Fintype X] [AddCommMonoid R] (g : ℕ → R) : ∑ i ∈ range (Code.size X), g i = ∑ x : X, g (enc x) :=
  sum_code rfl fun _ => rfl

theorem card_size (X) [Code X] [Fintype X] : Fintype.card X = Code.size X := by simp [Fintype.card_congr (Code.equiv (X := X))]

theorem exists_enc {i : ℕ} (h : i < Code.size X) : ∃ x : X, enc x = i := ⟨Code.equiv.symm ⟨i, h⟩, by simp [enc]⟩

/-- Matches sums over ranges on the left with sums over types on the right. -/
syntax "codes" (ppSpace colGt ident)* : tactic
macro_rules
  | `(tactic| codes) => `(tactic| skip)
  | `(tactic| codes $x $xs*) => `(tactic| (refine sum_code (by first | rfl | (simp [*]; try ring)) fun $x => ?_; codes $xs*))

end

end Ice

end
end

section -- T.Base



/-! The small computations with real numbers that tools/prog.py writes. -/

set_option autoImplicit false
set_option maxHeartbeats 400000
set_option synthInstance.maxSize 2000
open Finset Matrix Kronecker
noncomputable section
namespace Ice

abbrev F2 := ℕ → ℕ → ℝ
abbrev F4 := ℕ → ℕ → F2
abbrev F6 := ℕ → ℕ → F4

section
variable (n c : ℕ) (T : F6) (a : F4)
def nPin (a b s u k j l i : ℕ) := if (a = 0 ∨ l = 0) ∧ (b = 0 ∨ i = 0) then T s u k j l i else 0
def nL (w s u x m : ℕ) := ∑ k ∈ range (n * n), nPin T (w % 3) (w / 3) (s / 2) (u / c) (k / n) (m / n) (x / n) (k % n) *
  nPin T (w % 3 / 2) 0 (s % 2) (u % c) (k / n) (m % n) (x % n) (k % n)
def nS (w s u x y : ℕ) := ∑ m ∈ range (n * n), nL n c T w (s / 4) (u / (c * c)) x m * nL n c T w (s % 4) (u % (c * c)) y m
def nR (w s u : ℕ) := ∑ x ∈ range (n * n), ∑ y ∈ range (n * n),
  nS n c T w (s / 16) (u / (c * c * (c * c))) x y * nS n c T w (s % 16) (u % (c * c * (c * c))) x y
def nK (g : F2) (s t : ℕ) := g (s / n) (t / n) * g (s % n) (t % n)
def nRot (s t : ℕ) : ℝ := if s = t then -1 / 2 else (s - t) * √3 / 2
def nU (f : ℕ → ℝ) (s : ℕ) := ∑ i ∈ range 16, nK 4 (nK 2 nRot) (s / 16) i * ∑ j ∈ range 16, nK 4 (nK 2 nRot) (s % 16) j * f (i * 16 + j)
def nW (s t k j l i : ℕ) : ℝ := wt (s + t + k + j + l + i)

def nH (k l i : ℕ) := ∑ m ∈ range n, a (k / n) m (l / n) (i / n) * a m (k % n) (l % n) (i % n)
def nT (u v : ℕ) := ∑ k ∈ range (n * n), nH n a k (u / (n * n)) (v / (n * n)) * nH n a k (u % (n * n)) (v % (n * n))
def nTor := ∑ u ∈ range (n * n * (n * n)), ∑ v ∈ range (n * n * (n * n)), (∑ k ∈ range (n * n * (n * n)), nT n a u k * nT n a v k) ^ 2
def nTau := (∑ x ∈ range (n * n), ∑ y ∈ range (n * n), (∑ k ∈ range (n * n), ∑ z ∈ range (n * n), nH n a k x z * nH n a k z y) ^ 2) ^ 2
def nG (g t u : ℕ) := if g = 0 then if t = u then 1 else 0 else nRot t u
def nFa (g k j l i : ℕ) := ∑ s ∈ range c, ∑ t ∈ range 2, nW s t (k / n) (j / n) (l / n) (i / n) *
  ∑ u ∈ range 2, nG g t u * nW s u (k % n) (j % n) (l % n) (i % n)
def nFix (w : ℝ) (f g : ℕ) := let n := 2 ^ (f / 2) * 2 ^ min f 1; let a := nFa (2 ^ min f 1) (1 + f / 3) g
  ((if f < 2 then 1 / 11 else w * 3 / 32) * if f < 1 then 1 / 11 else w * 3 / 32) ^ 16 * if g = 0 then nTor n a else nTau n a
def FixOk (w : ℝ) := nFix w 0 0 ≤ 1.0001 ∧ 0.998 ≤ nFix w 1 0 ∧ nFix w 2 0 ≤ 0.999 ∧ nFix w 3 0 ≤ 3.5 ∧
  nFix w 0 1 ≤ 0.0001 ∧ nFix w 1 1 ≤ 0.0003 ∧ nFix w 2 1 ≤ 0.0008 ∧ nFix w 3 1 ≤ 0.005
end

variable {D M S : Type} [Fintype D] [Fintype M] [DecidableEq D] [DecidableEq M] [Fintype S] [Code D] [Code M] [Code S]

theorem nR_eq {f : F6} {T : MT Bit S D} {e : D} (he : enc e = 0)
    (h : ∀ s u k j l i, f (enc s) (enc u) (enc k) (enc j) (enc l) (enc i) = T k j l i s u) (w s u) :
    nR (Code.size D) (Code.size S) f w (enc s) (enc u) = mRing T e w s u := by
  have z (l : D) : enc l = 0 ↔ l = e := by rw [← he, enc_inj]
  have h0 : ∀ a b s u k j l i, nPin f a b (enc s) (enc u) (enc k) (enc j) (enc l) (enc i) = pin e a b T k j l i s u := by
    intros; simp only [nPin, pin, z, h]; /-> s✝ : Bit;  u✝ : S  ⊢ (if (a✝ = 0 ∨ l✝ = e) ∧ (b✝ = 0 ∨ i✝ = e) then T k✝ j✝ l✝ i✝ s✝ u✝ else 0) = (if (a✝ = 0 ∨ l✝ = e) ∧ (b✝ = 0 ∨ i✝ = e) then T k✝ j✝ l✝ i✝ else 0) s✝ u✝ -/ split <;> rfl
  simp only [mRing, mR, Matrix.sum_apply]; codes x y
  --> x y : D × D  ⊢ (long)
  simp only [kroneckerMap_apply, mS, Matrix.sum_apply]
  congr 1 <;> codes m <;> simp only [mL, Matrix.sum_apply] <;> congr 1 <;> codes k <;> simp [enc_div, enc_mod, h0]

theorem nRot_eq : ∀ s t, nRot (enc s) (enc t) = rot s t := by simp [enc_fin, nRot, rot, rt, neg_div]

abbrev Byte := ((Bit × Bit) × Bit × Bit) × (Bit × Bit) × Bit × Bit

theorem nU_eq {f : ℕ → ℝ} {ψ : Matrix Byte S ℝ} {u} (h : ∀ s, f (enc s) = ψ s u) (s) : nU f (enc s) = (sqK (sqK (sqK rot)) * ψ) s u := by
  rw [mul_apply, Fintype.sum_prod_type]
  --> ⊢ nU f (enc s) = ∑ x, ∑ y, sqK (sqK (sqK rot)) s (x, y) * ψ (x, y) u
  codes i; rw [mul_sum]; codes j
  --> i j : (Bit × Bit) × Bit × Bit
  --> ⊢ nK 4 (nK 2 nRot) (enc s / 16) (enc i) * (nK 4 (nK 2 nRot) (enc s % 16) (enc j) * f (enc i * 16 + enc j)) = sqK (sqK (sqK rot)) s (i, j) * ψ (i, j) u
  rw [enc_mk (n := 16) i j rfl, h, ← mul_assoc]; congr 1
  --> ⊢ nK 4 (nK 2 nRot) (enc s / 16) (enc i) * nK 4 (nK 2 nRot) (enc s % 16) (enc j) = sqK (sqK (sqK rot)) s (i, j)
  simp [nK, sqK, enc_div, enc_mod, nRot_eq]

theorem tor_eq {f : F4} {p c} {a : Ten D D} (ha : Sym4 p a) (h : ∀ k j l i, a k j l i = c * f (enc k) (enc j) (enc l) (enc i)) :
    Zt 1 1 a 4 4 = c ^ 16 * nTor (Code.size D) f ∧ Zt 1 1 a 4 4 ≤ c ^ 16 * nTau (Code.size D) f := by
  have h1 (k l i : D × D) : two a k l i = c ^ 2 * nH (Code.size D) f (enc k) (enc l) (enc i) := by
    rw [nH, mul_sum]; symm; codes m; simp [enc_div, enc_mod, h]; /-> m : D  ⊢ c ^ 2 * (f (enc k.1) (enc m) (enc l.1) (enc i.1) * f (enc m) (enc k.2) (enc l.2) (enc i.2)) = c * f (enc k.1) (enc m) (enc l.1) (enc i.1) * (c * f (enc m) (enc k.2) (enc l.2) (enc i.2)) -/ ring
  have k (k z y) : two a k y z = two a k z y := by simp only [two, ha.ud _ _ z.1, ha.ud _ _ z.2]
  let T := doubled (fun k => (1 : D → ℝ) k.1) (two a)
  have s : Tᵀ = T := by ext u v; /-> u v : (D × D) × D × D  ⊢ Tᵀ u v = T u v -/ simp only [T, doubled, transpose_apply, of_apply, k _ v.1, k _ v.2]
  refine ⟨.trans (b := fro (T * Tᵀ)) ?_ ?_, (Zt_four_le ha.lr ha.ud).trans_eq ?_⟩
  --> ⊢ Zt 1 1 a 4 4 = fro (T * Tᵀ)
  · rw [fro, ip_tr, transpose_mul, s, s, ← sq, ← sq, ← pow_mul]
    --> ⊢ Zt 1 1 a 4 4 = (T ^ (2 * 2)).trace
    simp only [T, doubled_two ha.lr]
    --> ⊢ Zt 1 1 a 4 4 = ((op 4 1 a).submatrix ⇑fold4 ⇑fold4 ^ (2 * 2)).trace
    simp [Zt_trace, pow_submatrix, trace, ← fold4.sum_comp]
  --> ⊢ fro (T * Tᵀ) = c ^ 16 * nTor (Code.size D) f
  · simp only [fro, ip, ← sq]
    --> ⊢ ∑ x, ∑ x_1, (T * Tᵀ) x x_1 ^ 2 = c ^ 16 * nTor (Code.size D) f
    simp only [nTor, nT, ← size_prod, sum_size, mul_apply, T, doubled, transpose_apply, of_apply, enc_div, enc_mod, Pi.one_apply,
      one_mul, h1, mul_mul_mul_comm _ _ (c ^ 2), mul_mul_mul_comm _ _ (c ^ 2 * c ^ 2), ← mul_sum, mul_pow]; ring
  --> ⊢ (tau (two a) fun x x_1 => 1) ^ 2 = c ^ 16 * nTau (Code.size D) f
  · simp only [nTau, tau, sqSum, ← size_prod, sum_size, one_mul, h1, mul_mul_mul_comm _ _ (c ^ 2), ← mul_sum, mul_pow]; /-> ⊢ ((c ^ 2) ^ 2) ^ 2 * ((c ^ 2) ^ 2) ^ 2 * (∑ i, ∑ i_1, (∑ i_2, ∑ i_3, nH (Code.size D) f (enc i_2) (enc i) (enc i_3) * nH (Code.size D) f (enc i_2) (enc i_3) (enc i_1)) ^ 2) ^ 2 = c ^ 16 * (∑ x, ∑ x_1, (∑ x_2, ∑ x_3, nH (Code.size D) f (enc x_2) (enc x) (enc x_3) * nH (Code.size D) f (enc x_2) (enc x_3) (enc x_1)) ^ 2) ^ 2 -/ ring

theorem FixOk.fix {w : ℝ} (H : FixOk w) : FixIn (Zw w) (Zg w rot) (mom3 w 1 1 vac) (momU w vac) := by
  obtain ⟨h0, h1, h2, h3, h4, h5, h6, h7⟩ := H
  --> h0 : nFix w 0 0 ≤ 1.0001;  h1 : 0.998 ≤ nFix w 1 0;  h2 : nFix w 2 0 ≤ 0.999;  h3 : nFix w 3 0 ≤ 3.5
  --> h4 : nFix w 0 1 ≤ 1e-4;  h5 : nFix w 1 1 ≤ 3e-4;  h6 : nFix w 2 1 ≤ 8e-4;  h7 : nFix w 3 1 ≤ 5e-3
  have g0 (s t : Bit) : nG 0 (enc s) (enc t) = (1 : Matrix Bit Bit ℝ) s t := by simp only [nG, enc_inj]; /-> ⊢ (if True then if s = t then 1 else 0 else nRot (enc s) (enc t)) = 1 s t -/ rfl
  have a1 {D} (A : Peps D) : act 1 A = A := by ext; /-> x✝⁴ : Bit;  x✝³ x✝² x✝¹ x✝ : D  ⊢ act 1 A x✝⁴ x✝³ x✝² x✝¹ x✝ = A x✝⁴ x✝³ x✝² x✝¹ x✝ -/ simp [act, one_apply]
  have v0 (s k j l i) : vac s k j l i = 1 / 11 * nW 0 (enc s) (enc k) (enc j) (enc l) (enc i) := by
    fin_cases s <;> simp [vac, nW, wt, enc_fin, enc_unit]
  have v1 (s k j l i) : app (Wt w) vac s k j l i = w * 3 / 32 * nW 0 (enc s) (enc k) (enc j) (enc l) (enc i) := by
    simp [app, pair, vac, nW, Wt_eq, enc_prod, enc_fin, enc_unit]
  have key {D M : Type} [Fintype D] [Fintype M] [DecidableEq D] [DecidableEq M] [Code D] [Code M] {A : Peps D} {B : Peps M} {a b g} (n)
      (hg : ∀ s t, nG n (enc s) (enc t) = (g : Matrix Bit Bit ℝ) s t) (sA : SymTen A) (sB : SymTen B)
      (hA : ∀ s k j l i, A s k j l i = a * nW 0 (enc s) (enc k) (enc j) (enc l) (enc i))
      (hB : ∀ s k j l i, B s k j l i = b * nW 0 (enc s) (enc k) (enc j) (enc l) (enc i)) :=
    tor_eq (f := nFa (Code.size M) 1 n) (c := a * b) (sA.pair (sB.act g)) fun k j l i => by
      --> D M : Type;  A : Peps D;  B : Peps M;  a b : ℝ;  g : Matrix Bit Bit ℝ;  n : ℕ
      --> hg : ∀ (s t : Bit), nG n (enc s) (enc t) = g s t;  sA : SymTen A;  sB : SymTen B
      --> hA : ∀ (s : Bit) (k j l i : D), A s k j l i = a * nW 0 (enc s) (enc k) (enc j) (enc l) (enc i)
      --> hB : ∀ (s : Bit) (k j l i : M), B s k j l i = b * nW 0 (enc s) (enc k) (enc j) (enc l) (enc i)
      --> k j l i : D × M
      --> ⊢ pair A (act g B) k j l i = a * b * nFa (Code.size M) 1 n (enc k) (enc j) (enc l) (enc i)
      simp [pair, act, nFa, sum_range_succ, hA, hB, ← hg, enc_div, enc_mod, enc_fin]; ring
  have kz {g} (n) (hg : ∀ s t, nG n (enc s) (enc t) = (g : Matrix Bit Bit ℝ) s t) := tor_eq (f := nFa 2 2 n) (c := w * 3 / 32 * (w * 3 / 32))
    (SymTen.pair (A := fun s : Bit × Bit => Wt w s.1 s.2) (B := fun s => act g (Wt w s.1) s.2) ⟨fun _ => (sym_Wt ..).1 _, fun _ => (sym_Wt ..).2 _⟩
      ⟨fun _ => ((sym_Wt ..).act g).1 _, fun _ => ((sym_Wt ..).act g).2 _⟩) fun k j l i => by
      --> g : Matrix Bit Bit ℝ;  n : ℕ;  hg : ∀ (s t : Bit), nG n (enc s) (enc t) = g s t;  k j l i : Bit × Bit
      --> ⊢ pair (fun s => Wt w s.1 s.2) (fun s => act g (Wt w s.1) s.2) k j l i = w * 3 / 32 * (w * 3 / 32) * nFa 2 2 n (enc k) (enc j) (enc l) (enc i)
      simp only [pair, act, nFa, nW, Wt_eq, sum_range, Fintype.sum_prod_type, Fin.sum_univ_two, ← hg, enc_div, enc_mod, enc_fin, size_fin]; ring
  --> kz : ∀ {g : Matrix Bit Bit ℝ} (n : ℕ), (∀ (s t : Bit), nG n (enc s) (enc t) = g s t) → Zt 1 1 (pair (fun s => Wt w s.1 s.2) fun s => act g (Wt w s.1) s.2) 4 4 = (w * 3 / 32 * (w * 3 / 32)) ^ 16 * nTor (Code.size (Bit × Bit)) (nFa 2 2 n) ∧ Zt 1 1 (pair (fun s => Wt w s.1 s.2) fun s => act g (Wt w s.1) s.2) 4 4 ≤ (w * 3 / 32 * (w * 3 / 32)) ^ 16 * nTau (Code.size (Bit × Bit)) (nFa 2 2 n)
  have s0 := sym_vac.1; have s1 := (sym_vac.app w).1
  --> s0 : SymTen vac;  s1 : SymTen (app (Wt w) vac)
  have e0 := (key 0 g0 s0 s0 v0 v0).1; have e1 := (key 0 g0 s0 s1 v0 v1).1; have e2 := (key 0 g0 s1 s1 v1 v1).1
  --> e0 : Zt 1 1 (pair vac (act 1 vac)) 4 4 = (1 / 11 * (1 / 11)) ^ 16 * nTor (Code.size (Unit × Unit)) (nFa (Code.size Unit) 1 0)
  --> e1 : Zt 1 1 (pair vac (act 1 (app (Wt w) vac))) 4 4 = (1 / 11 * (w * 3 / 32)) ^ 16 * nTor (Code.size (Unit × Bit × Unit)) (nFa (Code.size (Bit × Unit)) 1 0)
  --> e2 : Zt 1 1 (pair (app (Wt w) vac) (act 1 (app (Wt w) vac))) 4 4 = (w * 3 / 32 * (w * 3 / 32)) ^ 16 * nTor (Code.size ((Bit × Unit) × Bit × Unit)) (nFa (Code.size (Bit × Unit)) 1 0)
  rw [a1] at e0 e1 e2
  --> e0 : Zt 1 1 (pair vac vac) 4 4 = …;  e1 : Zt 1 1 (pair vac (app (Wt w) vac)) 4 4 = …
  --> e2 : Zt 1 1 (pair (app (Wt w) vac) (app (Wt w) vac)) 4 4 = …
  constructor <;> simp only [mom3_0, mom3_1, mom3_2, momU_0, momU_1, momU_2, Zw_two, Zg_two, tp_one]
  --> ⊢ Zt 1 1 (pair vac vac) 4 4 ≤ 1.0001
  exacts [e0.trans_le h0, h1.trans e1.ge, e2.trans_le h2, (kz 0 g0).1.trans_le h3, (key 1 nRot_eq s0 s0 v0 v0).2.trans h4,
    (key 1 nRot_eq s0 s1 v0 v1).2.trans h5, (key 1 nRot_eq s1 s1 v1 v1).2.trans h6, (kz 1 nRot_eq).2.trans h7]

section
variable (n m G : ℕ) (gh gl : ℕ → ℕ)

def Side (o q K J L I : ℕ) (b : F4) (x y : ℕ → ℕ → ℕ → ℕ) (N : ℝ) := ∀ k < n, gh k ≠ K ∨ ∀ l < m ^ o, ∀ i < m ^ q,
  ∑ j ∈ range n, (if gh j = J then ∑ s ∈ range (m ^ (1 - o)), ∑ t ∈ range (m ^ (1 - q)),
    if gl (l + s) = L ∧ gl (i + t) = I then |b k j (l + s) (i + t)| * (y j s t + 1 : ℕ) else 0 else 0) ≤ N * (x k l i + 1 : ℕ)

def Schur (b N : F6) (x : (o q K J L I e k l i : ℕ) → ℕ) := ∀ o < 2, ∀ q < 2, ∀ K < 3, ∀ J < 3, ∀ L < G, ∀ I < G, 0 ≤ N o q K J L I ∧ ∀ e < 2,
  Side n m gh gl ((o + e) % 2) ((q + e) % 2) (if e = 0 then K else J) (if e = 0 then J else K) L I
    (fun k j l i => if e = 0 then b o q k j l i else b o q j k l i) (x o q K J L I e) (x o q K J L I (1 - e)) (N o q K J L I)

def nStack (N N' : F6) (o q k j l i : ℕ) := ∑ m ∈ range 3,
  min (N o 1 (k / n) (j / n) l m * N' 0 q (k % n) (j % n) m i) (N o 0 (k / n) (j / n) l m * N' 1 q (k % n) (j % n) m i)
end

def toO (f : F6) : OBox D M S := fun o q k j l i => f o.toNat q.toNat (enc k) (enc j) (enc l) (enc i)

theorem stack_toO {H : Type} [Code H] (N N') :
    stackN (toO N : OBox D M (Fin 3)) (toO N' : OBox H _ S) = toO (nStack (Code.size H) N N') := by
  ext; /-> x✝⁵ x✝⁴ : Bool;  x✝³ x✝² : D × H;  x✝¹ : M;  x✝ : S  ⊢ stackN (toO N) (toO N') x✝⁵ x✝⁴ x✝³ x✝² x✝¹ x✝ = toO (nStack (Code.size H) N N') x✝⁵ x✝⁴ x✝³ x✝² x✝¹ x✝ -/ simp [stackN, toO, nStack, sum_range, enc_div, enc_mod, enc_fin]

def code (o : Bool) (l : M) : ℕ := if o then enc l else 0

section
variable [DecidableEq S] {gh gl : ℕ → ℕ} {g : D → Fin 3} {g' : M → S} (h1 : ∀ k, gh (enc k) = enc (g k)) (h2 : ∀ l, gl (enc l) = enc (g' l))
include h1 h2

theorem Side.le {o q : Bool} {K J L I b x y N} (h : Side (Code.size D) (Code.size M) gh gl o.toNat q.toNat (enc K) (enc J) (enc L) (enc I) b x y N)
    (h0 : 0 ≤ N) (k l i) : ∑ j, fiber o l (fun l => fiber q i fun i => if g k = K ∧ g j = J ∧ g' l = L ∧ g' i = I then
      |b (enc k) (enc j) (enc l) (enc i)| * (y (enc j) (code (!o) l) (code (!q) i) + 1 : ℕ) / (x (enc k) (code o l) (code q i) + 1 : ℕ) else 0) ≤ N := by
  by_cases hk : g k = K; swap
  --> hk : ¬g k = K
  · simpa [hk, fiber]
  --> hk : g k = K
  have lt (o) (l : M) : code o l < Code.size M ^ o.toNat := by cases o <;> simp [code, enc_lt]
  have f {o l} {g : ℕ → ℝ} {F : M → ℝ} (h : ∀ m, code o m = code o l → code o l + code (!o) m = enc m → g (code (!o) m) = F m) :
      ∑ t ∈ range (Code.size M ^ (1 - o.toNat)), g t = fiber o l F := by
    cases o
    --> h : ∀ (m : M), code false m = code false l → code false l + code (!false) m = enc m → g (code (!false) m) = F m
    --> ⊢ ∑ t ∈ range (Code.size M ^ (1 - false.toNat)), g t = fiber false l F
    · exact sum_code (by simp) fun m => h m rfl (zero_add _)
    --> h : ∀ (m : M), code true m = code true l → code true l + code (!true) m = enc m → g (code (!true) m) = F m
    --> ⊢ ∑ t ∈ range (Code.size M ^ (1 - true.toNat)), g t = fiber true l F
    · simpa [fiber, code] using h l rfl rfl
  refine le_trans (ge_of_eq ?_) ((div_le_iff₀ (by positivity)).2 ((h _ (enc_lt k)).neg_resolve_left (hk ▸ h1 k) _ (lt o l) _ (lt q i)))
  simp only [ite_sum_zero, sum_div]
  refine sum_code rfl fun j => f fun _ e1 e2 => f fun _ e3 e4 => ?_
  --> j : D;  e1 : code o x✝¹ = code o l;  e2 : code o l + code (!o) x✝¹ = enc x✝¹
  --> e3 : code q x✝ = code q i;  e4 : code q i + code (!q) x✝ = enc x✝  ⊢ (long)
  simp only [e1, e2, e3, e4, h1, h2, hk, enc_inj, ite_and, if_true, ite_div, zero_div]

theorem Schur.tab {b N x} (h : Schur (Code.size D) (Code.size M) (Code.size S) gh gl b N x) : Tab g g' g' (toO b) (toO N) := by
  let X (e) (o q : Bool) (k j : D) (l i : M) (a b c) : ℝ := (x o.toNat q.toNat (enc (g k)) (enc (g j)) (enc (g' l)) (enc (g' i)) e a b c + 1 : ℕ)
  let U (o q k j l i) := X 0 o q k j l i (enc k) (code o l) (code q i)
  let V (o q k j l i) := X 1 o q k j l i (enc j) (code (!o) l) (code (!q) i)
  refine Tab.schur (P := fun o q k j l i => |toO b o q k j l i| * V o q k j l i / U o q k j l i)
    (Q := fun o q k j l i => |toO b o q k j l i| * U o q k j l i / V o q k j l i) (fun o q k j l i => ?_) fun o q K J L I => ?_
  --> o q : Bool;  k j : D;  l i : M
  --> ⊢ 0 ≤ |toO b o q k j l i| * V o q k j l i / U o q k j l i ∧ 0 ≤ |toO b o q k j l i| * U o q k j l i / V o q k j l i ∧ toO b o q k j l i ^ 2 ≤ |toO b o q k j l i| * V o q k j l i / U o q k j l i * (|toO b o q k j l i| * U o q k j l i / V o q k j l i)
  · simp only [U, V, X]; exact ⟨by positivity, by positivity, by field_simp; /-> ⊢ toO b o q k j l i ^ 2 ≤ |toO b o q k j l i| ^ 2 -/ simp⟩
  --> o q : Bool;  K J : Fin 3;  L I : S
  --> ⊢ 0 ≤ toO N o q K J L I ∧ ∀ (k : D) (l i : M), (∑ j, fiber o l fun l => fiber q i fun i => if g k = K ∧ g j = J ∧ g' l = L ∧ g' i = I then |toO b o q k j l i| * V o q k j l i / U o q k j l i else 0) ≤ toO N o q K J L I ∧ (∑ j, fiber (!o) l fun l => fiber (!q) i fun i => if g j = K ∧ g k = J ∧ g' l = L ∧ g' i = I then |toO b o q j k l i| * U o q j k l i / V o q j k l i else 0) ≤ toO N o q K J L I
  obtain ⟨h0, h⟩ := h _ o.toNat_lt _ q.toNat_lt _ (enc_lt K) _ (enc_lt J) _ (enc_lt L) _ (enc_lt I)
  --> h0 : 0 ≤ N o.toNat q.toNat (enc K) (enc J) (enc L) (enc I)
  have e : ∀ o : Bool, (o.toNat + 0) % 2 = o.toNat ∧ (o.toNat + 1) % 2 = (!o).toNat := by decide
  have s0 := h 0 two_pos; have s1 := h 1 one_lt_two
  --> s0 : Side (Code.size D) (Code.size M) gh gl ((o.toNat + 0) % 2) ((q.toNat + 0) % 2) (if 0 = 0 then enc K else enc J) (if 0 = 0 then enc J else enc K) (enc L) (enc I) (fun k j l i => if 0 = 0 then b o.toNat q.toNat k j l i else b o.toNat q.toNat j k l i) (x o.toNat q.toNat (enc K) (enc J) (enc L) (enc I) 0) (x o.toNat q.toNat (enc K) (enc J) (enc L) (enc I) (1 - 0)) (N o.toNat q.toNat (enc K) (enc J) (enc L) (enc I))
  --> s1 : Side (Code.size D) (Code.size M) gh gl ((o.toNat + 1) % 2) ((q.toNat + 1) % 2) (if 1 = 0 then enc K else enc J) (if 1 = 0 then enc J else enc K) (enc L) (enc I) (fun k j l i => if 1 = 0 then b o.toNat q.toNat k j l i else b o.toNat q.toNat j k l i) (x o.toNat q.toNat (enc K) (enc J) (enc L) (enc I) 1) (x o.toNat q.toNat (enc K) (enc J) (enc L) (enc I) (1 - 1)) (N o.toNat q.toNat (enc K) (enc J) (enc L) (enc I))
  simp only [e, if_true, one_ne_zero, if_false] at s0 s1
  --> s0 : Side (Code.size D) (Code.size M) gh gl o.toNat q.toNat (enc K) (enc J) (enc L) (enc I) (fun k j l i => b o.toNat q.toNat k j l i) … … …
  --> s1 : Side (Code.size D) (Code.size M) gh gl (!o).toNat (!q).toNat (enc J) (enc K) (enc L) (enc I) (fun k j l i => b o.toNat q.toNat j k l i) … … …
  refine ⟨h0, fun k l i => ⟨le_trans (le_of_eq ?_) (s0.le h1 h2 h0 k l i), le_trans (le_of_eq ?_) (s1.le h1 h2 h0 k l i)⟩⟩ <;>
    congrm ∑ j, fiber _ _ fun l => fiber _ _ fun i => ?_ <;> refine if_ctx_congr (by tauto) ?_ (fun _ => rfl) <;> rintro ⟨rfl, rfl, rfl, rfl⟩
  --> k : D;  l✝ i✝ : M;  j : D;  l i : M
  --> h0 : 0 ≤ N o.toNat q.toNat (enc (g k)) (enc (g j)) (enc (g' l)) (enc (g' i))
  --> s0 : Side (Code.size D) (Code.size M) gh gl o.toNat q.toNat (enc (g k)) (enc (g j)) (enc (g' l)) (enc (g' i)) … (x o.toNat q.toNat (enc (g k)) (enc (g j)) (enc (g' l)) (enc (g' i)) 0) (x o.toNat q.toNat (enc (g k)) (enc (g j)) (enc (g' l)) (enc (g' i)) (1 - 0)) (N o.toNat q.toNat (enc (g k)) (enc (g j)) (enc (g' l)) (enc (g' i)))
  --> s1 : Side (Code.size D) (Code.size M) gh gl (!o).toNat (!q).toNat (enc (g j)) (enc (g k)) (enc (g' l)) (enc (g' i)) … (x o.toNat q.toNat (enc (g k)) (enc (g j)) (enc (g' l)) (enc (g' i)) 1) (x o.toNat q.toNat (enc (g k)) (enc (g j)) (enc (g' l)) (enc (g' i)) (1 - 1)) (N o.toNat q.toNat (enc (g k)) (enc (g j)) (enc (g' l)) (enc (g' i)))
  --> ⊢ … = |b o.toNat q.toNat (enc k) (enc j) (enc l) (enc i)| * ↑(x o.toNat q.toNat (enc (g k)) (enc (g j)) (enc (g' l)) (enc (g' i)) (1 - 0) (enc j) (code (!o) l) (code (!q) i) + 1) / ↑(x o.toNat q.toNat (enc (g k)) (enc (g j)) (enc (g' l)) (enc (g' i)) 0 (enc k) (code o l) (code q i) + 1)
  · rfl
  --> k : D;  l✝ i✝ : M;  j : D;  l i : M
  --> h0 : 0 ≤ N o.toNat q.toNat (enc (g j)) (enc (g k)) (enc (g' l)) (enc (g' i))
  --> s0 : Side (Code.size D) (Code.size M) gh gl o.toNat q.toNat (enc (g j)) (enc (g k)) (enc (g' l)) (enc (g' i)) … (x o.toNat q.toNat (enc (g j)) (enc (g k)) (enc (g' l)) (enc (g' i)) 0) (x o.toNat q.toNat (enc (g j)) (enc (g k)) (enc (g' l)) (enc (g' i)) (1 - 0)) (N o.toNat q.toNat (enc (g j)) (enc (g k)) (enc (g' l)) (enc (g' i)))
  --> s1 : Side (Code.size D) (Code.size M) gh gl (!o).toNat (!q).toNat (enc (g k)) (enc (g j)) (enc (g' l)) (enc (g' i)) … (x o.toNat q.toNat (enc (g j)) (enc (g k)) (enc (g' l)) (enc (g' i)) 1) (x o.toNat q.toNat (enc (g j)) (enc (g k)) (enc (g' l)) (enc (g' i)) (1 - 1)) (N o.toNat q.toNat (enc (g j)) (enc (g k)) (enc (g' l)) (enc (g' i)))
  --> ⊢ … = |b o.toNat q.toNat (enc j) (enc k) (enc l) (enc i)| * ↑(x o.toNat q.toNat (enc (g j)) (enc (g k)) (enc (g' l)) (enc (g' i)) (1 - 1) (enc j) (code (!!o) l) (code (!!q) i) + 1) / ↑(x o.toNat q.toNat (enc (g j)) (enc (g k)) (enc (g' l)) (enc (g' i)) 1 (enc k) (code (!o) l) (code (!q) i) + 1)
  · simp only [Bool.not_not]; /-> ⊢ … = … * ↑(x o.toNat q.toNat (enc (g j)) (enc (g k)) (enc (g' l)) (enc (g' i)) (1 - 1) (enc j) (code o l) (code q i) + 1) / … -/ rfl

end
end Ice

end
end

section -- T.Mod



/-! Identities that hold at many points, and modulo many primes. -/

set_option autoImplicit false
set_option maxHeartbeats 200000
open Finset Matrix
noncomputable section
namespace Ice

/-- More than `k` of the numbers below `R`. -/
def Many (R k : ℕ) (P : ℕ → Prop) : Prop := ∃ s : Finset ℕ, k < #s ∧ ∀ r ∈ s, r < R ∧ P r

theorem Many.mono {R k P} {Q : ℕ → Prop} (h : Many R k P) (H : ∀ r, P r → Q r) : Many R k Q :=
  h.imp fun _ h => ⟨h.1, fun r hr => (h.2 r hr).imp_right (H r)⟩

theorem Many.elim {R k P} {Q : Prop} (h : Many R k P) (H : ∀ r, P r → Q) : Q := by
  obtain ⟨s, h, k⟩ := h
  --> s : Finset ℕ;  h : k✝ < #s;  k : ∀ r ∈ s, r < R ∧ P r
  obtain ⟨r, hr⟩ := card_pos.1 (Nat.zero_lt_of_lt h)
  --> r : ℕ;  hr : r ∈ s
  exact H r (k r hr).2

def ManyAll (R : ℕ) : ∀ {n}, (Fin n → ℕ) → ((Fin n → ℕ) → Prop) → Prop
  | 0, _, P => P ![]
  | _ + 1, k, P => Many R (k 0) fun r => ManyAll R (Fin.tail k) fun v => P (Fin.cons r v)

open Classical in
theorem many_of_count {R n : ℕ} (hR : 0 < R) (k : Fin n → ℕ) (P : (Fin n → ℕ) → Prop)
    (h : (∑ i, k i) * R ^ n < R * ∑ v : Fin n → Fin R, if P (Fin.val ∘ v) then 1 else 0) : ManyAll R k P := by
  induction n with
  --> k : Fin 0 → ℕ;  P : (Fin 0 → ℕ) → Prop
  --> h : (∑ i, k i) * R ^ 0 < R * ∑ v, if P (Fin.val ∘ v) then 1 else 0
  | zero => by_contra k; /-> h : (∑ i, k✝ i) * R ^ 0 < R * ∑ v, if P (Fin.val ∘ v) then 1 else 0;  k : ¬ManyAll R k✝ P  ⊢ False -/ simp [Subsingleton.elim _ ![], show ¬P ![] from k] at h
  | succ n ih =>
    --> ih : ∀ (k : Fin n → ℕ) (P : (Fin n → ℕ) → Prop), ((∑ i, k i) * R ^ n < R * ∑ v, if P (Fin.val ∘ v) then 1 else 0) → ManyAll R k P
    --> k : Fin (n + 1) → ℕ;  P : (Fin (n + 1) → ℕ) → Prop
    --> h : (∑ i, k i) * R ^ (n + 1) < R * ∑ v, if P (Fin.val ∘ v) then 1 else 0
    let Q (r) := ManyAll R (Fin.tail k) fun v => P (Fin.cons r v)
    refine ⟨{r ∈ range R | Q r}, ?_, by simp [Q]⟩
    --> ⊢ k 0 < #({r ∈ range R | Q r})
    have key (r) : (R * ∑ v : Fin n → Fin R, if P (Fin.cons r (Fin.val ∘ v)) then 1 else 0) ≤
        (if Q r then 1 else 0) * R ^ (n + 1) + (∑ i, Fin.tail k i) * R ^ n := by
      split
      --> h✝ : Q r
      --> ⊢ (R * ∑ v, if P (Fin.cons r (Fin.val ∘ v)) then 1 else 0) ≤ 1 * R ^ (n + 1) + (∑ i, Fin.tail k i) * R ^ n
      · grw [sum_le_sum (g := 1) fun _ _ => by split <;> simp]; /-> ⊢ R * ∑ i, 1 i ≤ 1 * R ^ (n + 1) + (∑ i, Fin.tail k i) * R ^ n -/ simp [pow_succ']
      --> h✝ : ¬Q r
      --> ⊢ (R * ∑ v, if P (Fin.cons r (Fin.val ∘ v)) then 1 else 0) ≤ 0 * R ^ (n + 1) + (∑ i, Fin.tail k i) * R ^ n
      · simpa [-sum_boole] using mt (ih _ _) ‹_›
    rw [← (Fin.consEquiv fun _ => Fin R).sum_comp, Fintype.sum_prod_type, mul_sum] at h
    --> h : (∑ i, k i) * R ^ (n + 1) < ∑ i, R * ∑ y, if P (Fin.val ∘ (Fin.consEquiv fun x => Fin R) (i, y)) then 1 else 0
    simp only [Fin.consEquiv, Equiv.coe_fn_mk, Fin.comp_cons] at h
    --> h : (∑ i, k i) * R ^ (n + 1) < ∑ x, R * ∑ x_1, if P (Fin.cons (↑x) (Fin.val ∘ x_1)) then 1 else 0
    replace h := h.trans_le (sum_le_sum fun r _ => key r)
    --> h : (∑ i, k i) * R ^ (n + 1) < ∑ i, ((if Q ↑i then 1 else 0) * R ^ (n + 1) + (∑ i, Fin.tail k i) * R ^ n)
    rw [card_filter, sum_range]
    --> ⊢ k 0 < ∑ i, if Q ↑i then 1 else 0
    rw [sum_add_distrib, ← sum_mul, Fin.sum_univ_succ, Fin.sum_const, smul_eq_mul] at h
    --> h : (k 0 + ∑ i, k i.succ) * R ^ (n + 1) < (∑ i, if Q ↑i then 1 else 0) * R ^ (n + 1) + R * ((∑ i, Fin.tail k i) * R ^ n)
    exact Nat.lt_of_mul_lt_mul_right (a := R ^ (n + 1)) (by unfold Fin.tail at h; /-> h : (k 0 + ∑ i, k i.succ) * R ^ (n + 1) < … + R * ((∑ i, k i.succ) * R ^ n)  ⊢ k 0 * R ^ (n + 1) < (∑ i, if Q ↑i then 1 else 0) * R ^ (n + 1) -/ linear_combination h)

open Chance MeasureTheory in
theorem many_of_law {R n : ℕ} (hR : 0 < R) (k : Fin n → ℕ) (P : (Fin n → ℕ) → Prop) {Q : Draw → Prop}
    (h : 1 / 10 ^ 9 < law.real {d | Q d}) (hP : ∀ d, Q d → P fun i => randint d i R) (hk : (∑ i, k i) * 1000000000 ≤ R) :
    ManyAll R k P := by
  classical
  have one (v : Fin n → Fin R) : law.real (⋂ i : Fin n, {d | randint d i R = v i}) = (1 / R) ^ n := by
    rw [measureReal_def, (indep_uniform.precomp Fin.val_injective).meas_iInter (s := fun i : Fin n => {d | randint d i R = v i}) fun i => ⟨{u : ℝ | ⌊R * u⌋₊ % R = v i},
      (measurable_from_nat (f := … (left out)
    --> ⊢ (∏ i, law {d | randint d (↑i) R = ↑(v i)}).toReal = (1 / ↑R) ^ n
    simp only [ENNReal.toReal_prod, ← measureReal_def, law_randint _ (v _).2, Fin.prod_const]
  have := h.trans_le <| (measureReal_mono (h₂ := measure_ne_top law _) fun d hd => Set.mem_biUnion (x := fun i => ⟨_, randint_lt d i hR⟩)
    (mem_filter.2 ⟨mem_univ _, hP d hd⟩) (by simp)).trans
    (measureReal_biUnion_finset_le {v : Fin n → Fin R | P (Fin.val ∘ v)} fun v => ⋂ i : Fin n, {d | randint d i R = v i})
  --> this : 1 / 10 ^ 9 < ∑ p with P (Fin.val ∘ p), law.real (⋂ i, {d | randint d (↑i) R = ↑(p i)})
  simp only [one, sum_const, nsmul_eq_mul, div_pow, one_pow] at this
  --> this : 1 / 10 ^ 9 < ↑(#{v | P (Fin.val ∘ v)}) * (1 / ↑R ^ n)
  field_simp at this
  --> this : ↑R ^ n < 10 ^ 9 * ↑(#{v | P (Fin.val ∘ v)})
  norm_cast at this
  --> this : R ^ n < 10 ^ 9 * #{v | P (Fin.val ∘ v)}
  exact many_of_count hR k P (by rw [← card_filter]; /-> ⊢ (∑ i, k i) * R ^ n < R * #{i | P (Fin.val ∘ i)} -/ nlinarith [Nat.zero_le (R ^ n)])

section
variable {F : Type} [CommRing F]

def ch (r : F) : ℕ → F
  | 0 => 2
  | 1 => r
  | n + 2 => r * ch r (n + 1) - ch r n

theorem ch_mul (r : F) (a b : ℕ) : ch r a * ch r b = ch r (a + b) + ch r (a - b + (b - a)) := by
  wlog h : a ≤ b
  --> this : ∀ {F : Type} [inst : CommRing F] (r : F) (a b : ℕ), a ≤ b → ch r a * ch r b = ch r (a + b) + ch r (a - b + (b - a))
  --> h : ¬a ≤ b
  · rw [mul_comm, this r b a (by omega)]; /-> ⊢ ch r (b + a) + ch r (b - a + (a - b)) = ch r (a + b) + ch r (a - b + (b - a)) -/ ring_nf
  --> h : a ≤ b
  induction a using Nat.twoStepInduction with
  --> h : 0 ≤ b  ⊢ ch r 0 * ch r b = ch r (0 + b) + ch r (0 - b + (b - 0))
  | zero => simp [ch, two_mul]
  --> h : 1 ≤ b  ⊢ ch r 1 * ch r b = ch r (1 + b) + ch r (1 - b + (b - 1))
  | one => obtain ⟨c, rfl⟩ := Nat.exists_eq_add_of_le' h; /-> c : ℕ;  h : 1 ≤ c + 1  ⊢ ch r 1 * ch r (c + 1) = ch r (1 + (c + 1)) + ch r (1 - (c + 1) + (c + 1 - 1)) -/ simp [ch, add_comm 1]
  | more a h0 h1 =>
    --> h0 : a ≤ b → ch r a * ch r b = ch r (a + b) + ch r (a - b + (b - a))
    --> h1 : a + 1 ≤ b → ch r (a + 1) * ch r b = ch r (a + 1 + b) + ch r (a + 1 - b + (b - (a + 1)))
    --> h : a + 2 ≤ b  ⊢ ch r (a + 2) * ch r b = ch r (a + 2 + b) + ch r (a + 2 - b + (b - (a + 2)))
    obtain ⟨c, rfl⟩ := Nat.exists_eq_add_of_le' h
    --> c : ℕ
    --> h0 : a ≤ c + (a + 2) → ch r a * ch r (c + (a + 2)) = ch r (a + (c + (a + 2))) + ch r (a - (c + (a + 2)) + (c + (a + 2) - a))
    --> h1 : a + 1 ≤ c + (a + 2) → ch r (a + 1) * ch r (c + (a + 2)) = ch r (a + 1 + (c + (a + 2))) + ch r (a + 1 - (c + (a + 2)) + (c + (a + 2) - (a + 1)))
    --> h : a + 2 ≤ c + (a + 2)
    --> ⊢ ch r (a + 2) * ch r (c + (a + 2)) = ch r (a + 2 + (c + (a + 2))) + ch r (a + 2 - (c + (a + 2)) + (c + (a + 2) - (a + 2)))
    have := h0 (by omega); have := h1 (by omega)
    --> this✝ : ch r a * ch r (c + (a + 2)) = ch r (a + (c + (a + 2))) + ch r (a - (c + (a + 2)) + (c + (a + 2) - a))
    --> this : ch r (a + 1) * ch r (c + (a + 2)) = ch r (a + 1 + (c + (a + 2))) + ch r (a + 1 - (c + (a + 2)) + (c + (a + 2) - (a + 1)))
    rw [show a - _ + _ = c + 2 by omega, show a + 1 - _ + _ = c + 1 by omega, Nat.add_right_comm a 1, Nat.add_right_comm a 2] at *
    --> h0 : a ≤ c + (a + 2) → ch r a * ch r (c + (a + 2)) = ch r (a + (c + (a + 2))) + ch r (c + 2)
    --> h1 : a + 1 ≤ c + (a + 2) → ch r (a + 1) * ch r (c + (a + 2)) = ch r (a + (c + (a + 2)) + 1) + ch r (c + 1)
    --> this✝ : ch r a * ch r (c + (a + 2)) = ch r (a + (c + (a + 2))) + ch r (c + 2)
    --> this : ch r (a + 1) * ch r (c + (a + 2)) = ch r (a + (c + (a + 2)) + 1) + ch r (c + 1)
    --> ⊢ ch r (a + 2) * ch r (c + (a + 2)) = ch r (a + (c + (a + 2)) + 2) + …
    rw [ch, sub_mul, mul_assoc, this, ‹ch r a * _ = _›]; simp [ch]; /-> ⊢ r * (r * (r * ch r (a + (c + a) + 1) - ch r (a + (c + a))) - ch r (a + (c + (a + 1))) + ch r (c + 1)) - (r * ch r (a + (c + a) + 1) - ch r (a + (c + a)) + (r * ch r (c + 1) - ch r c)) = r * (r * (r * ch r (a + (c + a) + 1) - ch r (a + (c + a))) - ch r (a + (c + (a + 1)))) - (r * ch r (a + (c + a) + 1) - ch r (a + (c + a))) + ch r c -/ ring

open Polynomial in
theorem ch_poly (n : ℕ) : (∀ r : F, (ch X n).eval r = ch r n) ∧
    ∀ j, n ≤ j → (ch (X : F[X]) n).coeff j = if j = n then if n = 0 then 2 else 1 else 0 := by
  induction n using Nat.twoStepInduction with
  --> ⊢ (∀ (r : F), eval r (ch X 0) = ch r 0) ∧ ∀ (j : ℕ), 0 ≤ j → (ch X 0).coeff j = if j = 0 then if 0 = 0 then 2 else 1 else 0
  | zero => exact ⟨by simp [ch], by rintro (_ | j) <;> simp [ch]⟩
  --> ⊢ (∀ (r : F), eval r (ch X 1) = ch r 1) ∧ ∀ (j : ℕ), 1 ≤ j → (ch X 1).coeff j = if j = 1 then if 1 = 0 then 2 else 1 else 0
  | one => simp [ch, coeff_X, eq_comm]
  --> h0 : (∀ (r : F), eval r (ch X n) = ch r n) ∧ ∀ (j : ℕ), n ≤ j → (ch X n).coeff j = if j = n then if n = 0 then 2 else 1 else 0
  --> h1 : (∀ (r : F), eval r (ch X (n + 1)) = ch r (n + 1)) ∧ ∀ (j : ℕ), n + 1 ≤ j → (ch X (n + 1)).coeff j = if j = n + 1 then if n + 1 = 0 then 2 else 1 else 0
  --> ⊢ (∀ (r : F), eval r (ch X (n + 2)) = ch r (n + 2)) ∧ ∀ (j : ℕ), n + 2 ≤ j → (ch X (n + 2)).coeff j = if j = n + 2 then if n + 2 = 0 then 2 else 1 else 0
  | more n h0 h1 => exact ⟨by simp [ch, h0.1, h1.1], fun (j + 1) h => by simp [ch, h1.2 j (by omega), h0.2 (j + 1) (by omega)]; /-> j : ℕ;  h : n + 2 ≤ j + 1  ⊢ j + 1 = n → (if n = 0 then 2 else 1) = 0 -/ omega⟩

variable {Y : Type} [Fintype Y] [Code Y]

def chv (r : F) (y : Y) : F := ch r (enc y)

def probe (x : F) (B b : ℕ) (y : Y) : F := if enc y % B = b then ch x (enc y / B + 1) else 0

structure Good (R p : ℕ) : Prop where
  prime : p.Prime
  le : R ≤ p
  odd : 2 < p

open Polynomial in
theorem Good.freivalds {R p k : ℕ} (hp : Good R p) {P} (h : Many R k P) (hk : Code.size Y ≤ k) {f g : Y → ZMod p}
    (H : ∀ r, P r → f ⬝ᵥ chv r = g ⬝ᵥ chv r) : f = g := by
  have := Fact.mk hp.1
  --> this : Fact (Nat.Prime p)
  obtain ⟨s, hs, h⟩ := h
  --> s : Finset ℕ;  hs : k < #s;  h : ∀ r ∈ s, r < R ∧ P r
  have : ∑ y, (f y - g y) • ch (X : (ZMod p)[X]) (enc y) = 0 := by
    refine eq_zero_of_natDegree_lt_card_of_eval_eq_zero (f := fun r : s => (r.1 : ZMod p)) _ (fun a b e => Subtype.ext <|
      CharP.natCast_injOn_Iio (ZMod p) p ((h _ a.2).1.trans_le hp.2) ((h _ b.2).1.trans_le hp.2) e) (fun r => ?_) ?_
    --> r : ↥s  ⊢ eval (↑↑r) (∑ y, (f y - g y) • ch X (enc y)) = 0
    · simpa [eval_finsetSum, (ch_poly _).1, sub_mul, sub_eq_zero, dotProduct, chv] using H _ (h _ r.2).2
    --> ⊢ (∑ y, (f y - g y) • ch X (enc y)).natDegree < Fintype.card ↥s
    · refine lt_of_le_of_lt (b := k) (natDegree_sum_le_of_forall_le _ _ fun y _ => natDegree_le_iff_coeff_eq_zero.2 fun j hj => ?_) (by simpa)
      --> y : Y;  x✝ : y ∈ univ;  j : ℕ;  hj : k < j  ⊢ ((f y - g y) • ch X (enc y)).coeff j = 0
      have := enc_lt y
      --> this : enc y < Code.size Y
      rw [coeff_smul, (ch_poly _).2 _ (by omega), if_neg (by omega), smul_zero]
  by_contra! ne
  --> ne : f ≠ g  ⊢ False
  obtain ⟨y, hy, mx⟩ := Set.exists_max_image {y | f y ≠ g y} enc (Set.toFinite _) (Function.ne_iff.1 ne)
  --> y : Y;  hy : y ∈ {y | f y ≠ g y};  mx : ∀ b ∈ {y | f y ≠ g y}, enc b ≤ enc y
  have e := congr(coeff $this (enc y))
  --> e : (∑ y, (f y - g y) • ch X (enc y)).coeff (enc y) = coeff 0 (enc y)
  have two : (2 : ZMod p) ≠ 0 := Ring.two_ne_zero (by rw [ZMod.ringChar_zmod_n]; /-> ⊢ p ≠ 2 -/ exact hp.3.ne')
  rw [finsetSum_coeff, Fintype.sum_eq_single y fun z hz => ?_] at e
  --> e : ((f y - g y) • ch X (enc y)).coeff (enc y) = coeff 0 (enc y)
  · rw [coeff_smul, (ch_poly _).2 _ le_rfl, if_pos rfl] at e
    --> e : ((f y - g y) • if enc y = 0 then 2 else 1) = coeff 0 (enc y)
    exact mul_ne_zero (sub_ne_zero.2 hy) (by split <;> simp [two]) e
  --> e : ∑ b, ((f b - g b) • ch X (enc b)).coeff (enc y) = coeff 0 (enc y);  z : Y;  hz : z ≠ y
  --> ⊢ ((f z - g z) • ch X (enc z)).coeff (enc y) = 0
  · by_cases e : f z = g z
    --> e : f z = g z
    · simp [e]
    --> e : ¬f z = g z
    · simp [(ch_poly _).2 _ (mx z e), enc_inj, hz.symm]

theorem Good.trace {R p N B : ℕ} (hp : Good R p) {P} (h : Many R N P) (hB : 0 < B ∧ 2 * ((Code.size Y - 1) / B) + 2 < N)
    {f : ℕ → ZMod p} {Q : Matrix Y Y (ZMod p)}
    (H : ∀ x, P x → ∑ i ∈ range N, f i * ch ↑x i = ∑ b ∈ range B, probe ↑x B b ⬝ᵥ Q *ᵥ probe ↑x B b) : f 0 = Q.trace := by
  let e (y : Y) := enc y / B + 1
  have he (y) : 0 < e y ∧ 2 * e y < N := by
    have := Nat.div_le_div_right (c := B) (Nat.le_sub_one_of_lt (enc_lt y))
    --> this : enc y / B ≤ (Code.size Y - 1) / B
    exact ⟨Nat.succ_pos _, by unfold e; /-> ⊢ 2 * (enc y / B + 1) < N -/ omega⟩
  let g (i : ℕ) := ∑ s, ∑ t, (if enc s % B = enc t % B then Q s t else 0) *
    ((if i = e s + e t then 1 else 0) + if i = e s - e t + (e t - e s) then 1 else 0)
  refine (congrFun (hp.freivalds (Y := Fin N) (f := fun i => f i) (g := fun i => g i) h le_rfl fun x hx => ?_) ⟨0, by omega⟩).trans ?_
  --> x : ℕ;  hx : P x  ⊢ (fun i => f ↑i) ⬝ᵥ chv ↑x = (fun i => g ↑i) ⬝ᵥ chv ↑x
  · refine ((sum_range _).symm.trans (H x hx)).trans (.trans ?_ (sum_range fun i => g i * ch ↑x i))
    --> ⊢ ∑ b ∈ range B, probe (↑x) B b ⬝ᵥ Q *ᵥ probe (↑x) B b = ∑ i ∈ range N, g i * ch (↑x) i
    simp only [dotProduct, mulVec, g, mul_sum, sum_mul]
    --> ⊢ ∑ b ∈ range B, ∑ x_1, ∑ i, probe (↑x) B b x_1 * (Q x_1 i * probe (↑x) B b i) = ∑ x_1 ∈ range N, ∑ x_2, ∑ i, (if enc x_2 % B = enc i % B then Q x_2 i else 0) * ((if x_1 = e x_2 + e i then 1 else 0) + if x_1 = e x_2 - e i + (e i - e x_2) then 1 else 0) * ch (↑x) x_1
    refine (pull% 1).trans (sum_congr rfl fun s _ => (pull% 1).trans (.trans ?_ (sum_comm ..))) |>.trans (sum_comm ..)
    --> s : Y;  x✝ : s ∈ univ
    --> ⊢ ∑ y, ∑ x_1 ∈ range B, probe (↑x) B x_1 s * (Q s y * probe (↑x) B x_1 y) = ∑ x_1, ∑ y ∈ range N, (if enc s % B = enc x_1 % B then Q s x_1 else 0) * ((if y = e s + e x_1 then 1 else 0) + if y = e s - e x_1 + (e x_1 - e s) then 1 else 0) * ch (↑x) y
    refine sum_congr rfl fun t _ => ?_
    --> t : Y;  x✝ : t ∈ univ
    --> ⊢ ∑ x_1 ∈ range B, probe (↑x) B x_1 s * (Q s t * probe (↑x) B x_1 t) = ∑ y ∈ range N, (if enc s % B = enc t % B then Q s t else 0) * ((if y = e s + e t then 1 else 0) + if y = e s - e t + (e t - e s) then 1 else 0) * ch (↑x) y
    have := he s; have := he t
    --> this✝ : 0 < e s ∧ 2 * e s < N;  this : 0 < e t ∧ 2 * e t < N
    rw [sum_eq_single_of_mem (enc s % B) (mem_range.2 (Nat.mod_lt _ hB.1)) fun b _ h => by simp [probe, h.symm]]
    --> ⊢ probe (↑x) B (enc s % B) s * (Q s t * probe (↑x) B (enc s % B) t) = …
    by_cases h : enc s % B = enc t % B
    --> h : enc s % B = enc t % B
    · simp only [probe, h, if_true, mul_assoc, ← mul_sum, add_mul, boole_mul, sum_add_distrib, sum_ite_eq', mem_range]
      --> ⊢ ch (↑x) (enc s / B + 1) * (Q s t * ch (↑x) (enc t / B + 1)) = Q s t * ((if e s + e t < N then ch (↑x) (e s + e t) else 0) + if e s - e t + (e t - e s) < N then ch (↑x) (e s - e t + (e t - e s)) else 0)
      rw [if_pos (by omega), if_pos (by omega), ← ch_mul, mul_left_comm]
    --> h : ¬enc s % B = enc t % B
    · simp [probe, h, Ne.symm h]
  --> ⊢ g ↑⟨0, ⋯⟩ = Q.trace
  · refine sum_congr rfl fun s _ => (Fintype.sum_eq_single s fun t ht => ?_).trans (by simp [e])
    --> s : Y;  x✝ : s ∈ univ;  t : Y;  ht : t ≠ s
    --> ⊢ (if enc s % B = enc t % B then Q s t else 0) * ((if ↑⟨0, ⋯⟩ = e s + e t then 1 else 0) + if ↑⟨0, ⋯⟩ = e s - e t + (e t - e s) then 1 else 0) = 0
    have := he s
    --> this : 0 < e s ∧ 2 * e s < N
    split
    --> h✝ : enc s % B = enc t % B
    --> ⊢ Q s t * ((if ↑⟨0, ⋯⟩ = e s + e t then 1 else 0) + if ↑⟨0, ⋯⟩ = e s - e t + (e t - e s) then 1 else 0) = 0
    · have : e s ≠ e t := fun h => ht (enc_inj.1 (Nat.ext_div_mod (Nat.succ_injective h) ‹_›).symm)
      rw [if_neg (by dsimp only; omega), if_neg (by dsimp only; omega)]; /-> ⊢ Q s t * (0 + 0) = 0 -/ simp
    --> h✝ : ¬enc s % B = enc t % B
    --> ⊢ 0 * ((if ↑⟨0, ⋯⟩ = e s + e t then 1 else 0) + if ↑⟨0, ⋯⟩ = e s - e t + (e t - e s) then 1 else 0) = 0
    · simp

end

/-- `f` is the same integer in each ring, and has at most `h` bits. -/
def Ht (h : ℕ) (f : ∀ (R : Type) [CommRing R], R) : Prop := ∃ n : ℤ, |n| ≤ 2 ^ h ∧ ∀ R [CommRing R], f R = n

namespace Ht
variable {a b : ℕ} {f g : ∀ (R : Type) [CommRing R], R}

theorem mono (h : Ht a f) (hab : a ≤ b) : Ht b f := h.imp fun _ => .imp_left fun h => h.trans (by gcongr; /-> ⊢ 1 ≤ 2 -/ simp)

theorem nat {n : ℕ} (a) (h : n ≤ 2 ^ a) : Ht a fun _ _ => n := ⟨n, mod_cast h, by simp⟩
theorem zero : Ht 0 fun _ _ => 0 := ⟨0, by simp⟩
theorem one : Ht 0 fun _ _ => 1 := ⟨1, by simp⟩
theorem two : Ht 1 fun _ _ => 2 := ⟨2, by simp⟩
theorem neg : Ht a f → Ht a fun R _ => -f R := fun ⟨n, h, e⟩ => ⟨-n, by simp [*]⟩

theorem mul : Ht a f → Ht b g → Ht (a + b) fun R _ => f R * g R := fun ⟨n, h, e⟩ ⟨m, k, e'⟩ =>
  ⟨n * m, by grw [abs_mul, h, k, pow_add], by simp [*]⟩

theorem pow (k : ℕ) : Ht a f → Ht (a * k) fun R _ => f R ^ k := fun ⟨n, h, e⟩ => ⟨n ^ k, by grw [abs_pow, h, pow_mul], by simp [*]⟩

theorem add (h : Ht a f) (k : Ht b g) : Ht (max a b + 1) fun R _ => f R + g R :=
  let ⟨n, h, e⟩ := h.mono (le_max_left a b); let ⟨m, k, e'⟩ := k.mono (le_max_right a b)
  ⟨n + m, by grw [abs_add_le, h, k, pow_succ, mul_two], by simp [*]⟩

theorem sub (h : Ht a f) (k : Ht b g) : Ht (max a b + 1) fun R _ => f R - g R := by simpa only [sub_eq_add_neg] using h.add k.neg

theorem ite {P : Prop} {d : Decidable P} (h : Ht a f) (k : Ht b g) : Ht (max a b) fun R _ => if P then f R else g R := by
  cases d; /-> h✝ : ¬P -/ exacts [k.mono (by simp), h.mono (by simp)]

theorem sum {Y : Type} {s : Finset Y} {f : Y → ∀ (R : Type) [CommRing R], R} (hs : #s ≤ 2 ^ b) (h : ∀ y, Ht a (f y)) :
    Ht (b + a) fun R _ => ∑ y ∈ s, f y R := by
  choose n h e using h
  --> n : Y → ℤ;  h : ∀ (y : Y), |n y| ≤ 2 ^ a
  --> e : ∀ (y : Y) (R : Type) [inst : CommRing R], f y R = ↑(n y)
  refine ⟨∑ y ∈ s, n y, ?_, by simp [e]⟩
  --> ⊢ |∑ y ∈ s, n y| ≤ 2 ^ (b + a)
  grw [abs_sum_le_sum_abs, sum_le_sum fun y _ => h y, sum_const, hs]; /-> ⊢ 2 ^ b • 2 ^ a ≤ 2 ^ (b + a) -/ simp [pow_add]

end Ht

/-- The candidates for the modulus. -/
def pick (R : ℕ) (off : ℕ → ℕ) (r : ℕ) : ℕ := R + r % R + off r % 512

theorem Ht.eq {R : ℕ} {off P} {f g : ∀ (R : Type) [CommRing R], R} (hf : Ht 1740 f) (hg : Ht 1740 g) (hR : 2 ^ 46 ≤ R)
    (h : Many R (512 * 37) P) (H : ∀ r, P r → Good R (pick R off r) ∧ f (ZMod (pick R off r)) = g _) : f ℝ = g ℝ := by
  obtain ⟨n, hn, e⟩ := hf.sub hg
  --> n : ℤ;  hn : |n| ≤ 2 ^ (max 1740 1740 + 1)
  --> e : ∀ (R : Type) [inst : CommRing R], (fun R x => f R - g R) R inst = ↑n
  obtain ⟨s, hs, h⟩ := h
  --> s : Finset ℕ;  hs : 512 * 37 < #s;  h : ∀ r ∈ s, r < R ∧ P r
  refine sub_eq_zero.1 ((e ℝ).trans (Int.cast_eq_zero.2 ?_))
  --> ⊢ n = 0
  have h1 := card_le_mul_card_image (f := pick R off) s 512 fun p _ =>
    (card_le_card (t := Icc (p - R - 511) (p - R)) fun r hr => by 
      --> p : ℕ;  x✝ : p ∈ image (pick R off) s;  r : ℕ;  hr : r ∈ {a ∈ s | pick R off a = p}
      --> ⊢ r ∈ Icc (p - R - 511) (p - R)
      obtain ⟨hr, e⟩ := mem_filter.1 hr
      --> hr : r ∈ s;  e : pick R off r = p
      rw [pick, Nat.mod_eq_of_lt (h r hr).1] at e; simp; omega).trans (by simp; /-> p : ℕ;  x✝ : p ∈ image (pick R off) s  ⊢ p - R < 512 + (p - R - 511) -/ omega)
  --> h1 : #s ≤ 512 * #(image (pick R off) s)
  have key : ∀ p ∈ s.image (pick R off), Good R p ∧ p ∣ n.natAbs := forall_mem_image.2 fun r hr =>
    (H r (h r hr).2).imp_right fun k => Int.natCast_dvd.1 ((ZMod.intCast_zmod_eq_zero_iff_dvd ..).1 ((e _).symm.trans (sub_eq_zero.2 k)))
  refine Int.natAbs_eq_zero.1 (Nat.eq_zero_of_dvd_of_lt (prod_primes_dvd _ (fun p h => (key p h).1.1.prime) fun p h => (key p h).2)
    (lt_of_lt_of_le ?_ (pow_card_le_prod _ _ _ fun p h => hR.trans (key p h).1.2)))
  --> ⊢ n.natAbs < (2 ^ 46) ^ #(image (pick R off) s)
  rw [← pow_mul]; zify
  --> ⊢ |n| < 2 ^ (46 * #(image (pick R off) s))
  exact hn.trans_lt (pow_lt_pow_right₀ one_lt_two (by omega))

end Ice

end
end

section -- T.Prog



/-! The tests that tools/prog.py writes for one network, and the matrices that they are about.
A hint may be any function of the random numbers that come before it. -/

set_option autoImplicit false
set_option maxHeartbeats 200000
open Finset Matrix
noncomputable section
namespace Ice

abbrev N1 := ℕ → ℕ
abbrev N2 := ℕ → N1
abbrev N3 := ℕ → N2
abbrev N4 := ℕ → N3

def mag (z : ℕ) : ℕ := z / 2 % 36028797018963968
def sv (R : Type) [CommRing R] (z : ℕ) : R := (-1) ^ (z % 2) * mag z
def gr (k par : ℕ) : ℕ := if k = 0 then 0 else 2 - par % 2

section
variable (p : ℕ)
def mulm (a b : ℕ) : ℕ := if a < 65536 then a * b % p else
  (((a / 35184372088832 * b % p * 32768 + a / 1073741824 % 32768 * b) % p * 32768 + a / 32768 % 32768 * b) % p * 32768 + a % 32768 * b) % p
def sqm (a : ℕ) := mulm p a a
def smulm (z b : ℕ) := mulm p (mag z) (if z % 2 = 0 then b else p - b)
def dotm (n : ℕ) (f g : N1) := (∑ a ∈ range n, mulm p (f a) (g a)) % p
def dotm2 (n d : ℕ) (f g : N2) := (∑ a ∈ range n, dotm p d (f a) (g a)) % p
def IsCh (f : N1) (r n : ℕ) := f 0 = 2 ∧ f 1 = r ∧ ∀ i < n, (f (i + 2) + f i) % p = mulm p r (f (i + 1))
end

structure Top where
  (R deg D : ℕ)
  (odd chi full : N1)
  (cz depth : N2)
  limb : N3
  Az : ℕ → N4

namespace Top
variable (G : Top)
def wide (h : ℕ) := if h = 0 then G.D else 2 * G.D
def pa (k : ℕ) := k / G.D + G.odd (k % G.D)
def az (s k j l i : ℕ) := G.Az s (k % G.D) (j % G.D) (l % G.D) (i % G.D)
def ww (s t k j l i : ℕ) := wt (s + t + k / G.D + j / G.D + l / G.D + i / G.D)
def T (R : Type) [CommRing R] (h s k j l i : ℕ) : R :=
  if h = 0 then sv R (G.az s k j l i) else ∑ t ∈ range 2, G.ww s t k j l i * sv R (G.az t k j l i)
def Tm (p h s k j l i : ℕ) :=
  if h = 0 then smulm p (G.az s k j l i) 1 else dotm p 2 (G.ww s · k j l i) fun t => smulm p (G.az t k j l i) 1
end Top

structure Hint0 where
  cols : ℕ
  (off row mate blocks : N1)
  (len cls slot : N2)
  (val basis : N3)

structure Hint1 where
  pw : N1
  coef : N2

structure HintN where
  nco : N3
  nph : N4

structure HintM where
  (zn zS : N1)
  (zq zi zw co ph Zc : N2)
  yy : N3
  uu : (r1 : ℕ) → N3

structure Hint2 where
  Cx : N1
  R1 : (r1 : ℕ) → N1
  R2 : (r2 : ℕ) → N1
  R3 : (r3 : ℕ) → N1
  R4 : (r4 : ℕ) → N1
  Er : (r3 : ℕ) → N2
  hN : (m : ℕ) → HintN
  hM : (m bb : ℕ) → HintM

structure Hints where
  h0 : Hint0
  h1 : (r0 : ℕ) → Hint1
  h2 : (r0 rx : ℕ) → Hint2

structure Ctx extends Top, Hint0 where
  n : ℕ

namespace Ctx
variable (C : Ctx) (R : Type) [CommRing R]
def χ := C.chi C.n
def d1 := C.wide (C.n / 2)
def d2 := C.wide (min C.n 1)
def d := C.d1 * C.d2
abbrev X := Fin C.χ
abbrev K := Fin C.d1 × Fin C.d2
abbrev Y := C.X × C.K
def par (k : ℕ) := C.pa (k / C.d2) + C.pa (k % C.d2)
def dep (m : ℕ) := C.depth C.n m % 5
def omN (m a k : ℕ) := if m < 27 ∧ (gr a a ≠ m / 9 ∨ gr k (C.par k) ≠ m % 3) then 0 else 1
def wN (m a : ℕ) := if m < 27 ∧ gr a a ≠ m / 3 % 3 then 0 else 1
abbrev In (s q : ℕ) := s < C.cols ∧ C.row s = q ∧ C.mate s < C.cols ∧ C.mate (C.mate s) = s ∧ C.mate s ≠ s
def inP (a k : ℕ) := if C.In (C.slot a k) (a * C.d + k) then 1 else 0

def big (m n : ℕ) : R := ∑ j ∈ range n, sv R (C.limb C.n m j) * (281474976710656 : ℕ) ^ j
def low (k a b : ℕ) : R := ∑ t ∈ range (C.len a b % 1024), sv R (C.val a b t) *
  if (C.par k + (a + b) % 2) % 2 = 0 then sv R (C.basis (C.cls a b) t k % 512) else 0
def E (k : C.K) (a b : C.X) := C.low R (enc k) (max (enc a) (enc b)) (min (enc a) (enc b))
def c (a : C.X) := sv R (C.cz C.n (enc a))
def a (k j l i : C.K) := ∑ s : Bit, C.T R (C.n / 2) (enc s) (enc k.1) (enc j.1) (enc l.1) (enc i.1) *
  C.T R (min C.n 1) (enc s) (enc k.2) (enc j.2) (enc l.2) (enc i.2)
def F0 : Matrix C.Y C.X R := of fun u β => C.E R u.2 u.1 β
def F : Matrix C.Y C.X R := of fun u β => C.c R u.1 * C.E R u.2 u.1 β
def M : Matrix C.Y C.Y R := of fun u v => ∑ β, ∑ j, ∑ l, C.E R l u.1 β * C.c R β * C.E R j β v.1 * C.a R u.2 j l v.2
def Zm : Matrix (C.X × C.K × C.K) C.Y R := of fun z v => ∑ j, C.a R z.2.1 j z.2.2 v.2 * C.E R j z.1 v.1
def P (u : C.Y) : R := C.inP (enc u.1) (enc u.2)
def Pi : Matrix C.Y (Fin C.cols) R := of fun u t => let s := C.slot (enc u.1) (enc u.2)
  if C.In s (enc u.1 * C.d + enc u.2) then (if enc t = C.mate s then 1 else 0) + if enc t = s then if s < C.mate s then 1 else -1 else 0 else 0
def om (m : ℕ) (u : C.Y) : R := if m < 28 then C.omN m (enc u.1) (enc u.2) else if m < 30 then C.c R u.1 else (1 - C.P R u) * C.c R u.1
def wn (m : ℕ) (a : C.X) : R := if m = 28 then C.c R a else wN m (enc a)
def Fn (m : ℕ) : Matrix C.Y C.X R := of fun u β => C.om R m u * C.E R u.2 u.1 β * C.wn R m β

def Q (m : ℕ) : Matrix C.X C.X R := if m < 32 then ((C.Fn R m)ᵀ * C.Fn R m) ^ C.dep m else
  if m = 32 then (C.F R * diagonal (C.c R))ᵀ * (C.M R * C.F R) else
  if m = 33 then (C.M R * C.F R)ᵀ * (C.M R * C.F R) else (C.Zm R * C.F R)ᵀ * (C.Zm R * C.F R)

def Q' (m : ℕ) := (C.Pi R)ᵀ * (if m = 35 then (C.M R)ᵀ * ((1 + (1 - diagonal (C.P R))) * C.M R) else
  residForm (C.M R) (diagonal (C.P R)) (C.big R 37 3 • C.F R)) * C.Pi R

/-- What the tests prove. -/
def Sound := (∀ m < 34, (C.Q R m).trace = C.big R m 24) ∧
  (C.full C.n ≠ 0 → (C.Q R 34).trace = C.big R 34 24 ∧ ∀ i < 2, (C.Q' R (35 + i)).trace = C.big R (35 + i) 24)

end Ctx

structure Run extends Ctx, Hint1, Hint2 where
  (p x : ℕ)

namespace Run
variable (C : Run) (r1 r2 r3 r4 m b : ℕ)
def dX := dotm C.p C.χ
def dK := dotm C.p C.d
def dY := dotm2 C.p C.χ C.d
def cm (a : ℕ) := smulm C.p (C.cz C.n a) 1
def tc (v : N2) (a k : ℕ) := mulm C.p (v a k) (C.cm a)
def bigm (n : ℕ) := dotm C.p n (fun j => smulm C.p (C.limb C.n m j) 1) C.pw
def pr (B b s : ℕ) := if s % B = b then C.Cx (s / B + 1) else 0

def Rb (o S t : ℕ) := (∑ k ∈ range C.d, if (C.par k + o) % 2 = 0 then smulm C.p (C.basis S t k % 512) (C.R4 r4 k % C.p) else 0) % C.p
def G (a b : ℕ) := (∑ t ∈ range (C.len a b % 1024), smulm C.p (C.val a b t) (C.Rb r4 ((a + b) % 2) (C.cls a b) t)) % C.p
def Last := IsCh C.p (C.R4 r4) r4 C.d ∧ ∀ a < C.χ, C.dK (C.Er r3 a) (C.R4 r4) = C.dX (fun b => C.G r4 (max a b) (min a b)) (C.R3 r3)

def t1 (s k j l i : ℕ) := dotm C.p C.d1 (C.Tm C.p (C.n / 2) s · j l i) fun t => C.R1 r1 (t * C.d2 + k)
def t2 (s k j l i : ℕ) := dotm C.p C.d1 (C.t1 r1 s k j · i) fun t => C.R2 r2 (t * C.d2 + l)
def t3 (i j : ℕ) := (∑ s ∈ range 2, dotm2 C.p C.d2 C.d2 (C.Tm C.p (min C.n 1) s · (j % C.d2) · (i % C.d2))
  (C.t2 r1 r2 s · (j / C.d2) · (i / C.d2))) % C.p
def Ea (a i : ℕ) := C.dK (C.Er r3 a) (C.t3 r1 r2 i)

def cOk (w : N1) (v : N2) := C.dX w (C.R3 r3) = C.dY v (C.Er r3)
def xOk (v : N2) (w : N1) := ∀ k < C.d, C.dX (v · k) (C.R3 r3) = C.dX w (C.Er r3 · k)
def mOk (y u v : N2) := C.dX (fun a => C.dK (u a) (C.R2 r2)) (C.R3 r3) = C.dY v (C.Ea r1 r2 r3) ∧
  C.cOk r3 (fun a => C.dK (y a) (C.R1 r1)) (C.tc u)
def poly := dotm C.p C.deg (C.coef m) C.Cx
def dOk (B n : ℕ) := 0 < B ∧ 2 * ((n - 1) / B) + 2 < C.deg
def pOk (B n : ℕ) (f : N1) := C.dOk B n ∧ C.poly m = (∑ b ∈ range B, f b) % C.p

def omm (a k : ℕ) := if m < 28 then C.omN m a k else if m < 30 then C.cm a else (1 - C.inP a k) * C.cm a
def wm (a : ℕ) := if m = 28 then C.cm a else Ctx.wN m a
def vn (i a : ℕ) := if i = 0 then C.pr (C.blocks m) b a else mulm C.p (C.wm m a) ((C.hN m).nco b (i - 1) a)
def fn (i a k : ℕ) := mulm C.p (C.omm m a k) ((C.hN m).nph b i a k)
def OkN := (∀ b < C.blocks m, ∀ i < (C.dep m + 1) / 2, C.xOk r3 ((C.hN m).nph b i) fun a => mulm C.p (C.wm m a) (C.vn m b i a)) ∧
  (∀ b < C.blocks m, ∀ i < C.dep m / 2, C.cOk r3 ((C.hN m).nco b i) fun a k => mulm C.p (C.omm m a k) (C.fn m b i a k)) ∧
  C.pOk m (C.blocks m) C.χ fun b => if C.dep m % 2 = 0 then C.dX (C.vn m b (C.dep m / 2)) (C.vn m b (C.dep m / 2))
    else C.dY (C.fn m b (C.dep m / 2)) (C.fn m b (C.dep m / 2))

def nB := C.blocks (32 + m) * 4
def nc := if m = 0 ∧ C.full C.n ≠ 0 then 3 else 2
def pb := C.pr (C.nB m) b
def pe (s : ℕ) := (C.pb m b (C.mate s) + mulm C.p (C.pb m b s) (if s < C.mate s then 1 else C.p - 1)) % C.p
def V0 (a k : ℕ) := if m = 0 then C.tc (C.hM m b).ph a k else if C.inP a k = 0 then 0 else C.pe m b (C.slot a k)
def V (i a k : ℕ) := if i = 0 then C.V0 m b a k else (2 - i + m * (1 - C.inP a k)) * (C.hM m b).yy 0 a k % C.p
def zW (S i : ℕ) := let H := C.hM m b; if H.zq S i < C.d * C.d ∧ H.zi S (H.zq S i) = i then H.zw S i else 0
def zM (S i : ℕ) := dotm C.p 8 (fun j => C.zW m b S (i * 8 + j)) fun j => C.zW m b S (i * 8 + j)
def zR (S i : ℕ) := let H := C.hM m b
  dotm C.p 8 (fun j => C.zW m b S (i * 8 + j)) fun j => mulm C.p (C.R1 r1 (H.zq S (i * 8 + j) / C.d)) (C.R2 r2 (H.zq S (i * 8 + j) % C.d))
def zOk := let H := C.hM m b; ∀ a < C.χ, C.dK (H.uu r1 0 a) (C.R2 r2) = dotm C.p (H.zn (H.zS a)) (H.Zc a) (C.zR r1 r2 m b (H.zS a))
def zz (a : ℕ) := let H := C.hM m b; dotm C.p (H.zn (H.zS a)) (C.zM m b (H.zS a)) fun i => sqm C.p (H.Zc a i)
def mu2 := sqm C.p (C.bigm 37 3)
def ff (a k : ℕ) := mulm C.p (C.tc (C.hM m b).ph a k) C.mu2

def OkB := let H := C.hM m b
  C.xOk r3 H.ph (fun a => if m = 0 then C.pb m b a else H.co 0 a) ∧ (∀ i < 3, C.cOk r3 (H.co i) (C.tc (C.V m b i))) ∧
  (∀ i < 1 + m, C.mOk r1 r2 r3 (H.yy i) (H.uu r1 i) (C.V m b i)) ∧ (C.nc m = 2 ∨ C.zOk r1 r2 m b)

instance : Decidable (C.OkB r1 r2 r3 m b) := by unfold OkB xOk mOk cOk zOk; infer_instance

def term (i : ℕ) := let H := C.hM m b
  if m = 0 then if i = 0 then C.dX (fun a => mulm C.p (C.pb m b a) (C.cm a)) (H.co 1) else
    if i = 1 then C.dY (H.yy 0) (H.yy 0) else (∑ a ∈ range C.χ, C.zz m b a) % C.p
  else if i = 0 then C.dY (H.yy 0) (C.V m b 1) else
    C.dY (fun a k => C.inP a k * H.yy 1 a k) (H.yy 1) + C.dY (fun a k => (1 + (1 - C.inP a k)) * C.ff m b a k) (C.ff m b) +
    mulm C.p (C.dY (fun a k => C.inP a k * H.yy 1 a k) (C.ff m b) + mulm C.p (C.dX (H.co 1) (H.co 1) + 2 * C.dX (H.co 2) (H.co 2)) C.mu2) (C.p - 1)

/-- Each block returns one number, so that its tables can be freed. -/
def block := if C.OkB r1 r2 r3 m b then dotm C.p (C.nc m) (C.term m b) (C.R3 r3) else 1152921504606846976

def OkM := let t := ∑ i ∈ range (C.blocks (32 + m)), ∑ j ∈ range 4, C.block r1 r2 r3 m (i * 4 + j)
  C.dOk (C.nB m) (if m = 0 then C.χ else C.cols) ∧ t < 1152921504606846976 ∧ dotm C.p (C.nc m) (fun i => C.poly (32 + 3 * m + i)) (C.R3 r3) = t % C.p

def Early := (∀ i < 16777216, C.p % (i + 2) ≠ 0) ∧ C.pw 0 = 1 ∧ (∀ j < 24, C.pw (j + 1) = mulm C.p 281474976710656 (C.pw j)) ∧
  C.cols ≤ 8388608 ∧ ∀ m < 37, C.coef m 0 = C.bigm m 24

def Main := C.Early ∧ IsCh C.p C.Cx C.x C.deg ∧ IsCh C.p (C.R1 r1) r1 C.d ∧ IsCh C.p (C.R2 r2) r2 C.d ∧ IsCh C.p (C.R3 r3) r3 C.χ ∧
  (∀ i < 7, ∀ j < 5, 32 ≤ i * 5 + j ∨ C.OkN r3 (i * 5 + j)) ∧ ∀ m < 1 + C.full C.n, C.OkM r1 r2 r3 m

end Run

def Hints.run (H : Hints) (G : Top) (n r0 x : ℕ) : Run := ⟨⟨G, H.h0, n⟩, H.h1 r0, H.h2 r0 x, pick G.R H.h0.off r0, x⟩

def Top.Ok (G : Top) := 0 < G.D ∧ G.D ≤ 16 ∧ (∀ n < 3, 0 < G.chi n ∧ G.chi n ≤ 8192) ∧ 70368744177664 ≤ G.R ∧ G.R ≤ 140737488000000 ∧
  (30208 + G.deg) * 1000000000 ≤ G.R

end Ice

end
end

section -- T.Check


/-! Hints that pass the tests at many points are right. -/

set_option autoImplicit false
set_option maxHeartbeats 200000
attribute [-simp] CharP.cast_eq_zero
open Finset Matrix
noncomputable section
namespace Ice

section
variable {p : ℕ} {X Y : Type} [Code X] [Code Y] [Fintype X] [Fintype Y]

@[simp] theorem mulm_cast (a b : ℕ) : (mulm p a b : ZMod p) = a * b := by
  rw [mulm]; split
  --> h✝ : a < 65536  ⊢ ↑(a * b % p) = ↑a * ↑b
  · simp
  --> h✝ : ¬a < 65536
  --> ⊢ ↑((((a / 35184372088832 * b % p * 32768 + a / 1073741824 % 32768 * b) % p * 32768 + a / 32768 % 32768 * b) % p * 32768 + a % 32768 * b) % p) = ↑a * ↑b
  conv_rhs => rw [show a = ((a / 35184372088832 * 32768 + a / 1073741824 % 32768) * 32768 + a / 32768 % 32768) * 32768 + a % 32768 by omega]
  --> ⊢ … = ↑(((a / 35184372088832 * 32768 + a / 1073741824 % 32768) * 32768 + a / 32768 % 32768) * 32768 + a % 32768) * ↑b
  simp; /-> ⊢ ((↑(a / 35184372088832) * ↑b * 32768 + ↑(a / 1073741824 % 32768) * ↑b) * 32768 + ↑(a / 32768 % 32768) * ↑b) * 32768 + ↑(a % 32768) * ↑b = (((↑(a / 35184372088832) * 32768 + ↑(a / 1073741824 % 32768)) * 32768 + ↑(a / 32768 % 32768)) * 32768 + ↑(a % 32768)) * ↑b -/ ring

@[simp] theorem sqm_cast (a : ℕ) : (sqm p a : ZMod p) = a * a := mulm_cast a a

theorem smulm_cast (z : ℕ) {b : ℕ} (h : b ≤ p) : (smulm p z b : ZMod p) = sv (ZMod p) z * b := by
  rcases Nat.mod_two_eq_zero_or_one z with k | k <;> simp [smulm, sv, k, h, ZMod.natCast_self]

@[simp] theorem smulm_one [NeZero p] (z : ℕ) : (smulm p z 1 : ZMod p) = sv (ZMod p) z := by rw [smulm_cast z NeZero.one_le]; /-> ⊢ sv (ZMod p) z * ↑1 = sv (ZMod p) z -/ simp

@[simp] theorem smulm_mod [NeZero p] (z b : ℕ) : (smulm p z (b % p) : ZMod p) = sv (ZMod p) z * b := by
  rw [smulm_cast z (Nat.mod_lt _ (NeZero.pos p)).le]; /-> ⊢ sv (ZMod p) z * ↑(b % p) = sv (ZMod p) z * ↑b -/ simp

@[simp] theorem pred_cast [NeZero p] : ((p - 1 : ℕ) : ZMod p) = -1 := by simp [NeZero.one_le, ZMod.natCast_self]

variable (p X) in
def v1 (f : N1) (x : X) : ZMod p := f (enc x)

theorem dotm_cast (f g) : dotm p (Code.size X) f g = v1 p X f ⬝ᵥ v1 p X g := by simp [dotm, sum_size, dotProduct, v1]

theorem IsCh.cast {f r n} (h : IsCh p f r n) (i) (hi : i < n + 2) : (f i : ZMod p) = ch (r : ZMod p) i := by
  induction i using Nat.twoStepInduction with
  --> hi : 0 < n + 2  ⊢ ↑(f 0) = ch (↑r) 0
  | zero => simp [h.1, ch]
  --> hi : 1 < n + 2  ⊢ ↑(f 1) = ch (↑r) 1
  | one => simp [h.2.1, ch]
  --> h0 : i < n + 2 → ↑(f i) = ch (↑r) i;  h1 : i + 1 < n + 2 → ↑(f (i + 1)) = ch (↑r) (i + 1)
  --> hi : i + 2 < n + 2  ⊢ ↑(f (i + 2)) = ch (↑r) (i + 2)
  | more i h0 h1 => rw [ch, ← h0 (by omega), ← h1 (by omega), ← mulm_cast, ← h.2.2 i (by omega)]; /-> ⊢ ↑(f (i + 2)) = ↑((f (i + 2) + f i) % p) - ↑(f i) -/ simp

theorem IsCh.vec {f r n} (h : IsCh p f r n) (e : Code.size X = n) : v1 p X f = chv (r : ZMod p) := funext fun x => h.cast _ (by have := enc_lt x; /-> this : enc x < Code.size X  ⊢ enc x < n + 2 -/ omega)

theorem IsCh.probe {f r n B} (h : IsCh p f r n) (e : 2 * ((Code.size X - 1) / B) + 2 < n) (b) :
    v1 p X (fun s => if s % B = b then f (s / B + 1) else 0) = probe (r : ZMod p) B b := funext fun y => by
  --> ⊢ v1 p X (fun s => if s % B = b then f (s / B + 1) else 0) y = Ice.probe (↑r) B b y
  have := Nat.div_le_div_right (c := B) (Nat.le_sub_one_of_lt (enc_lt y))
  --> this : enc y / B ≤ (Code.size X - 1) / B
  simp [v1, Ice.probe, h.cast (enc y / B + 1) (by omega)]

theorem dot_gram {R : Type} [CommRing R] {X Y : Type} [Fintype X] [Fintype Y] (A : Matrix Y X R) (x y) : x ⬝ᵥ Aᵀ *ᵥ y = A *ᵥ x ⬝ᵥ y := by
  rw [dotProduct_mulVec, vecMul_transpose]

end

namespace Ctx
variable (C : Ctx) {R : Type} [CommRing R]

theorem E_symm (k a b) : C.E R k a b = C.E R k b a := by rw [E, E, max_comm, min_comm]
theorem sumX {R : Type} [AddCommMonoid R] (g : ℕ → R) : ∑ i ∈ range C.χ, g i = ∑ a : C.X, g (enc a) := sum_size C.X g
theorem sumK {R : Type} [AddCommMonoid R] (g : ℕ → R) : ∑ i ∈ range C.d, g i = ∑ a : C.K, g (enc a) := sum_size C.K g
theorem inP_le (a k) : C.inP a k ≤ 1 := by unfold inP; /-> ⊢ (if C.In (C.slot a k) (a * C.d + k) then 1 else 0) ≤ 1 -/ split <;> simp
theorem F_eq : C.F R = diagonal (fun u : C.Y => C.c R u.1) * C.F0 R := by ext; /-> i✝ : C.Y;  j✝ : C.X  ⊢ C.F R i✝ j✝ = ((diagonal fun u => C.c R u.1) * C.F0 R) i✝ j✝ -/ simp [F, F0]
theorem Fn_eq (m) : C.Fn R m = diagonal (C.om R m) * C.F0 R * diagonal (C.wn R m) := by ext; /-> i✝ : C.Y;  j✝ : C.X  ⊢ C.Fn R m i✝ j✝ = (diagonal (C.om R m) * C.F0 R * diagonal (C.wn R m)) i✝ j✝ -/ simp [Fn, F0]

end Ctx

namespace Run
variable (C : Run) {r1 r2 r3 r4 m b : ℕ}

abbrev 𝔽 := ZMod C.p
def v2 (f : N2) (u : C.Y) : C.𝔽 := f (enc u.1) (enc u.2)

theorem dX_cast (f g) : C.dX f g = v1 C.p C.X f ⬝ᵥ v1 C.p C.X g := dotm_cast (X := C.X) f g
theorem dK_cast (f g) : C.dK f g = v1 C.p C.K f ⬝ᵥ v1 C.p C.K g := dotm_cast (X := C.K) f g
theorem dY_cast (f g) : C.dY f g = C.v2 f ⬝ᵥ C.v2 g := by
  rw [dotProduct, Fintype.sum_prod_type]; /-> ⊢ ↑(C.dY f g) = ∑ x, ∑ y, C.v2 f (x, y) * C.v2 g (x, y) -/ simp [dY, dotm2, dotm, Ctx.sumX, Ctx.sumK, v2]

def Ok (r1 r2 r3 : ℕ) := C.Main r1 r2 r3 ∧ C.v2 (C.Er r3) = C.F0 C.𝔽 *ᵥ chv ↑r3

structure Rich : Prop where
  good : Good C.R C.p
  hX : Code.size C.X ≤ 8192
  hK : Code.size C.K ≤ 1024
  pos : 0 < C.χ
  many : Many C.R 1024 fun r1 => Many C.R 1024 fun r2 => Many C.R 8192 (C.Ok r1 r2)

def Claim {S : Type} [Fintype S] [Code S] (m B : ℕ) (Q : Matrix S S C.𝔽) := C.dOk B (Code.size S) ∧
  ∑ i ∈ range C.deg, (C.coef m i : C.𝔽) * ch ↑C.x i = ∑ b ∈ range B, probe ↑C.x B b ⬝ᵥ Q *ᵥ probe ↑C.x B b

variable [NeZero C.p]

@[simp] theorem cm_cast (a : C.X) : C.cm (enc a) = C.c C.𝔽 a := smulm_one _

theorem tc_cast (v) : C.v2 (C.tc v) = diagonal (fun u : C.Y => C.c C.𝔽 u.1) *ᵥ C.v2 v := by
  ext; /-> x✝ : C.Y  ⊢ C.v2 (C.tc v) x✝ = ((diagonal fun u => C.c C.𝔽 u.1) *ᵥ C.v2 v) x✝ -/ simp [v2, tc, mulVec_diagonal, mul_comm]

theorem t3_cast (i j : C.K) : C.t3 r1 r2 (enc i) (enc j) = ∑ l, ∑ k, C.a C.𝔽 k j l i * v1 C.p C.K (C.R1 r1) k * v1 C.p C.K (C.R2 r2) l := by
  simp [t3, t2, t1, dotm2, dotm, enc_div, enc_mod]
  --> ⊢ ∑ x ∈ range 2, ∑ x_1 ∈ range C.d2, ∑ x_2 ∈ range C.d2, ↑(C.Tm C.p (min C.n 1) x x_1 (enc j.2) x_2 (enc i.2)) * ∑ x_3 ∈ range C.d1, (∑ x_4 ∈ range C.d1, ↑(C.Tm C.p (C.n / 2) x x_4 (enc j.1) x_3 (enc i.1)) * ↑(C.R1 r1 (x_4 * C.d2 + x_1))) * ↑(C.R2 r2 (x_3 * C.d2 + x_2)) = …
  have (h s k j l i : ℕ) : C.Tm C.p h s k j l i = C.T C.𝔽 h s k j l i := by simp [Top.Tm, Top.T, dotm]
  simp only [this, Ctx.a, v1, Fintype.sum_prod_type, enc_prod, enc_fin, size_fin, sum_range, sum_mul, mul_sum]
  --> ⊢ ∑ i_1, ∑ i_2, ∑ i_3, ∑ x, ∑ i_4, C.T C.𝔽 (min C.n 1) ↑i_1 ↑i_2 ↑j.2 ↑i_3 ↑i.2 * (C.T C.𝔽 (C.n / 2) ↑i_1 ↑i_4 ↑j.1 ↑x ↑i.1 * ↑(C.R1 r1 (↑i_4 * C.d2 + ↑i_2)) * ↑(C.R2 r2 (↑x * C.d2 + ↑i_3))) = ∑ x, ∑ x_1, ∑ x_2, ∑ x_3, ∑ x_4, C.T C.𝔽 (C.n / 2) ↑x_4 ↑x_2 ↑j.1 ↑x ↑i.1 * C.T C.𝔽 (min C.n 1) ↑x_4 ↑x_3 ↑j.2 ↑x_1 ↑i.2 * ↑(C.R1 r1 (↑x_2 * C.d2 + ↑x_3)) * ↑(C.R2 r2 (↑x * C.d2 + ↑x_1))
  sums 3 2 2 1 0; ring

variable {C}

theorem er_eq (hp : Good C.R C.p) (hK : Code.size C.K ≤ 1024) (h : Many C.R 1024 fun r4 => C.Last r3 r4 ∧ C.Main r1 r2 r3) :
    C.Ok r1 r2 r3 := by
  refine h.elim fun _ k => ⟨k.2, funext fun ⟨a, l⟩ => congrFun (hp.freivalds h hK (f := v1 _ _ (C.Er r3 (enc a)))
    (g := fun l => (C.F0 C.𝔽 *ᵥ chv ↑r3) (a, l)) fun r4 ⟨h, _⟩ => ?_) l⟩
  --> k : C.Last r3 x✝² ∧ C.Main r1 r2 r3;  x✝¹ : C.Y;  a : C.X;  l : C.K;  r4 : ℕ
  --> x✝ : C.Last r3 r4 ∧ C.Main r1 r2 r3;  h : C.Last r3 r4;  right✝ : C.Main r1 r2 r3
  --> ⊢ v1 C.p C.K (C.Er r3 (enc a)) ⬝ᵥ chv ↑r4 = (fun l => (C.F0 C.𝔽 *ᵥ chv ↑r3) (a, l)) ⬝ᵥ chv ↑r4
  rw [← h.1.vec (X := C.K) rfl, ← k.2.2.2.2.2.1.vec (X := C.X) rfl, ← dK_cast, h.2 _ (enc_lt a), dX_cast]
  --> ⊢ (v1 C.p C.X fun b => C.G r4 (max (enc a) b) (min (enc a) b)) ⬝ᵥ v1 C.p C.X (C.R3 r3) = (fun l => (C.F0 C.𝔽 *ᵥ v1 C.p C.X (C.R3 r3)) (a, l)) ⬝ᵥ v1 C.p C.K (C.R4 r4)
  simp only [dotProduct, mulVec, Ctx.F0, Ctx.E, Ctx.low, of_apply, v1, G, Rb, ZMod.natCast_mod, Nat.cast_sum, smulm_mod,
    Nat.cast_ite, Ctx.sumK, mul_sum, sum_mul]
  sums 2 0 0; /-> k : C.Last r3 x✝⁸ ∧ C.Main r1 r2 r3;  x✝⁴ : x✝⁵ ∈ univ;  x✝² : x✝³ ∈ univ;  x✝ : x✝¹ ∈ range (C.len (max (enc a) (enc x✝³)) (min (enc a) (enc x✝³)) % 1024)  ⊢ (long) -/ split <;> ring

theorem Ok.e1 (h : C.Ok r1 r2 r3) : v1 C.p C.K (C.R1 r1) = chv ↑r1 := h.1.2.2.1.vec rfl
theorem Ok.e2 (h : C.Ok r1 r2 r3) : v1 C.p C.K (C.R2 r2) = chv ↑r2 := h.1.2.2.2.1.vec rfl
theorem Ok.e3 (h : C.Ok r1 r2 r3) : v1 C.p C.X (C.R3 r3) = chv ↑r3 := h.1.2.2.2.2.1.vec rfl
theorem Ok.M (h : C.Ok r1 r2 r3) (hm : m < 1 + C.full C.n) : (∀ b < C.nB m, C.OkB r1 r2 r3 m b) ∧ C.dOk (C.nB m) (if m = 0 then C.χ else C.cols) ∧
    dotm C.p (C.nc m) (fun i => C.poly (32 + 3 * m + i)) (C.R3 r3) = (∑ b ∈ range (C.nB m), dotm C.p (C.nc m) (C.term m b) (C.R3 r3)) % C.p := by
  obtain ⟨h0, h1, h2⟩ := h.1.2.2.2.2.2.2 m hm
  --> h0 : C.dOk (C.nB m) (if m = 0 then C.χ else C.cols)
  --> h1 : ∑ i ∈ range (C.blocks (32 + m)), ∑ j ∈ range 4, C.block r1 r2 r3 m (i * 4 + j) < 1152921504606846976
  --> h2 : dotm C.p (C.nc m) (fun i => C.poly (32 + 3 * m + i)) (C.R3 r3) = (∑ i ∈ range (C.blocks (32 + m)), ∑ j ∈ range 4, C.block r1 r2 r3 m (i * 4 + j)) % C.p
  have e (f : N1) (n) : ∑ i ∈ range n, ∑ j ∈ range 4, f (i * 4 + j) = ∑ b ∈ range (n * 4), f b := by
    induction n <;> [rfl; rw [sum_range_succ, Nat.succ_mul, sum_range_add, ‹∑ _ ∈ _, _ = _›]]
  rw [e] at h1 h2
  --> h1 : ∑ b ∈ range (C.blocks (32 + m) * 4), C.block r1 r2 r3 m b < 1152921504606846976
  --> h2 : … = (∑ b ∈ range (C.blocks (32 + m) * 4), C.block r1 r2 r3 m b) % C.p
  have k (b) (hb : b < C.nB m) : C.OkB r1 r2 r3 m b :=
    by_contra fun k => ((single_le_sum_of_canonicallyOrdered (mem_range.2 hb)).trans_lt h1).ne (if_neg k)
  exact ⟨k, h0, h2.trans congr($(sum_congr rfl fun b hb => if_pos (k b (mem_range.1 hb))) % _)⟩
theorem Ok.N (h : C.Ok r1 r2 r3) (hm : m < 32) : C.OkN r3 m :=
  Nat.div_add_mod' m 5 ▸ (h.1.2.2.2.2.2.1 (m / 5) (by omega) (m % 5) (by omega)).resolve_left (by omega)

namespace Rich
variable (h : C.Rich) {w : N1} {v y : N2} {u : N3}
include h

theorem any {P : Prop} (H : ∀ {r1 r2 r3}, C.Ok r1 r2 r3 → P) : P := h.many.elim fun _ h => h.elim fun _ h => h.elim fun _ => H

theorem con (k : Many C.R 8192 (C.Ok r1 r2)) {w v} (H : ∀ {r3}, C.Ok r1 r2 r3 → w ⬝ᵥ v1 C.p C.X (C.R3 r3) = v ⬝ᵥ C.v2 (C.Er r3)) :
    w = (C.F0 C.𝔽)ᵀ *ᵥ v :=
  h.good.freivalds k h.hX fun r3 o => by rw [mulVec_transpose, ← dotProduct_mulVec, ← o.2, ← H o, o.e3]

theorem con' (k : Many C.R 8192 (C.Ok r1 r2)) (H : ∀ {r3}, C.Ok r1 r2 r3 → C.cOk r3 w v) : v1 C.p C.X w = (C.F0 C.𝔽)ᵀ *ᵥ C.v2 v :=
  h.con k fun o => by rw [← dX_cast, H o, dY_cast]

theorem cOk (H : ∀ {r1 r2 r3}, C.Ok r1 r2 r3 → C.cOk r3 w v) : v1 C.p C.X w = (C.F0 C.𝔽)ᵀ *ᵥ C.v2 v :=
  h.many.elim fun _ k => k.elim fun _ k => h.con' k H

theorem xOk (H : ∀ {r1 r2 r3}, C.Ok r1 r2 r3 → C.xOk r3 v w) : C.v2 v = C.F0 C.𝔽 *ᵥ v1 C.p C.X w := by
  refine h.many.elim fun _ k => k.elim fun _ k => funext fun ⟨a, l⟩ => (congrFun (h.con k (w := v1 _ _ (v · (enc l)))
    (v := fun u => if u.2 = l then v1 _ _ w u.1 else 0) fun o => ?_) a).trans ?_
  --> x✝² : ℕ;  k✝ : Many C.R 1024 fun r2 => Many C.R 8192 (C.Ok x✝² r2);  x✝¹ : ℕ
  --> k : Many C.R 8192 (C.Ok x✝² x✝¹);  x✝ : C.Y;  a : C.X;  l : C.K;  r3✝ : ℕ;  o : C.Ok x✝² x✝¹ r3✝
  --> ⊢ (v1 C.p C.X fun x => v x (enc l)) ⬝ᵥ v1 C.p C.X (C.R3 r3✝) = (fun u => if u.2 = l then v1 C.p C.X w u.1 else 0) ⬝ᵥ C.v2 (C.Er r3✝)
  · rw [← dX_cast, H o _ (enc_lt l), dX_cast]; /-> ⊢ (v1 C.p C.X w ⬝ᵥ v1 C.p C.X fun x => C.Er r3✝ x (enc l)) = … -/ simp [dotProduct, Fintype.sum_prod_type (α₁ := C.X), v1, v2]
  --> x✝² : ℕ;  k✝ : Many C.R 1024 fun r2 => Many C.R 8192 (C.Ok x✝² r2);  x✝¹ : ℕ
  --> k : Many C.R 8192 (C.Ok x✝² x✝¹);  x✝ : C.Y;  a : C.X;  l : C.K
  --> ⊢ ((C.F0 C.𝔽)ᵀ *ᵥ fun u => if u.2 = l then v1 C.p C.X w u.1 else 0) a = (C.F0 C.𝔽 *ᵥ v1 C.p C.X w) (a, l)
  · simp [mulVec, dotProduct, Fintype.sum_prod_type (α₁ := C.X), Ctx.F0, C.E_symm _ a]

theorem uOk (k : Many C.R 1024 fun r2 => Many C.R 8192 (C.Ok r1 r2)) (H : ∀ {r1 r2 r3}, C.Ok r1 r2 r3 → C.mOk r1 r2 r3 y (u r1) v) (z) :
    C.v2 (u r1) z = (fun k => (C.Zm C.𝔽 *ᵥ C.v2 v) (z.1, k, z.2)) ⬝ᵥ chv ↑r1 := by
  refine congrFun (h.good.freivalds k h.hK (f := v1 _ _ (u r1 (enc z.1))) (g := fun l => (fun k => (C.Zm C.𝔽 *ᵥ C.v2 v) (z.1, k, l)) ⬝ᵥ chv ↑r1)
    fun r2 k => k.elim fun _ o => ?_) z.2
  --> r2 : ℕ;  k : Many C.R 8192 (C.Ok r1 r2);  o : C.Ok r1 r2 x✝
  --> ⊢ v1 C.p C.K (u r1 (enc z.1)) ⬝ᵥ chv ↑r2 = (fun l => (fun k => (C.Zm C.𝔽 *ᵥ C.v2 v) (z.1, k, l)) ⬝ᵥ chv ↑r1) ⬝ᵥ chv ↑r2
  rw [← o.e1, ← o.e2, ← dK_cast]
  --> ⊢ ↑(C.dK (u r1 (enc z.1)) (C.R2 r2)) = (fun l => … ⬝ᵥ v1 C.p C.K (C.R1 r1)) ⬝ᵥ v1 C.p C.K (C.R2 r2)
  refine (congrFun (h.con k (w := v1 _ _ fun a => C.dK (u r1 a) (C.R2 r2))
    (v := fun z => ∑ i, C.v2 v (z.1, i) * C.t3 r1 r2 (enc i) (enc z.2)) fun o => ?_) z.1).trans ?_
  --> o : C.Ok r1 r2 r3✝
  --> ⊢ (v1 C.p C.X fun a => C.dK (u r1 a) (C.R2 r2)) ⬝ᵥ v1 C.p C.X (C.R3 r3✝) = (fun z => ∑ i, C.v2 v (z.1, i) * ↑(C.t3 r1 r2 (enc i) (enc z.2))) ⬝ᵥ C.v2 (C.Er r3✝)
  · rw [← dX_cast, (H o).1, dY_cast]
    --> ⊢ C.v2 v ⬝ᵥ C.v2 (C.Ea r1 r2 r3✝) = …
    simp only [dotProduct, Fintype.sum_prod_type (α₁ := C.X), v2, Ea, dK_cast, v1, mul_sum, sum_mul]
    --> ⊢ ∑ x, ∑ x_1, ∑ x_2, ↑(v (enc x) (enc x_1)) * (↑(C.Er r3✝ (enc x) (enc x_2)) * ↑(C.t3 r1 r2 (enc x_1) (enc x_2))) = ∑ x, ∑ x_1, ∑ x_2, ↑(v (enc x) (enc x_2)) * ↑(C.t3 r1 r2 (enc x_2) (enc x_1)) * ↑(C.Er r3✝ (enc x) (enc x_1))
    sums 0 1 0; /-> o✝ : C.Ok r1 r2 x✝⁶;  x✝⁵ : C.X;  x✝⁴ : x✝⁵ ∈ univ;  x✝³ : C.K;  x✝² : x✝³ ∈ univ;  x✝¹ : C.K;  x✝ : x✝¹ ∈ univ  ⊢ ↑(v (enc x✝⁵) (enc x✝¹)) * (↑(C.Er r3✝ (enc x✝⁵) (enc x✝³)) * ↑(C.t3 r1 r2 (enc x✝¹) (enc x✝³))) = ↑(v (enc x✝⁵) (enc x✝¹)) * ↑(C.t3 r1 r2 (enc x✝¹) (enc x✝³)) * ↑(C.Er r3✝ (enc x✝⁵) (enc x✝³)) -/ ring
  --> ⊢ ((C.F0 C.𝔽)ᵀ *ᵥ fun z => ∑ i, C.v2 v (z.1, i) * ↑(C.t3 r1 r2 (enc i) (enc z.2))) z.1 = …
  · simp only [mulVec, dotProduct, Fintype.sum_prod_type (α₁ := C.X), t3_cast, Ctx.F0, Ctx.Zm, transpose_apply, of_apply, mul_sum, sum_mul]
    --> ⊢ ∑ x, ∑ x_1, ∑ x_2, ∑ x_3, ∑ x_4, C.E C.𝔽 x_1 x z.1 * (C.v2 v (x, x_2) * (C.a C.𝔽 x_4 x_1 x_3 x_2 * v1 C.p C.K (C.R1 r1) x_4 * v1 C.p C.K (C.R2 r2) x_3)) = ∑ x, ∑ x_1, ∑ x_2, ∑ x_3, ∑ i, C.a C.𝔽 x_1 i x x_3 * C.E C.𝔽 i z.1 x_2 * C.v2 v (x_2, x_3) * v1 C.p C.K (C.R1 r1) x_1 * v1 C.p C.K (C.R2 r2) x
    sums 3 3 0 1 0; rw [C.E_symm]; ring

theorem mOk (H : ∀ {r1 r2 r3}, C.Ok r1 r2 r3 → C.mOk r1 r2 r3 y (u r1) v) : C.v2 y = C.M C.𝔽 *ᵥ C.v2 v := by
  refine funext fun ⟨a, l⟩ => congrFun (h.good.freivalds h.many h.hK (f := v1 _ _ (y (enc a))) (g := fun l => (C.M C.𝔽 *ᵥ C.v2 v) (a, l))
    fun r1 k => k.elim fun r2 k' => k'.elim fun _ o => ?_) l
  --> x✝¹ : C.Y;  a : C.X;  l : C.K;  r1 : ℕ;  k : Many C.R 1024 fun r2 => Many C.R 8192 (C.Ok r1 r2)
  --> r2 : ℕ;  k' : Many C.R 8192 (C.Ok r1 r2);  x✝ : ℕ;  o : C.Ok r1 r2 x✝
  --> ⊢ v1 C.p C.K (y (enc a)) ⬝ᵥ chv ↑r1 = (fun l => (C.M C.𝔽 *ᵥ C.v2 v) (a, l)) ⬝ᵥ chv ↑r1
  rw [← o.e1, ← dK_cast]
  --> ⊢ ↑(C.dK (y (enc a)) (C.R1 r1)) = (fun l => (C.M C.𝔽 *ᵥ C.v2 v) (a, l)) ⬝ᵥ v1 C.p C.K (C.R1 r1)
  refine (congrFun (h.con' k' fun o => (H o).2) a).trans ?_
  --> ⊢ ((C.F0 C.𝔽)ᵀ *ᵥ C.v2 (C.tc (u r1))) a = (fun l => (C.M C.𝔽 *ᵥ C.v2 v) (a, l)) ⬝ᵥ v1 C.p C.K (C.R1 r1)
  rw [tc_cast, funext (mulVec_diagonal _ _)]
  --> ⊢ ((C.F0 C.𝔽)ᵀ *ᵥ fun x => C.c C.𝔽 x.1 * C.v2 (u r1) x) a = …
  simp only [h.uOk k H, o.e1]
  --> ⊢ ((C.F0 C.𝔽)ᵀ *ᵥ fun x => C.c C.𝔽 x.1 * (fun k => (C.Zm C.𝔽 *ᵥ C.v2 v) (x.1, k, x.2)) ⬝ᵥ chv ↑r1) a = … ⬝ᵥ chv ↑r1
  simp only [mulVec, dotProduct, Fintype.sum_prod_type (α₁ := C.X), Ctx.F0, Ctx.Zm, Ctx.M, transpose_apply, of_apply, mul_sum, sum_mul]
  --> ⊢ ∑ x, ∑ x_1, ∑ x_2, ∑ x_3, ∑ x_4, ∑ x_5, C.E C.𝔽 x_1 x a * (C.c C.𝔽 x * (C.a C.𝔽 x_2 x_5 x_1 x_4 * C.E C.𝔽 x_5 x x_3 * C.v2 v (x_3, x_4) * chv (↑r1) x_2)) = ∑ x, ∑ x_1, ∑ x_2, ∑ x_3, ∑ x_4, ∑ i, C.E C.𝔽 i a x_3 * C.c C.𝔽 x_3 * C.E C.𝔽 x_4 x_3 x_1 * C.a C.𝔽 x x_4 i x_2 * C.v2 v (x_1, x_2) * chv (↑r1) x
  sums 2 2 2 0 1 0; rw [C.E_symm]; /-> o : C.Ok r1 r2 x✝¹²;  x✝¹⁰ : x✝¹¹ ∈ univ;  x✝⁸ : x✝⁹ ∈ univ;  x✝⁶ : x✝⁷ ∈ univ;  x✝⁴ : x✝⁵ ∈ univ;  x✝² : x✝³ ∈ univ;  x✝ : x✝¹ ∈ univ  ⊢ C.E C.𝔽 x✝¹ a x✝⁵ * (C.c C.𝔽 x✝⁵ * (C.a C.𝔽 x✝¹¹ x✝³ x✝¹ x✝⁷ * C.E C.𝔽 x✝³ x✝⁵ x✝⁹ * C.v2 v (x✝⁹, x✝⁷) * chv (↑r1) x✝¹¹)) = C.E C.𝔽 x✝¹ a x✝⁵ * C.c C.𝔽 x✝⁵ * C.E C.𝔽 x✝³ x✝⁵ x✝⁹ * C.a C.𝔽 x✝¹¹ x✝³ x✝¹ x✝⁷ * C.v2 v (x✝⁹, x✝⁷) * chv (↑r1) x✝¹¹ -/ ring

theorem zOk (H : ∀ {r1 r2 r3}, C.Ok r1 r2 r3 → C.mOk r1 r2 r3 y ((C.hM m b).uu r1 0) v)
    (H' : ∀ {r1 r2 r3}, C.Ok r1 r2 r3 → C.zOk r1 r2 m b) (a : C.X) :
    C.zz m b (enc a) = ∑ q, (C.Zm C.𝔽 *ᵥ C.v2 v) (a, q) * (C.Zm C.𝔽 *ᵥ C.v2 v) (a, q) := by
  replace H' {r1 r2 r3} (o : C.Ok r1 r2 r3) := H' o _ (enc_lt a)
  --> H' : ∀ {r1 r2 r3 : ℕ}, C.Ok r1 r2 r3 → C.dK ((C.hM m b).uu r1 0 (enc a)) (C.R2 r2) = dotm C.p ((C.hM m b).zn ((C.hM m b).zS (enc a))) ((C.hM m b).Zc (enc a)) (C.zR r1 r2 m b ((C.hM m b).zS (enc a)))
  rw [zz]
  --> ⊢ ↑(dotm C.p ((C.hM m b).zn ((C.hM m b).zS (enc a))) (C.zM m b ((C.hM m b).zS (enc a))) fun i => sqm C.p ((C.hM m b).Zc (enc a) i)) = …
  generalize (C.hM m b).zS (enc a) = S, (C.hM m b).Zc (enc a) = z at *
  --> S : ℕ;  z : N1
  --> H' : ∀ {r1 r2 r3 : ℕ}, C.Ok r1 r2 r3 → … = dotm C.p ((C.hM m b).zn S) z (C.zR r1 r2 m b S)
  --> ⊢ ↑(dotm C.p ((C.hM m b).zn S) (C.zM m b S) fun i => sqm C.p (z i)) = …
  let I := Fin ((C.hM m b).zn S) × Fin 8
  let Z (q : ℕ) : C.𝔽 := ∑ i : I, if (C.hM m b).zq S (enc i) = q then z (enc i.1) * C.zW m b S (enc i) else 0
  have en (i j) : enc (X := Fin ((C.hM m b).zn S) × Fin 8) (i, j) = i * 8 + j := enc_prod _
  have A (f : ℕ → C.𝔽) : ∑ q : C.K × C.K, Z (enc q) * f (enc q) = ∑ i : I, z (enc i.1) * (C.zW m b S (enc i) * f ((C.hM m b).zq S (enc i))) := by
    rw [← sum_size _ fun q => Z q * f q]
    --> ⊢ ∑ i ∈ range (Code.size (C.K × C.K)), Z i * f i = …
    simp only [Z, sum_mul]; sums 1
    --> x✝¹ : I;  x✝ : x✝¹ ∈ univ
    --> ⊢ ∑ x ∈ range (Code.size (C.K × C.K)), (if (C.hM m b).zq S (enc x✝¹) = x then ↑(z (enc x✝¹.1)) * ↑(C.zW m b S (enc x✝¹)) else 0) * f x = ↑(z (enc x✝¹.1)) * (↑(C.zW m b S (enc x✝¹)) * f ((C.hM m b).zq S (enc x✝¹)))
    simp only [ite_mul, zero_mul, sum_ite_eq, mem_range, mul_assoc, ite_eq_left_iff]
    --> ⊢ ¬(C.hM m b).zq S (enc x✝¹) < Code.size (C.K × C.K) → 0 = …
    intro (k : ¬_ < C.d * C.d); /-> k : ¬(C.hM m b).zq S (enc x✝¹) < C.d * C.d -/ simp [zW, k]
  have B (i : I) : C.zW m b S (enc i) * Z ((C.hM m b).zq S (enc i)) = C.zW m b S (enc i) * (z (enc i.1) * C.zW m b S (enc i)) := by
    simp only [Z]; rw [mul_sum, Fintype.sum_eq_single i fun j hj => ?_, if_pos rfl]
    --> j : I;  hj : j ≠ i
    --> ⊢ (↑(C.zW m b S (enc i)) * if (C.hM m b).zq S (enc j) = (C.hM m b).zq S (enc i) then ↑(z (enc j.1)) * ↑(C.zW m b S (enc j)) else 0) = 0
    rw [Ne, ← enc_inj] at hj
    --> hj : ¬enc j = enc i
    have (i : ℕ) : C.zW m b S i = 0 ∨ (C.hM m b).zi S ((C.hM m b).zq S i) = i := by simp only [zW]; /-> ⊢ (if (C.hM m b).zq S i < C.d * C.d ∧ … then (C.hM m b).zw S i else 0) = 0 ∨ (C.hM m b).zi S ((C.hM m b).zq S i) = i -/ split <;> simp only [*, true_or, or_true]
    rcases this (enc i) with k | k
    --> k : C.zW m b S (enc i) = 0
    · simp [k]
    --> k : (C.hM m b).zi S ((C.hM m b).zq S (enc i)) = enc i
    rcases this (enc j) with l | l
    --> l : C.zW m b S (enc j) = 0
    · simp [l]
    --> l : (C.hM m b).zi S ((C.hM m b).zq S (enc j)) = enc j
    rw [if_neg fun e => hj (by rw [← l, e, k]), mul_zero]
  have E (q : C.K × C.K) : (C.Zm C.𝔽 *ᵥ C.v2 v) (a, q) = Z (enc q) := by
    refine congrFun (h.good.freivalds h.many h.hK (f := fun k => (C.Zm C.𝔽 *ᵥ C.v2 v) (a, k, q.2)) (g := fun k => Z (enc (k, q.2))) fun r1 k => ?_) q.1
    --> r1 : ℕ;  k : Many C.R 1024 fun r2 => Many C.R 8192 (C.Ok r1 r2)
    --> ⊢ (fun k => (C.Zm C.𝔽 *ᵥ C.v2 v) (a, k, q.2)) ⬝ᵥ chv ↑r1 = (fun k => Z (enc (k, q.2))) ⬝ᵥ chv ↑r1
    rw [← h.uOk k H (a, q.2)]
    --> ⊢ C.v2 ((C.hM m b).uu r1 0) (a, q.2) = (fun k => Z (enc (k, q.2))) ⬝ᵥ chv ↑r1
    refine congrFun (h.good.freivalds k h.hK (f := v1 _ _ ((C.hM m b).uu r1 0 (enc a))) (g := fun l => (fun k : C.K => Z (enc (k, l))) ⬝ᵥ chv ↑r1)
      fun r2 k => k.elim fun _ o => ?_) q.2
    --> r2 : ℕ;  k : Many C.R 8192 (C.Ok r1 r2);  o : C.Ok r1 r2 x✝
    --> ⊢ v1 C.p C.K ((C.hM m b).uu r1 0 (enc a)) ⬝ᵥ chv ↑r2 = (fun l => (fun k => Z (enc (k, l))) ⬝ᵥ chv ↑r1) ⬝ᵥ chv ↑r2
    have := A fun q => C.R1 r1 (q / C.d) * C.R2 r2 (q % C.d)
    --> this : ∑ q, Z (enc q) * (↑(C.R1 r1 (enc q / C.d)) * ↑(C.R2 r2 (enc q % C.d))) = ∑ i, ↑(z (enc i.1)) * (↑(C.zW m b S (enc i)) * (↑(C.R1 r1 ((C.hM m b).zq S (enc i) / C.d)) * ↑(C.R2 r2 ((C.hM m b).zq S (enc i) % C.d))))
    simp only [enc_div (Y := C.K) (n := C.d) _ rfl, enc_mod (Y := C.K) (n := C.d) _ rfl] at this
    --> this : ∑ x, Z (enc x) * (↑(C.R1 r1 (enc x.1)) * ↑(C.R2 r2 (enc x.2))) = …
    rw [← o.e1, ← o.e2, ← dK_cast, H' o]
    --> ⊢ ↑(dotm C.p ((C.hM m b).zn S) z (C.zR r1 r2 m b S)) = (fun l => (fun k => Z (enc (k, l))) ⬝ᵥ v1 C.p C.K (C.R1 r1)) ⬝ᵥ v1 C.p C.K (C.R2 r2)
    rw [Fintype.sum_prod_type_right, Fintype.sum_prod_type (α₂ := Fin 8)] at this
    --> this : ∑ y, ∑ x, Z (enc (x, y)) * (↑(C.R1 r1 (enc (x, y).1)) * ↑(C.R2 r2 (enc (x, y).2))) = ∑ x, ∑ y, ↑(z (enc (x, y).1)) * (↑(C.zW m b S (enc (x, y))) * (↑(C.R1 r1 ((C.hM m b).zq S (enc (x, y)) / C.d)) * ↑(C.R2 r2 ((C.hM m b).zq S (enc (x, y)) % C.d))))
    refine .trans ?_ (this.symm.trans ?_)
    --> ⊢ … = ∑ x, ∑ y, ↑(z (enc (x, y).1)) * (↑(C.zW m b S (enc (x, y))) * (↑(C.R1 r1 ((C.hM m b).zq S (enc (x, y)) / C.d)) * ↑(C.R2 r2 ((C.hM m b).zq S (enc (x, y)) % C.d))))
    · simp [dotm, zR, sum_range, I, en, enc_fin, mul_sum]
    --> ⊢ ∑ y, ∑ x, Z (enc (x, y)) * (↑(C.R1 r1 (enc (x, y).1)) * ↑(C.R2 r2 (enc (x, y).2))) = …
    · simp only [dotProduct, v1, sum_mul, mul_assoc]
  simp only [E, A, B]
  --> ⊢ … = ∑ x, ↑(z (enc x.1)) * (↑(C.zW m b S (enc x)) * (↑(z (enc x.1)) * ↑(C.zW m b S (enc x))))
  simp [dotm, zM, I, Fintype.sum_prod_type, sum_range, en, enc_fin, sum_mul]
  --> ⊢ ∑ x, ∑ i, ↑(C.zW m b S (↑x * 8 + ↑i)) * ↑(C.zW m b S (↑x * 8 + ↑i)) * (↑(z ↑x) * ↑(z ↑x)) = ∑ x, ∑ x_1, ↑(z ↑x) * (↑(C.zW m b S (↑x * 8 + ↑x_1)) * (↑(z ↑x) * ↑(C.zW m b S (↑x * 8 + ↑x_1))))
  simp only [mul_assoc, mul_comm, mul_left_comm]

theorem pOk {S : Type} [Fintype S] [Code S] {Q : Matrix S S C.𝔽} {B f} (H : C.pOk m B (Code.size S) f)
    (k : ∀ b < B, f b = probe ↑C.x B b ⬝ᵥ Q *ᵥ probe ↑C.x B b) : C.Claim m B Q := by
  refine h.any fun o => ⟨H.1, .trans ?_ (congr(($(H.2) : C.𝔽)).trans ?_)⟩ <;> simp [poly, dotm]
  --> o : C.Ok r1✝ r2✝ r3✝
  --> ⊢ ∑ i ∈ range C.deg, ↑(C.coef m i) * ch (↑C.x) i = ∑ x ∈ range C.deg, ↑(C.coef m x) * ↑(C.Cx x)
  · exact sum_congr rfl fun i hi => by rw [o.1.2.1.cast i (Nat.lt_add_right 2 (mem_range.1 hi))]
  --> o : C.Ok r1✝ r2✝ r3✝
  --> ⊢ ∑ x ∈ range B, ↑(f x) = ∑ b ∈ range B, probe (↑C.x) B b ⬝ᵥ Q *ᵥ probe (↑C.x) B b
  · exact sum_congr rfl fun b hb => k b (mem_range.1 hb)

theorem big {n} (hn : n ≤ 24) : C.bigm m n = C.big C.𝔽 m n := by
  obtain ⟨-, h0, h1, -⟩ := h.any fun o => o.1.1
  --> h0 : C.pw 0 = 1;  h1 : ∀ j < 24, C.pw (j + 1) = mulm C.p 281474976710656 (C.pw j)
  have (j) (hj : j ≤ 24) : (C.pw j : C.𝔽) = (281474976710656 : ℕ) ^ j := by
    induction j with
    --> hj : 0 ≤ 24  ⊢ ↑(C.pw 0) = ↑281474976710656 ^ 0
    | zero => simp [h0]
    --> ih : j ≤ 24 → ↑(C.pw j) = ↑281474976710656 ^ j;  hj : j + 1 ≤ 24
    --> ⊢ ↑(C.pw (j + 1)) = ↑281474976710656 ^ (j + 1)
    | succ j ih => rw [h1 j hj, mulm_cast, ih (by omega), pow_succ']
  rw [bigm, dotm, ZMod.natCast_mod, Nat.cast_sum]
  --> ⊢ ∑ x ∈ range n, ↑(mulm C.p (smulm C.p (C.limb C.n m x) 1) (C.pw x)) = C.big C.𝔽 m n
  exact sum_congr rfl fun j hj => by rw [mulm_cast, smulm_one, this j ((mem_range.1 hj).le.trans hn)]

theorem claimN (hm : m < 32) : C.Claim m (C.blocks m) (C.Q C.𝔽 m) := by
  refine h.pOk (h.any fun o => (o.N hm).2.2) fun b hb => ?_
  --> b : ℕ;  hb : b < C.blocks m
  --> ⊢ ↑(if C.dep m % 2 = 0 then C.dX (C.vn m b (C.dep m / 2)) (C.vn m b (C.dep m / 2)) else C.dY (C.fn m b (C.dep m / 2)) (C.fn m b (C.dep m / 2))) = probe (↑C.x) (C.blocks m) b ⬝ᵥ C.Q C.𝔽 m *ᵥ probe (↑C.x) (C.blocks m) b
  have e1 (v : N1) : v1 C.p C.X (fun a => mulm C.p (C.wm m a) (v a)) = diagonal (C.wn C.𝔽 m) *ᵥ v1 _ _ v := by
    ext; /-> x✝ : C.X  ⊢ v1 C.p C.X (fun a => mulm C.p (C.wm m a) (v a)) x✝ = (diagonal (C.wn C.𝔽 m) *ᵥ v1 C.p C.X v) x✝ -/ simp [v1, mulVec_diagonal, wm, Ctx.wn]
  --> e1 : ∀ (v : N1), (v1 C.p C.X fun a => mulm C.p (C.wm m a) (v a)) = diagonal (C.wn C.𝔽 m) *ᵥ v1 C.p C.X v
  have e2 (v : N2) : C.v2 (fun a k => mulm C.p (C.omm m a k) (v a k)) = diagonal (C.om C.𝔽 m) *ᵥ C.v2 v := by
    ext; /-> x✝ : C.Y  ⊢ C.v2 (fun a k => mulm C.p (C.omm m a k) (v a k)) x✝ = (diagonal (C.om C.𝔽 m) *ᵥ C.v2 v) x✝ -/ simp [v2, mulVec_diagonal, omm, Ctx.om, Ctx.P, Ctx.inP_le]
  have f (i) (hi : i < (C.dep m + 1) / 2) : C.v2 (C.fn m b i) = C.Fn C.𝔽 m *ᵥ v1 _ _ (C.vn m b i) := by
    unfold fn; rw [e2, h.xOk fun o => (o.N hm).1 b hb i hi, e1]; /-> ⊢ diagonal (C.om C.𝔽 m) *ᵥ C.F0 C.𝔽 *ᵥ diagonal (C.wn C.𝔽 m) *ᵥ v1 C.p C.X (C.vn m b i) = … -/ simp only [Ctx.Fn_eq, ← mulVec_mulVec]
  --> f : ∀ i < (C.dep m + 1) / 2, C.v2 (C.fn m b i) = C.Fn C.𝔽 m *ᵥ v1 C.p C.X (C.vn m b i)
  have g (i) (hi : i ≤ C.dep m / 2) : v1 _ _ (C.vn m b i) = ((C.Fn C.𝔽 m)ᵀ * C.Fn C.𝔽 m) ^ i *ᵥ probe ↑C.x (C.blocks m) b := by
    induction i with
    --> hi : 0 ≤ C.dep m / 2
    --> ⊢ v1 C.p C.X (C.vn m b 0) = ((C.Fn C.𝔽 m)ᵀ * C.Fn C.𝔽 m) ^ 0 *ᵥ probe (↑C.x) (C.blocks m) b
    | zero => rw [pow_zero, one_mulVec]; /-> ⊢ v1 C.p C.X (C.vn m b 0) = probe (↑C.x) (C.blocks m) b -/ exact h.any fun o => o.1.2.1.probe (o.N hm).2.2.1.2 b
    | succ i ih =>
      --> ih : i ≤ C.dep m / 2 → v1 C.p C.X (C.vn m b i) = ((C.Fn C.𝔽 m)ᵀ * C.Fn C.𝔽 m) ^ i *ᵥ probe (↑C.x) (C.blocks m) b
      --> hi : i + 1 ≤ C.dep m / 2
      --> ⊢ v1 C.p C.X (C.vn m b (i + 1)) = ((C.Fn C.𝔽 m)ᵀ * C.Fn C.𝔽 m) ^ (i + 1) *ᵥ probe (↑C.x) (C.blocks m) b
      rw [pow_succ', ← mulVec_mulVec, ← ih (by omega), ← mulVec_mulVec, ← f i (by omega)]
      --> ⊢ v1 C.p C.X (C.vn m b (i + 1)) = (C.Fn C.𝔽 m)ᵀ *ᵥ C.v2 (C.fn m b i)
      refine (e1 ((C.hN m).nco b i)).trans ?_
      --> ⊢ diagonal (C.wn C.𝔽 m) *ᵥ v1 C.p C.X ((C.hN m).nco b i) = (C.Fn C.𝔽 m)ᵀ *ᵥ C.v2 (C.fn m b i)
      rw [h.cOk fun o => (o.N hm).2.1 b hb i hi, e2]; /-> ⊢ diagonal (C.wn C.𝔽 m) *ᵥ (C.F0 C.𝔽)ᵀ *ᵥ diagonal (C.om C.𝔽 m) *ᵥ C.v2 (C.fn m b i) = (C.Fn C.𝔽 m)ᵀ *ᵥ C.v2 (C.fn m b i) -/ simp only [Ctx.Fn_eq, transpose_mul, diagonal_transpose, ← mulVec_mulVec]
  --> g : ∀ i ≤ C.dep m / 2, v1 C.p C.X (C.vn m b i) = ((C.Fn C.𝔽 m)ᵀ * C.Fn C.𝔽 m) ^ i *ᵥ probe (↑C.x) (C.blocks m) b
  rw [Ctx.Q, if_pos hm]
  --> ⊢ … = probe (↑C.x) (C.blocks m) b ⬝ᵥ ((C.Fn C.𝔽 m)ᵀ * C.Fn C.𝔽 m) ^ C.dep m *ᵥ probe (↑C.x) (C.blocks m) b
  split <;> [rw [dX_cast]; rw [dY_cast, f _ (by omega)]] <;>
    simp only [g _ le_rfl, ← dot_gram, transpose_pow, transpose_mul, transpose_transpose] <;> simp only [mulVec_mulVec] <;> congr 2
  --> h✝ : C.dep m % 2 = 0
  --> ⊢ ((C.Fn C.𝔽 m)ᵀ * C.Fn C.𝔽 m) ^ (C.dep m / 2) * ((C.Fn C.𝔽 m)ᵀ * C.Fn C.𝔽 m) ^ (C.dep m / 2) = …
  · rw [← pow_add]; congr 1; /-> ⊢ C.dep m / 2 + C.dep m / 2 = C.dep m -/ omega
  --> h✝ : ¬C.dep m % 2 = 0
  --> ⊢ ((C.Fn C.𝔽 m)ᵀ * C.Fn C.𝔽 m) ^ (C.dep m / 2) * ((C.Fn C.𝔽 m)ᵀ * (C.Fn C.𝔽 m * ((C.Fn C.𝔽 m)ᵀ * C.Fn C.𝔽 m) ^ (C.dep m / 2))) = …
  · rw [← Matrix.mul_assoc _ᵀ, ← pow_succ', ← pow_add]; congr 1; /-> ⊢ C.dep m / 2 + (C.dep m / 2 + 1) = C.dep m -/ omega

theorem term (hm : m < 1 + C.full C.n) (i) (hi : i < C.nc m) : C.pOk (32 + 3 * m + i) (C.nB m) (if m = 0 then C.χ else C.cols) (C.term m · i) := by
  have n3 : C.nc m ≤ 3 := by unfold nc; /-> ⊢ (if m = 0 ∧ C.full C.n ≠ 0 then 3 else 2) ≤ 3 -/ split <;> simp
  refine ⟨h.any fun o => (o.M hm).2.1, h.many.elim fun _ k => k.elim fun _ k => (ZMod.natCast_eq_natCast_iff' ..).1 ?_⟩
  --> k✝ : Many C.R 1024 fun r2 => Many C.R 8192 (C.Ok x✝¹ r2);  k : Many C.R 8192 (C.Ok x✝¹ x✝)
  --> ⊢ ↑(∑ a ∈ range C.deg, mulm C.p (C.coef (32 + 3 * m + i) a) (C.Cx a)) = ↑(∑ b ∈ range (C.nB m), (fun x => C.term m x i) b)
  refine (ZMod.natCast_mod ..).symm.trans (congrFun (h.good.freivalds k (n3.trans (by simp)) (f := v1 _ (Fin (C.nc m)) fun i => C.poly (32 + 3 * m + i))
    (g := v1 _ _ fun i => ∑ b ∈ range (C.nB m), C.term m b i) fun r3 o => ?_) ⟨i, hi⟩)
  --> r3 : ℕ;  o : C.Ok x✝¹ x✝ r3
  --> ⊢ (v1 C.p (Fin (C.nc m)) fun i => C.poly (32 + 3 * m + i)) ⬝ᵥ chv ↑r3 = (v1 C.p (Fin (C.nc m)) fun i => ∑ b ∈ range (C.nB m), C.term m b i) ⬝ᵥ chv ↑r3
  rw [← show v1 _ (Fin (C.nc m)) (C.R3 r3) = chv _ from funext fun i => o.1.2.2.2.2.1.cast i (by have := h.pos; omega), ← dotm_cast, size_fin, (o.M hm).2.2]
  --> ⊢ ↑((∑ b ∈ range (C.nB m), dotm C.p (C.nc m) (C.term m b) (C.R3 r3)) % C.p) = … ⬝ᵥ v1 C.p (Fin (C.nc m)) (C.R3 r3)
  simp [dotm, dotProduct, v1, sum_range, sum_mul]; /-> ⊢ ∑ x, ∑ x_1, ↑(C.term m ↑x ↑x_1) * ↑(C.R3 r3 ↑x_1) = ∑ i, ∑ i_1, ↑(C.term m (↑i_1) (enc i)) * ↑(C.R3 r3 (enc i)) -/ exact sum_comm

theorem runM (hm : m < 1 + C.full C.n) (hb : b < C.nB m) :
    C.v2 (C.tc (C.hM m b).ph) = C.F C.𝔽 *ᵥ v1 _ _ (fun a => if m = 0 then C.pb m b a else (C.hM m b).co 0 a) ∧
    (∀ i < 3, v1 _ _ ((C.hM m b).co i) = (C.F C.𝔽)ᵀ *ᵥ C.v2 (C.V m b i)) ∧
    ∀ i < 1 + m, C.v2 ((C.hM m b).yy i) = C.M C.𝔽 *ᵥ C.v2 (C.V m b i) := by
  refine ⟨?_, fun i hi => ?_, fun i hi => h.mOk fun o => ((o.M hm).1 b hb).2.2.1 i hi⟩
  --> ⊢ C.v2 (C.tc (C.hM m b).ph) = C.F C.𝔽 *ᵥ v1 C.p C.X fun a => if m = 0 then C.pb m b a else (C.hM m b).co 0 a
  · rw [tc_cast, h.xOk fun o => ((o.M hm).1 b hb).1, mulVec_mulVec, Ctx.F_eq]
  --> i : ℕ;  hi : i < 3  ⊢ v1 C.p C.X ((C.hM m b).co i) = (C.F C.𝔽)ᵀ *ᵥ C.v2 (C.V m b i)
  · rw [h.cOk fun o => ((o.M hm).1 b hb).2.1 i hi, tc_cast]; /-> ⊢ (C.F0 C.𝔽)ᵀ *ᵥ (diagonal fun u => C.c C.𝔽 u.1) *ᵥ C.v2 (C.V m b i) = (C.F C.𝔽)ᵀ *ᵥ C.v2 (C.V m b i) -/ simp [Ctx.F_eq]

theorem claimB (hm : m < 34 ∨ m = 34 ∧ C.full C.n ≠ 0) : C.Claim m (if m < 32 then C.blocks m else C.nB 0) (C.Q C.𝔽 m) := by
  split
  --> h✝ : m < 32  ⊢ C.Claim m (C.blocks m) (C.Q C.𝔽 m)
  · exact h.claimN ‹_›
  --> h✝ : ¬m < 32  ⊢ C.Claim m (C.nB 0) (C.Q C.𝔽 m)
  have h0 : 0 < 1 + C.full C.n := by omega
  have e (b) : v1 _ C.X (C.pb 0 b) = _ := h.any fun o => o.1.2.1.probe (o.M h0).2.1.2 b
  --> e : ∀ (b : ℕ), v1 C.p C.X (C.pb 0 b) = probe (↑C.x) (C.nB 0) b
  have e0 {b} (hb) : C.v2 (C.V 0 b 0) = _ *ᵥ v1 _ _ (C.pb 0 b) := (h.runM h0 hb).1
  --> e0 : ∀ {b : ℕ}, b < C.nB 0 → C.v2 (C.V 0 b 0) = C.F C.𝔽 *ᵥ v1 C.p C.X (C.pb 0 b)
  have e1 {b} (hb) := (h.runM (b := b) h0 hb).2.2 0 one_pos
  --> e1 : ∀ {b : ℕ}, b < C.nB 0 → C.v2 ((C.hM 0 b).yy 0) = C.M C.𝔽 *ᵥ C.v2 (C.V 0 b 0)
  obtain rfl | rfl | ⟨rfl, hf⟩ : m = 32 ∨ m = 33 ∨ m = 34 ∧ C.nc 0 = 3 := by grind only [nc]
  --> ⊢ C.Claim 32 (C.nB 0) (C.Q C.𝔽 32)
  · refine h.pOk (h.term h0 0 (by grind only [nc])) fun b hb => ?_
    --> b : ℕ;  hb : b < C.nB 0
    --> ⊢ ↑(C.term 0 b 0) = probe (↑C.x) (C.nB 0) b ⬝ᵥ C.Q C.𝔽 32 *ᵥ probe (↑C.x) (C.nB 0) b
    have : C.v2 (C.V 0 b 1) = C.v2 ((C.hM 0 b).yy 0) := by ext; /-> x✝ : C.Y  ⊢ C.v2 (C.V 0 b 1) x✝ = C.v2 ((C.hM 0 b).yy 0) x✝ -/ simp [v2, V]
    rw [Run.term, if_pos rfl, if_pos rfl, dX_cast, (h.runM h0 hb).2.1 1 (by simp), this, e1 hb, e0 hb, e]
    --> ⊢ (v1 C.p C.X fun a => mulm C.p (C.pb 0 b a) (C.cm a)) ⬝ᵥ (C.F C.𝔽)ᵀ *ᵥ C.M C.𝔽 *ᵥ C.F C.𝔽 *ᵥ probe (↑C.x) (C.nB 0) b = …
    simp [Ctx.Q, -mulVec_mulVec, -transpose_mul, ← mulVec_mulVec, dot_gram]
    --> ⊢ (C.F C.𝔽 *ᵥ v1 C.p C.X …) ⬝ᵥ … = C.F C.𝔽 *ᵥ diagonal (C.c C.𝔽) *ᵥ probe (↑C.x) (C.nB 0) b ⬝ᵥ C.M C.𝔽 *ᵥ C.F C.𝔽 *ᵥ probe (↑C.x) (C.nB 0) b
    congr 2; ext a; /-> a : C.X  ⊢ v1 C.p C.X (fun a => mulm C.p (C.pb 0 b a) (C.cm a)) a = (diagonal (C.c C.𝔽) *ᵥ probe (↑C.x) (C.nB 0) b) a -/ simp [v1, mulVec_diagonal, ← e, mul_comm]
  --> ⊢ C.Claim 33 (C.nB 0) (C.Q C.𝔽 33)
  · refine h.pOk (h.term h0 1 (by grind only [nc])) fun b hb => ?_
    --> b : ℕ;  hb : b < C.nB 0
    --> ⊢ ↑(C.term 0 b 1) = probe (↑C.x) (C.nB 0) b ⬝ᵥ C.Q C.𝔽 33 *ᵥ probe (↑C.x) (C.nB 0) b
    simp [Run.term, dY_cast, e1 hb, e0 hb, e, Ctx.Q, -mulVec_mulVec, -transpose_mul, ← mulVec_mulVec, dot_gram]
  --> ⊢ C.Claim 34 (C.nB 0) (C.Q C.𝔽 34)
  · refine h.pOk (h.term h0 2 (by omega)) fun b hb => ?_
    --> b : ℕ;  hb : b < C.nB 0
    --> ⊢ ↑(C.term 0 b 2) = probe (↑C.x) (C.nB 0) b ⬝ᵥ C.Q C.𝔽 34 *ᵥ probe (↑C.x) (C.nB 0) b
    simp [Run.term, Ctx.sumX, h.zOk (fun o => ((o.M h0).1 b hb).2.2.1 0 one_pos) fun o => ((o.M h0).1 b hb).2.2.2.resolve_left (by omega),
      e0 hb, e, Ctx.Q, -mulVec_mulVec, -transpose_mul, ← mulVec_mulVec, dot_gram]
    --> ⊢ ∑ x, ∑ x_1, (C.Zm C.𝔽 *ᵥ C.F C.𝔽 *ᵥ probe (↑C.x) (C.nB 0) b) (x, x_1) * (C.Zm C.𝔽 *ᵥ C.F C.𝔽 *ᵥ probe (↑C.x) (C.nB 0) b) (x, x_1) = C.Zm C.𝔽 *ᵥ C.F C.𝔽 *ᵥ probe (↑C.x) (C.nB 0) b ⬝ᵥ C.Zm C.𝔽 *ᵥ C.F C.𝔽 *ᵥ probe (↑C.x) (C.nB 0) b
    rw [dotProduct, Fintype.sum_prod_type]

theorem claimT (hf : C.full C.n ≠ 0) (hm : m < 2) : C.Claim (35 + m) (C.nB 1) (C.Q' C.𝔽 (35 + m)) := by
  have h1 : 1 < 1 + C.full C.n := by omega
  have e (b) : v1 _ (Fin C.cols) (C.pb 1 b) = _ := h.any fun o => o.1.2.1.probe (o.M h1).2.1.2 b
  --> e : ∀ (b : ℕ), v1 C.p (Fin C.cols) (C.pb 1 b) = probe (↑C.x) (C.nB 1) b
  have e0 (b) : C.Pi C.𝔽 *ᵥ probe ↑C.x (C.nB 1) b = C.v2 (C.V 1 b 0) := by
    ext u
    --> u : C.Y  ⊢ (C.Pi C.𝔽 *ᵥ probe (↑C.x) (C.nB 1) b) u = C.v2 (C.V 1 b 0) u
    rw [← e]
    --> ⊢ (C.Pi C.𝔽 *ᵥ v1 C.p (Fin C.cols) (C.pb 1 b)) u = C.v2 (C.V 1 b 0) u
    simp only [mulVec, dotProduct, Ctx.Pi, of_apply, v1, v2, V, V0, Ctx.inP]
    by_cases k : C.In (C.slot (enc u.1) (enc u.2)) (enc u.1 * C.d + enc u.2)
    --> k : C.In (C.slot (enc u.1) (enc u.2)) (enc u.1 * C.d + enc u.2)  ⊢ (long)
    · have (s) (hs : s < C.cols) (t : Fin C.cols) : enc t = s ↔ t = ⟨s, hs⟩ := by rw [Fin.ext_iff]; /-> ⊢ enc t = s ↔ ↑t = ↑⟨s, hs⟩ -/ rfl
      simp only [if_pos k, this _ k.1, this _ k.2.2.1]
      simp only [add_mul, sum_add_distrib, ite_mul, zero_mul, sum_ite_eq']
      simp [pe, enc_fin, -Nat.cast_ite]; /-> ⊢ (if C.slot (↑u.1) (enc u.2) < C.mate (C.slot (↑u.1) (enc u.2)) then ↑(C.pb 1 b (C.slot (↑u.1) (enc u.2))) else -↑(C.pb 1 b (C.slot (↑u.1) (enc u.2)))) = ↑(C.pb 1 b (C.slot (↑u.1) (enc u.2))) * ↑(if C.slot (↑u.1) (enc u.2) < C.mate (C.slot (↑u.1) (enc u.2)) then 1 else C.p - 1) -/ split <;> simp [*]
    --> k : ¬C.In (C.slot (enc u.1) (enc u.2)) (enc u.1 * C.d + enc u.2)  ⊢ (long)
    · simp [if_neg k]
  have e1 (b) : C.v2 (C.V 1 b 1) = (1 + (1 - diagonal (C.P C.𝔽))) *ᵥ C.v2 ((C.hM 1 b).yy 0) := by
    ext; simp [v2, V, add_mulVec, sub_mulVec, mulVec_diagonal, Ctx.inP_le, Ctx.P]; /-> x✝ : C.Y  ⊢ (1 + (1 - ↑(C.inP (enc x✝.1) (enc x✝.2)))) * ↑((C.hM 1 b).yy 0 (enc x✝.1) (enc x✝.2)) = ↑((C.hM 1 b).yy 0 (enc x✝.1) (enc x✝.2)) + (↑((C.hM 1 b).yy 0 (enc x✝.1) (enc x✝.2)) - ↑(C.inP (enc x✝.1) (enc x✝.2)) * ↑((C.hM 1 b).yy 0 (enc x✝.1) (enc x✝.2))) -/ ring
  have e2 (b) : C.v2 (C.V 1 b 2) = (1 - diagonal (C.P C.𝔽)) *ᵥ C.v2 ((C.hM 1 b).yy 0) := by
    ext; simp [v2, V, sub_mulVec, mulVec_diagonal, Ctx.inP_le, Ctx.P]; /-> x✝ : C.Y  ⊢ (1 - ↑(C.inP (enc x✝.1) (enc x✝.2))) * ↑((C.hM 1 b).yy 0 (enc x✝.1) (enc x✝.2)) = ↑((C.hM 1 b).yy 0 (enc x✝.1) (enc x✝.2)) - ↑(C.inP (enc x✝.1) (enc x✝.2)) * ↑((C.hM 1 b).yy 0 (enc x✝.1) (enc x✝.2)) -/ ring
  have e3 (v : N2) : C.v2 (fun a k => C.inP a k * v a k) = diagonal (C.P C.𝔽) *ᵥ C.v2 v := by ext; /-> x✝ : C.Y  ⊢ C.v2 (fun a k => C.inP a k * v a k) x✝ = (diagonal (C.P C.𝔽) *ᵥ C.v2 v) x✝ -/ simp [v2, mulVec_diagonal, Ctx.P]
  have e4 (v : N2) : C.v2 (fun a k => (1 + (1 - C.inP a k)) * v a k) = (1 + (1 - diagonal (C.P C.𝔽))) *ᵥ C.v2 v := by
    ext; simp [v2, add_mulVec, sub_mulVec, mulVec_diagonal, Ctx.inP_le, Ctx.P]; /-> x✝ : C.Y  ⊢ (1 + (1 - ↑(C.inP (enc x✝.1) (enc x✝.2)))) * ↑(v (enc x✝.1) (enc x✝.2)) = ↑(v (enc x✝.1) (enc x✝.2)) + (↑(v (enc x✝.1) (enc x✝.2)) - ↑(C.inP (enc x✝.1) (enc x✝.2)) * ↑(v (enc x✝.1) (enc x✝.2))) -/ ring
  have mu : C.mu2 = C.big C.𝔽 37 3 * C.big C.𝔽 37 3 := by simp [mu2, h.big]
  have e5 (b) : C.v2 (C.ff 1 b) = (C.mu2 : C.𝔽) • C.v2 (C.tc (C.hM 1 b).ph) := by ext; /-> x✝ : C.Y  ⊢ C.v2 (C.ff 1 b) x✝ = (↑C.mu2 • C.v2 (C.tc (C.hM 1 b).ph)) x✝ -/ simp [v2, ff, mul_comm]
  refine h.pOk (h.term h1 m hm) fun b hb => ?_
  --> b : ℕ;  hb : b < C.nB 1
  --> ⊢ ↑(C.term 1 b m) = probe (↑C.x) (C.nB 1) b ⬝ᵥ C.Q' C.𝔽 (35 + m) *ᵥ probe (↑C.x) (C.nB 1) b
  obtain ⟨k0, k1, k2⟩ := h.runM h1 hb
  --> k0 : C.v2 (C.tc (C.hM 1 b).ph) = C.F C.𝔽 *ᵥ v1 C.p C.X fun a => if 1 = 0 then C.pb 1 b a else (C.hM 1 b).co 0 a
  --> k1 : ∀ i < 3, v1 C.p C.X ((C.hM 1 b).co i) = (C.F C.𝔽)ᵀ *ᵥ C.v2 (C.V 1 b i)
  --> k2 : ∀ i < 1 + 1, C.v2 ((C.hM 1 b).yy i) = C.M C.𝔽 *ᵥ C.v2 (C.V 1 b i)
  rw [Ctx.Q', ← mulVec_mulVec, ← mulVec_mulVec, dot_gram, e0]
  --> ⊢ ↑(C.term 1 b m) = C.v2 (C.V 1 b 0) ⬝ᵥ (if 35 + m = 35 then (C.M C.𝔽)ᵀ * ((1 + (1 - diagonal (C.P C.𝔽))) * C.M C.𝔽) else residForm (C.M C.𝔽) (diagonal (C.P C.𝔽)) (C.big C.𝔽 37 3 • C.F C.𝔽)) *ᵥ C.v2 (C.V 1 b 0)
  interval_cases m
  --> hm : 0 < 2
  --> ⊢ ↑(C.term 1 b 0) = C.v2 (C.V 1 b 0) ⬝ᵥ (if 35 + 0 = 35 then … else …) *ᵥ C.v2 (C.V 1 b 0)
  · simp [Run.term, dY_cast, e1, k2, -mulVec_mulVec, ← mulVec_mulVec, dot_gram]
  --> hm : 1 < 2
  --> ⊢ ↑(C.term 1 b 1) = C.v2 (C.V 1 b 0) ⬝ᵥ (if 35 + 1 = 35 then … else …) *ᵥ C.v2 (C.V 1 b 0)
  · simp only [Run.term, Nat.reduceAdd, Nat.cast_add, mulm_cast, pred_cast, Nat.cast_mul, dY_cast, dX_cast, e3, e4, e5, k0, one_ne_zero, if_false, mu,
      k1 0 (by simp), k1 1 (by simp), k1 2 (by simp), k2 0 (by simp), k2 1 (by simp), e1, e2, residForm, Nat.reduceEqDiff]
    generalize 1 - diagonal (C.P C.𝔽) = P'; generalize 1 + P' = L
    --> P' L : Matrix C.Y C.Y C.𝔽  ⊢ (long)
    simp only [transpose_smul]; generalize (C.F C.𝔽)ᵀ = F'
    --> F' : Matrix C.X C.Y C.𝔽  ⊢ (long)
    simp only [sub_mulVec, add_mulVec, ← mulVec_mulVec, smul_mulVec, dotProduct_sub, dotProduct_add, dotProduct_smul, dot_gram]
    simp only [mulVec_smul, dotProduct_smul, smul_dotProduct, smul_eq_mul, dotProduct_comm (L *ᵥ _)]
    ring

end Rich
end Run

end Ice

end
end

section -- T.Sound


/-! Claims that pass the tests with some probability are true. -/

set_option autoImplicit false
set_option maxHeartbeats 100000
open Finset Matrix
noncomputable section
namespace Ice

theorem Ht.sgn {z} (a) (h : mag z ≤ 2 ^ a) : Ht a fun R _ => sv R z := ((Ht.one.neg.pow _).mul (.nat a h)).mono (by simp)
theorem Ht.sv {z} : Ht 55 fun R _ => sv R z := .sgn _ (by unfold mag; /-> ⊢ z / 2 % 36028797018963968 ≤ 2 ^ 55 -/ omega)

def HtM {X Y : Type} (h : ℕ) (A : ∀ (R : Type) [CommRing R], Matrix X Y R) := ∀ i j, Ht h fun R _ => A R i j

namespace HtM
variable {X Y Z : Type} {a b c : ℕ} {A B : ∀ (R : Type) [CommRing R], Matrix X Y R} {C : ∀ (R : Type) [CommRing R], Matrix Y Z R}
theorem tr (h : HtM a A) : HtM a fun R _ => (A R)ᵀ := fun i j => h j i
theorem add (h : HtM a A) (k : HtM b B) : HtM (max a b + 1) fun R _ => A R + B R := fun i j => (h i j).add (k i j)
theorem sub (h : HtM a A) (k : HtM b B) : HtM (max a b + 1) fun R _ => A R - B R := fun i j => (h i j).sub (k i j)
theorem smul {f} (h : HtM a A) (k : Ht b f) : HtM (b + a) fun R _ => f R • A R := fun i j => k.mul (h i j)
theorem mul [Fintype Y] (h : HtM a A) (e : Fintype.card Y ≤ 2 ^ c) (k : HtM b C) : HtM (c + (a + b)) fun R _ => A R * C R :=
  fun i j => .sum e fun y => (h i y).mul (k y j)
theorem ite {P : Prop} [d : Decidable P] (h : HtM a A) (k : HtM b B) : HtM (max a b) fun R _ => if P then A R else B R := fun i j => by
  --> ⊢ Ht (max a b) fun R x => (fun R x => if P then A R else B R) R x i j
  cases d; exacts [(k i j).mono (by simp), (h i j).mono (by simp)]
theorem diag [DecidableEq X] {f : ∀ (R : Type) [CommRing R], X → R} (h : ∀ i, Ht a fun R _ => f R i) :
    HtM (max a 0) fun R _ => diagonal (f R) := fun i _ => (h i).ite .zero
theorem one (X) [DecidableEq X] : HtM 0 fun R _ => (1 : Matrix X X R) := diag fun _ => .one
theorem trace [Fintype X] {A : ∀ (R : Type) [CommRing R], Matrix X X R} (h : HtM a A) (e : Fintype.card X ≤ 2 ^ c) (k : c + a ≤ b) :
    Ht b fun R _ => (A R).trace := (Ht.sum e fun i => h i i).mono k
end HtM

namespace Ctx
variable (C : Ctx)

theorem wide_le (h) : C.wide h ≤ 2 * C.D := by unfold Top.wide; /-> ⊢ (if h = 0 then C.D else 2 * C.D) ≤ 2 * C.D -/ split <;> omega

theorem ht_big (m n) (h : n ≤ 32) : Ht (5 + (55 + 48 * n)) fun R _ => C.big R m n := by
  simp only [big, sum_range]
  --> ⊢ Ht (5 + (55 + 48 * n)) fun R x => ∑ i, sv R (C.limb C.n m ↑i) * ↑281474976710656 ^ ↑i
  exact .sum (by simpa) fun j => (Ht.sv.mul ((Ht.nat 48 (by simp)).pow _)).mono (by omega)

theorem ht_E (k a b) : Ht 73 fun R _ => C.E R k a b := by
  unfold E low
  --> ⊢ Ht 73 fun R x => ∑ t ∈ range (C.len (max (enc a) (enc b)) (min (enc a) (enc b)) % 1024), sv R (C.val (max (enc a) (enc b)) (min (enc a) (enc b)) t) * if (C.par (enc k) + (max (enc a) (enc b) + min (enc a) (enc b)) % 2) % 2 = 0 then sv R (C.basis (C.cls (max (enc a) (enc b)) (min (enc a) (enc b))) t (enc k) % 512) else 0
  exact .sum (b := 10) (a := 63) (by simp; omega) fun _ => Ht.sv.mul (.ite (.sgn 8 (by unfold mag; omega)) .zero)

theorem ht_T {h} (s : Bit) (k j l i : Fin (C.wide h)) : Ht 60 fun R _ => C.T R h s k j l i := by
  have e (k : Fin (C.wide h)) : k / C.D < 2 := Nat.div_lt_of_lt_mul (by have := C.wide_le h; /-> this : C.wide h ≤ 2 * C.D  ⊢ ↑k < C.D * 2 -/ omega)
  have w : ∀ n < 7, wt n ≤ 2 ^ 4 := by decide
  have := e k; have := e j; have := e l; have := e i
  --> this✝² : ↑k / C.D < 2;  this✝¹ : ↑j / C.D < 2;  this✝ : ↑l / C.D < 2;  this : ↑i / C.D < 2
  simp only [Top.T, sum_range]
  --> ⊢ Ht 60 fun R x => if h = 0 then sv R (C.az ↑s ↑k ↑j ↑l ↑i) else ∑ i_1, ↑(C.ww ↑s ↑i_1 ↑k ↑j ↑l ↑i) * sv R (C.az ↑i_1 ↑k ↑j ↑l ↑i)
  exact Ht.sv.ite (.sum (b := 1) (by simp) fun t => (Ht.nat 4 (w _ (by omega))).mul .sv)

theorem ht_Q (hX : Fintype.card C.X ≤ 2 ^ 13) (hK : Fintype.card C.K ≤ 2 ^ 10) (hS : Fintype.card (Fin C.cols) ≤ 2 ^ 23) (m) :
    Ht 1740 (fun R _ => (C.Q R m).trace) ∧ Ht 1740 fun R _ => (C.Q' R m).trace := by
  have hY : Fintype.card C.Y ≤ 2 ^ 23 := by grw [Fintype.card_prod, hX, hK]; /-> ⊢ 2 ^ 13 * 2 ^ 10 ≤ 2 ^ 23 -/ rfl
  have a (k j l i : C.K) : Ht 121 fun R _ => C.a R k j l i := .sum (b := 1) le_rfl fun s => (C.ht_T ..).mul (C.ht_T ..)
  --> a : ∀ (k j l i : C.K), Ht 121 fun R x => C.a R k j l i
  have F : HtM 128 C.F := fun _ _ => Ht.sv.mul (C.ht_E ..)
  have M : HtM 355 C.M := fun u v => Ht.sum hX fun β => .sum hK fun j => .sum hK fun l =>
    (((C.ht_E l u.1 β).mul .sv).mul (C.ht_E j β v.1)).mul (a u.2 j l v.2)
  have Z : HtM 204 C.Zm := fun _ _ => Ht.sum hK fun j => (a ..).mul (C.ht_E ..)
  have p (u) : Ht 0 fun R _ => C.P R u := .nat 0 (C.inP_le ..)
  --> p : ∀ (u : C.Y), Ht 0 fun R x => C.P R u
  have Pi : HtM 1 C.Pi := fun _ _ => ((Ht.one.ite .zero).add ((Ht.one.ite Ht.one.neg).ite .zero)).ite .zero
  have Fn : HtM 184 fun R _ => C.Fn R m := fun u _ =>
    (((Ht.nat 0 (ite_le_one zero_le_one le_rfl)).ite (Ht.sv.ite ((Ht.one.sub (p u)).mul .sv))).mul (C.ht_E ..)).mul
      (Ht.sv.ite (.nat 0 (ite_le_one zero_le_one le_rfl)))
  --> Fn : HtM 184 fun R x => C.Fn R m
  have pw (k) : HtM (404 * k) fun R _ => ((C.Fn R m)ᵀ * C.Fn R m) ^ k := by
    induction k with
    --> ⊢ HtM (404 * 0) fun R x => ((C.Fn R m)ᵀ * C.Fn R m) ^ 0
    | zero => exact .one _
    --> ih : HtM (404 * k) fun R x => ((C.Fn R m)ᵀ * C.Fn R m) ^ k
    --> ⊢ HtM (404 * (k + 1)) fun R x => ((C.Fn R m)ᵀ * C.Fn R m) ^ (k + 1)
    | succ k ih => simp only [pow_succ]; convert ih.mul hX (Fn.tr.mul hY Fn) using 1; /-> ⊢ 404 * (k + 1) = 13 + (404 * k + (23 + (184 + 184))) -/ ring
  --> pw : ∀ (k : ℕ), HtM (404 * k) fun R x => ((C.Fn R m)ᵀ * C.Fn R m) ^ k
  have MF := M.mul hY F
  --> MF : HtM (23 + (355 + 128)) fun R x => C.M R * C.F R
  have ZF := Z.mul hY F
  --> ZF : HtM (23 + (204 + 128)) fun R x => C.Zm R * C.F R
  have P := HtM.diag p
  --> P : HtM (max 0 0) fun R x => diagonal (C.P R)
  have P' := (HtM.one _).sub P
  --> P' : HtM (max 0 (max 0 0) + 1) fun R x => 1 - diagonal (C.P R)
  have L := (HtM.one _).add P'
  --> L : HtM (max 0 (max 0 (max 0 0) + 1) + 1) fun R x => 1 + (1 - diagonal (C.P R))
  have v := L.mul hY M
  --> v : HtM (23 + (max 0 (max 0 (max 0 0) + 1) + 1 + 355)) fun R x => (1 + (1 - diagonal (C.P R))) * C.M R
  have z := M.mul hY v
  --> z : HtM (23 + (355 + (23 + (max 0 (max 0 (max 0 0) + 1) + 1 + 355)))) fun R x => C.M R * ((1 + (1 - diagonal (C.P R))) * C.M R)
  have G := F.smul (C.ht_big 37 3 (by simp))
  --> G : HtM (5 + (55 + 48 * 3) + 128) fun R x => C.big R 37 3 • C.F R
  have K := G.mul hX G.tr
  --> K : HtM (13 + (5 + (55 + 48 * 3) + 128 + (5 + (55 + 48 * 3) + 128))) fun R x => C.big R 37 3 • C.F R * (C.big R 37 3 • C.F R)ᵀ
  have g1 := G.tr.mul hY v
  --> g1 : HtM (23 + (5 + (55 + 48 * 3) + 128 + (23 + (max 0 (max 0 (max 0 0) + 1) + 1 + 355)))) fun R x => (C.big R 37 3 • C.F R)ᵀ * ((1 + (1 - diagonal (C.P R))) * C.M R)
  have g2 := G.tr.mul hY (P'.mul hY M)
  --> g2 : HtM (23 + (5 + (55 + 48 * 3) + 128 + (23 + (max 0 (max 0 0) + 1 + 355)))) fun R x => (C.big R 37 3 • C.F R)ᵀ * ((1 - diagonal (C.P R)) * C.M R)
  have Q := (pw (C.dep m)).ite (P := m < 32) <| ((F.mul hX (.diag (f := C.c) fun _ => .sv)).tr.mul hY MF).ite (P := m = 32) <|
    (MF.tr.mul hY MF).ite (P := m = 33) (ZF.tr.mul (c := 33) (by grw [Fintype.card_prod, Fintype.card_prod, hX, hK]; rfl) ZF)
  --> Q : HtM (max (404 * C.dep m) (max (23 + (13 + (128 + max 55 0) + (23 + (355 + 128)))) (max (23 + (23 + (355 + 128) + (23 + (355 + 128)))) (33 + (23 + (204 + 128) + (23 + (204 + 128))))))) fun R x => if m < 32 then ((C.Fn R m)ᵀ * C.Fn R m) ^ C.dep m else if m = 32 then (C.F R * diagonal (C.c R))ᵀ * (C.M R * C.F R) else if m = 33 then (C.M R * C.F R)ᵀ * (C.M R * C.F R) else (C.Zm R * C.F R)ᵀ * (C.Zm R * C.F R)
  have Q' := (Pi.tr.mul hY <| (M.tr.mul hY v).ite (P := m = 35) <| ((((P.mul hY z).tr.mul hY (z.sub K)).add (K.tr.mul hY (L.mul hY K))).sub
    (g1.tr.mul hX g1)).sub ((g2.tr.mul hX g2).smul .two)).mul hY Pi
  exact ⟨Q.trace hX (by unfold dep; omega), Q'.trace hS (by decide)⟩

end Ctx

def Hints.Ok (H : Hints) (G : Top) (n r0 x r1 r2 r3 r4 : ℕ) := (H.run G n r0 x).Last r3 r4 ∧ (H.run G n r0 x).Main r1 r2 r3

open Chance in
theorem Hints.sound (H : Hints) {G : Top} (hG : G.Ok) {n} (hn : n < 3) {Q : Draw → Prop} (h : 1 / 10 ^ 9 < law.real {d | Q d})
    (hQ : ∀ d, Q d → H.Ok G n (randint d 0 G.R) (randint d 1 G.R) (randint d 2 G.R) (randint d 3 G.R) (randint d 4 G.R) (randint d 5 G.R)) :
    Ctx.Sound ⟨G, H.h0, n⟩ ℝ := by
  obtain ⟨-, hD, hX, R1, R2, R3⟩ := hG
  --> hD : G.D ≤ 16;  hX : ∀ n < 3, 0 < G.chi n ∧ G.chi n ≤ 8192;  R1 : 70368744177664 ≤ G.R
  --> R2 : G.R ≤ 140737488000000;  R3 : (30208 + G.deg) * 1000000000 ≤ G.R
  set C : Ctx := ⟨G, H.h0, n⟩
  --> ⊢ C.Sound ℝ
  have w (h) : C.wide h ≤ 32 := (C.wide_le h).trans (Nat.mul_le_mul_left 2 hD)
  have hK : Code.size C.K ≤ 1024 := Nat.mul_le_mul (w _) (w _)
  obtain ⟨pos, hX : Code.size C.X ≤ 8192⟩ := hX n hn
  --> pos : 0 < G.chi n;  hX : Code.size C.X ≤ 8192
  replace h := many_of_law (R := G.R) (by omega) ![512 * 37, G.deg, 1024, 1024, 8192, 1024]
    (fun v => H.Ok G n (v 0) (v 1) (v 2) (v 3) (v 4) (v 5)) h hQ (by rwa [show Finset.sum _ _ = 30208 + G.deg by simp only [Fin.sum_univ_six, Matrix.cons_val]; /-> ⊢ 512 * 37 + G.deg + 1024 + 1024 + 8192 + 1024 = 30208 + G.deg -/ ring])
  --> h : ManyAll G.R ![512 * 37, G.deg, 1024, 1024, 8192, 1024] fun v => H.Ok G n (v 0) (v 1) (v 2) (v 3) (v 4) (v 5)
  replace h : Many G.R (512 * 37) fun r0 => Many G.R G.deg fun x => (H.run G n r0 x).Rich := Many.mono h fun r0 h => Many.mono h fun x h => by
    --> r0 : ℕ
    --> h✝ : ManyAll G.R (Fin.tail ![512 * 37, G.deg, 1024, 1024, 8192, 1024]) fun v => (fun v => H.Ok G n (v 0) (v 1) (v 2) (v 3) (v 4) (v 5)) (Fin.cons r0 v)
    --> x : ℕ
    --> h : ManyAll G.R (Fin.tail (Fin.tail …)) fun v => (fun v => (fun v => …) (Fin.cons r0 v)) (Fin.cons x v)
    --> ⊢ (H.run G n r0 x).Rich
    have e : ∀ i < 16777216, pick G.R H.h0.off r0 % (i + 2) ≠ 0 :=
      Many.elim h fun _ h => Many.elim h fun _ h => Many.elim h fun _ h => Many.elim h fun _ h => h.2.1.1
    have g : Good G.R (pick G.R H.h0.off r0) := by
      have : G.R ≤ pick G.R H.h0.off r0 ∧ pick G.R H.h0.off r0 < 16777216 * 16777216 := by
        have := Nat.mod_lt r0 (show 0 < G.R by omega); unfold pick; /-> this : r0 % G.R < G.R  ⊢ G.R ≤ G.R + r0 % G.R + H.h0.off r0 % 512 ∧ G.R + r0 % G.R + H.h0.off r0 % 512 < 16777216 * 16777216 -/ omega
      have := Nat.sqrt_lt.2 this.2
      --> this : (pick G.R H.h0.off r0).sqrt < 16777216
      refine ⟨Nat.prime_def_le_sqrt.2 ⟨by omega, fun m h2 hm k => e (m - 2) (by omega) ?_⟩, by omega, by omega⟩
      --> m : ℕ;  h2 : 2 ≤ m;  hm : m ≤ (pick G.R H.h0.off r0).sqrt;  k : m ∣ pick G.R H.h0.off r0
      --> ⊢ pick G.R H.h0.off r0 % (m - 2 + 2) = 0
      rw [Nat.sub_add_cancel h2, Nat.mod_eq_zero_of_dvd k]
    have : NeZero (H.run G n r0 x).p := ⟨g.1.ne_zero⟩
    exact ⟨g, hX, hK, pos, Many.mono h fun _ h => Many.mono h fun _ h => Many.mono h fun _ h => Run.er_eq g hK h⟩
  have hS : C.cols ≤ 8388608 := h.elim fun _ h => h.elim fun _ h => have := NeZero.mk h.1.1.ne_zero; h.any fun o => o.1.1.2.2.2.1
  have ht := C.ht_Q (card_size C.X ▸ hX) (card_size C.K ▸ hK) (by simpa)
  --> ht : ∀ (m : ℕ), (Ht 1740 fun R x => (C.Q R m).trace) ∧ Ht 1740 fun R x => (C.Q' R m).trace
  have key {S : Type} [Fintype S] [Code S] {m} (B) (hm : m < 37) (Q : ∀ (R : Type) [CommRing R], Matrix S S R)
      (hQ : Ht 1740 fun R _ => (Q R).trace) (k : ∀ r0 x [NeZero (H.run G n r0 x).p], (H.run G n r0 x).Rich → (H.run G n r0 x).Claim m B (Q _)) :
      (Q ℝ).trace = C.big ℝ m 24 := by
    refine hQ.eq ((C.ht_big m 24 (by simp)).mono (by simp)) (off := H.h0.off) R1 h fun r0 h => h.elim fun x r => ⟨r.1, ?_⟩
    --> r0 : ℕ;  h : Many G.R G.deg fun x => (H.run G n r0 x).Rich;  x : ℕ;  r : (H.run G n r0 x).Rich
    --> ⊢ (Q (ZMod (pick G.R H.h0.off r0))).trace = C.big (ZMod (pick G.R H.h0.off r0)) m 24
    have (y : ℕ) : NeZero (H.run G n r0 y).p := ⟨r.1.1.ne_zero⟩
    have g : Good G.R (pick G.R H.h0.off r0) := r.1
    rw [← g.trace (f := fun i => (H.h1 r0).coef m i) (Q := Q _) h (k _ _ r).1 fun x r => (k r0 x r).2,
      show (H.h1 r0).coef m 0 = _ from r.any fun o => o.1.1.2.2.2.2 m hm]
    --> ⊢ ↑((H.run G n r0 x).bigm m 24) = C.big (ZMod (pick G.R H.h0.off r0)) m 24
    exact r.big le_rfl
  have k (m) (hm : m < 34 ∨ m = 34 ∧ G.full n ≠ 0) :=
    key (m := m) (if m < 32 then C.blocks m else C.blocks 32 * 4) (by omega) (fun R _ => C.Q R m) (ht m).1 fun _ _ _ r => r.claimB hm
  --> k : ∀ (m : ℕ), m < 34 ∨ m = 34 ∧ G.full n ≠ 0 → (C.Q ℝ m).trace = C.big ℝ m 24
  exact ⟨fun m hm => k m (.inl hm), fun hf => ⟨k _ (.inr ⟨rfl, hf⟩), fun m hm =>
    key (C.blocks 33 * 4) (by omega) (fun R _ => C.Q' R (35 + m)) (ht _).2 fun _ _ _ r => r.claimT hf hm⟩⟩

end Ice

end
end

section -- T.Final



/-! From the claims to the inputs of the chain. -/

set_option autoImplicit false
set_option maxHeartbeats 200000
set_option synthInstance.maxSize 2000
open Finset Matrix
noncomputable section
namespace Ice

theorem peps_equiv {D M : Type} [Fintype D] [Fintype M] {a b} (σ : M ≃ D) (p : D → ℝ) (A : Peps D) :
    peps a b p A = peps a b (p ∘ σ) fun s k j l i => A s (σ k) (σ j) (σ l) (σ i) := by
  ext s; unfold peps Z2
  --> s : Fin b → Fin a → Bit
  --> ⊢ (cyc fun y s_1 s' => cyc fun x k j => (fun x y k j l i => tw p x k * A (s y x) k j l i) x y k j (s_1 x) (s' x)) = cyc fun y s_1 s' => cyc fun x k j => (fun x y k j l i => tw (p ∘ ⇑σ) x k * (fun s k j l i => A s (σ k) (σ j) (σ l) (σ i)) (s y x) k j l i) x y k j (s_1 x) (s' x)
  rw [← cyc_equiv (Equiv.piCongrRight fun _ : Fin a => σ)]
  --> ⊢ (cyc fun t a_1 b_1 => cyc fun x k j => … x t k j ((Equiv.piCongrRight fun x => σ) a_1 x) ((Equiv.piCongrRight fun x => σ) b_1 x)) = …
  congr 1; ext; /-> x✝² : Fin b;  x✝¹ x✝ : Fin a → M  ⊢ (cyc fun x k j => … x x✝² k j ((Equiv.piCongrRight fun x => σ) x✝¹ x) ((Equiv.piCongrRight fun x => σ) x✝ x)) = cyc fun x k j => … x x✝² k j (x✝¹ x) (x✝ x) -/ exact (cyc_equiv σ _).symm

theorem pair_smul {D M : Type} (u v : ℝ) (A : Peps D) (B : Peps M) : pair (u • A) (v • B) = (u * v) • pair A B := by
  ext; simp [pair]; /-> x✝³ x✝² x✝¹ x✝ : D × M  ⊢ u * A 0 x✝³.1 x✝².1 x✝¹.1 x✝.1 * (v * B 0 x✝³.2 x✝².2 x✝¹.2 x✝.2) + u * A 1 x✝³.1 x✝².1 x✝¹.1 x✝.1 * (v * B 1 x✝³.2 x✝².2 x✝¹.2 x✝.2) = u * v * (A 0 x✝³.1 x✝².1 x✝¹.1 x✝.1 * B 0 x✝³.2 x✝².2 x✝¹.2 x✝.2 + A 1 x✝³.1 x✝².1 x✝¹.1 x✝.1 * B 1 x✝³.2 x✝².2 x✝¹.2 x✝.2) -/ ring

theorem Sym4.smul {K : Type} {p} {a : Ten K K} (h : Sym4 p a) (u : ℝ) : Sym4 p (u • a) :=
  ⟨⟨h.qq, h.pp, fun _ _ _ _ => congr(u * $(h.lr ..)), fun _ _ _ _ => congr(u * $(h.ud ..)), fun k j l i => by
    --> ⊢ p l * p i * (u • a) k j l i = p k * p j * (u • a) k j l i
    simp only [Pi.smul_apply, smul_eq_mul]; linear_combination u * h.par k j l i⟩, fun _ _ _ _ => congr(u * $(h.sw ..))⟩

def grade {X : Type} [Code X] (par : N1) (x : X) : Fin 3 := ⟨gr (enc x) (par (enc x)), by unfold gr; /-> ⊢ (if enc x = 0 then 0 else 2 - par (enc x) % 2) < 3 -/ split <;> omega⟩
def sign {X : Type} [Code X] (par : N1) (x : X) : ℝ := (-1) ^ par (enc x)

section
variable {X Y : Type} [Code X] [Code Y] {par : N1}
theorem sign_eq (x : X) : sign par x = if par (enc x) % 2 = 0 then 1 else -1 := by simp [sign, neg_one_pow_eq_ite, Nat.even_iff]
theorem sign_sq (x : X) : sign par x * sign par x = 1 := by rw [sign_eq]; /-> ⊢ ((if par (enc x) % 2 = 0 then 1 else -1) * if par (enc x) % 2 = 0 then 1 else -1) = 1 -/ split <;> simp

theorem grading {e : X} (he : enc e = 0) (h : par 0 = 0) : Grading (sign par) e (grade par) := by
  constructor <;> intro x <;> simp only [← enc_inj (X := X), he, sign_eq, grade, gr] <;> grind

theorem Grading.unique {X : Type} {p g g'} {e : X} (h : Grading p e g) (h' : Grading p e g') : g = g' := funext fun x => by
  --> ⊢ g x = g' x
  have := h.1 x; have := h.2 x; have := h'.1 x; have := h'.2 x; /-> this✝² : g x = 0 ↔ x = e;  this✝¹ : p x = if g x = 1 then -1 else 1;  this✝ : g' x = 0 ↔ x = e;  this : p x = if g' x = 1 then -1 else 1 -/ grind
end

structure Data extends Top where
  (uA w : ℝ)
  nb : F2
  NN : ℕ → ℕ → ℕ → F6
  xs : (u v t o q K J L I e k l i : ℕ) → ℕ

namespace Data
variable (G : Data) (n : ℕ)

def sT (h : ℕ) := if h = 0 then G.uA else G.uA * (G.w * 3 / 32)
def sc := G.sT (n / 2) * G.sT (min n 1)
def SymOk := G.odd 0 = 0 ∧ ∀ h < 2, ∀ s < 2, ∀ k < G.wide h, ∀ j < G.wide h, ∀ l < G.wide h, ∀ i < G.wide h,
  G.T ℝ h s k j l i = G.T ℝ h s j k l i ∧ G.T ℝ h s k j l i = G.T ℝ h s l i k j ∧
  ((s + G.pa k + G.pa j + G.pa l + G.pa i) % 2 = 0 ∨ G.T ℝ h s k j l i = 0)

def rX (h w s : ℕ) := if h = 0 then nR G.D 1 (fun s _ => G.T ℝ 0 s) w s 0 else
  ∑ u ∈ range 256, nR 2 2 nW w s u * nR G.D 1 (fun s _ => G.T ℝ 0 s) w u 0
def rv (w : ℕ) := G.sc n ^ 8 * ∑ s ∈ range 256, G.rX (n / 2) w s * G.rX (min n 1) w s
def rU := (G.sc n ^ 8 * ∑ s ∈ range 256, G.rX (n / 2) 0 s * nU (G.rX (min n 1) 0) s) ^ 2

def dd := G.wide (n / 2) * G.wide (min n 1)
def Np (o q k j l i : ℕ) := ∑ s ∈ range 2, G.NN 0 (n / 2) s o q (k / 3) (j / 3) (l / 3) (i / 3) * G.NN 0 (min n 1) s o q (k % 3) (j % 3) (l % 3) (i % 3)
def Nb (t o q k j l i : ℕ) : ℝ := if t = 0 then if l = i then if o = q then G.dd n else 1 else 0 else
  if t = 1 then G.NN 1 n 0 o q k j l i else nStack 3 (G.NN 1 n 0) (G.NN 1 n 0) o q k j l i
def Ne (o a b l : ℕ) := if o = 0 then G.nb n (b * 9 + a * 3 + l) else G.nb n (a * 9 + b * 3 + l)
def Nl (t : ℕ) := nStack (3 ^ t * 3) (fun _ o a b _ l => G.Ne n o a b l) (nStack 3 (G.Nb n t) fun o _ a b l _ => G.Ne n o a b l)
def SchurOk := ∀ u < 3, ∀ v < 2 + min u 1, ∀ t < (4 - u) % 3 + 1, Schur (if u = 0 then G.wide v else 3 * (3 ^ t * 3))
  (if u = 0 then G.wide v else if u = 1 then 9 else 1) (if u = 2 then 1 else 3) (fun k => gr k (if u = 0 then G.pa k else k))
  (fun k => gr k (if u = 0 then G.pa k else k))
  (fun o q k j l i => if u = 0 then G.T ℝ v t k j l i else if u = 1 then G.Np v o q k j l i else G.Nl v t o q k j l i) (G.NN u v t) (G.xs u v t)

def Base := G.toTop.Ok ∧ G.SymOk ∧ G.SchurOk

def ctx (H : Hint0) : Ctx := ⟨G.toTop, H, n⟩
def bg (m len : ℕ) : ℝ := ∑ j ∈ range len, sv ℝ (G.limb n m j) * 281474976710656 ^ j
def z (m : ℕ) := G.bg n m 24
def μ := G.bg n 37 3
def c4 := ∑ a ∈ range (G.chi n), sv ℝ (G.cz n a) ^ 4
def uc := 1 / √(√(G.c4 n))
def uE := 1 / (G.sc n * G.μ n)
def sz (i j : ℕ) := G.uc n ^ 4 * G.uE n ^ i * G.sc n ^ j
def z22 := G.sz n 8 4 * (2 * G.μ n ^ 2 * G.z n 33 - G.μ n ^ 4 * G.z n 29 +
  residBound (G.nb n 32) (G.μ n * G.nb n 31) (G.z n 36 / 2 + 3 * G.μ n ^ 4 * G.z n 30) (G.z n 34 - G.z n 35 / 2))
def gp (t a b : ℕ) := G.uE n ^ 2 * G.sc n ^ t * G.NN 2 n t 0 0 a b 0 0
def dp (m : ℕ) := G.depth n m % 5
def NormOk (m : ℕ) := G.dp n m ≠ 0 ∧ 0 ≤ G.nb n m ∧ G.z n m ≤ (G.nb n m ^ 2) ^ G.dp n m

def LoOk (u00 l10 u10 u20 l11 u11 l21 u21 te tf : ℝ) := (0 ≤ G.sc n ∧ G.dp n 27 = 1 ∧ G.dp n 28 = 1 ∧ G.dp n 29 = 2 ∧ ∀ m < 27, G.NormOk n m) ∧
  G.sz n 0 0 * G.c4 n ≤ u00 ∧ l10 ≤ G.sz n 2 0 * G.z n 28 ∧ G.sz n 2 0 * G.z n 28 ≤ u10 ∧ G.sz n 4 0 * G.z n 29 ≤ u20 ∧
  l11 ≤ G.sz n 4 1 * G.z n 32 ∧ G.sz n 4 1 * G.z n 32 ≤ u11 ∧ l21 ≤ G.sz n 6 2 * G.z n 33 ∧ G.sz n 6 2 * G.z n 33 ≤ u21 ∧
  (∀ j < 3, G.gp n j 1 1 ≤ tf ∧ G.gp n j 2 2 + G.gp n j 0 2 ^ 2 / 0.99 ≤ te) ∧ te ≤ tf ∧
  (0 < u00 ∧ 0.99 * u00 ≤ l10) ∧ (0 < u10 ∧ 0.99 * u10 ≤ l11) ∧ 0 < u20 ∧ 0.99 * u20 ≤ l21

def UpOk (u22 fe t l1 u2 : ℝ) := (G.full n ≠ 0 ∧ 0 ≤ G.μ n ∧ 0 < G.nb n 32 ∧ G.dp n 30 = 2 ∧ G.NormOk n 31) ∧
  G.z22 n ≤ u22 ∧ (G.uE n ^ 2 * G.z n 27) ^ 2 ≤ fe ∧ CylOk (G.rv n) t l1 u2

abbrev Bond (h : ℕ) := Fin (G.wide h)
def A (h : ℕ) : Peps (G.Bond h) := fun s k j l i => G.T ℝ h (enc s) (enc k) (enc j) (enc l) (enc i)
def A' (h : ℕ) := G.sT h • G.A h
def net := pair (G.A (n / 2)) (G.A (min n 1))
def σ : Bit × G.Bond 0 ≃ G.Bond 1 := Code.equiv

theorem enc_σ (k) : enc (G.σ k) / G.D = enc k.1 ∧ enc (G.σ k) % G.D = enc k.2 := ⟨enc_div k rfl, enc_mod k rfl⟩
theorem enc_0 (k : G.Bond 0) : enc k / G.D = 0 ∧ enc k % G.D = enc k := ⟨Nat.div_eq_of_lt k.2, Nat.mod_eq_of_lt k.2⟩

theorem A_one (s k j l i) : G.A 1 s (G.σ k) (G.σ j) (G.σ l) (G.σ i) = app (Wt (32 / 3)) (G.A 0) s k j l i := by
  simp only [A, Top.T, Top.az, Top.ww, enc_σ, enc_0, app, pair, Wt_eq, sum_range]; simp [enc_fin]

theorem peps_one {a b p q p'} (h : p' ∘ G.σ = tp q p) : peps a b p' (G.A' 1) = peps a b (tp q p) (app (Wt G.w) (G.A' 0)) := by
  rw [peps_equiv G.σ, h]; congr 1; ext
  --> x✝⁴ : Bit;  x✝³ x✝² x✝¹ x✝ : Bit × G.Bond 0
  --> ⊢ G.A' 1 x✝⁴ (G.σ x✝³) (G.σ x✝²) (G.σ x✝¹) (G.σ x✝) = app (Wt G.w) (G.A' 0) x✝⁴ x✝³ x✝² x✝¹ x✝
  simp [A', A_one, sT, app, pair, Wt_eq]; /-> ⊢ G.uA * (G.w * 3 / 32) * (↑(wt (↑x✝⁴ + ↑x✝³.1 + ↑x✝².1 + ↑x✝¹.1 + ↑x✝.1)) * G.A 0 0 x✝³.2 x✝².2 x✝¹.2 x✝.2 + ↑(wt (↑x✝⁴ + 1 + ↑x✝³.1 + ↑x✝².1 + ↑x✝¹.1 + ↑x✝.1)) * G.A 0 1 x✝³.2 x✝².2 x✝¹.2 x✝.2) = G.w * 3 / 32 * ↑(wt (↑x✝⁴ + ↑x✝³.1 + ↑x✝².1 + ↑x✝¹.1 + ↑x✝.1)) * (G.uA * G.A 0 0 x✝³.2 x✝².2 x✝¹.2 x✝.2) + G.w * 3 / 32 * ↑(wt (↑x✝⁴ + 1 + ↑x✝³.1 + ↑x✝².1 + ↑x✝¹.1 + ↑x✝.1)) * (G.uA * G.A 0 1 x✝³.2 x✝².2 x✝¹.2 x✝.2) -/ ring

theorem moms (hn : n < 3) : mom3 G.w 1 1 (G.A' 0) n = Zt 1 1 (G.sc n • G.net n) ∧
    mom3 G.w (sign G.pa) sg (G.A' 0) n = Zt (tp (sign G.pa) (sign G.pa)) 1 (G.sc n • G.net n) ∧
    momU G.w (G.A' 0) n = Zt 1 1 (G.sc n • pair (G.A (n / 2)) (act rot (G.A (min n 1)))) := by
  have h : sign G.pa ∘ G.σ = tp sg (sign G.pa) := by
    ext ⟨t, k⟩; simp only [Function.comp, sign, tp, Top.pa, enc_σ, enc_0]; /-> t : Bit;  k : G.Bond 0  ⊢ (-1) ^ (enc t + G.odd (enc k)) = sg t * (-1) ^ (0 + G.odd (enc k)) -/ fin_cases t <;> simp [sg, pow_add, enc_fin]
  have e (h) : G.sT h • act rot (G.A h) = act rot (G.A' h) := by ext; simp [act, A']; /-> x✝⁴ : Bit;  x✝³ x✝² x✝¹ x✝ : G.Bond h  ⊢ G.sT h * (rot x✝⁴ 0 * G.A h 0 x✝³ x✝² x✝¹ x✝ + rot x✝⁴ 1 * G.A h 1 x✝³ x✝² x✝¹ x✝) = rot x✝⁴ 0 * (G.sT h * G.A h 0 x✝³ x✝² x✝¹ x✝) + rot x✝⁴ 1 * (G.sT h * G.A h 1 x✝³ x✝² x✝¹ x✝) -/ ring
  rw [sc, net, ← pair_smul, ← pair_smul, e, ← A', ← A']
  --> ⊢ mom3 G.w 1 1 (G.A' 0) n = Zt 1 1 (pair (G.A' (n / 2)) (G.A' (min n 1))) ∧ mom3 G.w (sign G.pa) sg (G.A' 0) n = Zt (tp (sign G.pa) (sign G.pa)) 1 (pair (G.A' (n / 2)) (G.A' (min n 1))) ∧ momU G.w (G.A' 0) n = Zt 1 1 (pair (G.A' (n / 2)) (act rot (G.A' (min n 1))))
  have one {D M} [Fintype D] [Fintype M] [DecidableEq D] [DecidableEq M] (a b : ℕ) (A : Peps D) (B : Peps M) := peps_dot (a := a) (b := b) 1 1 A B
  --> one : ∀ {D M : Type} [inst : Fintype D] [inst_1 : Fintype M] [DecidableEq D] [DecidableEq M] (a b : ℕ) (A : Peps D) (B : Peps M), peps a b 1 A ⬝ᵥ peps a b 1 B = Zt (tp 1 1) 1 (pair A B) a b
  simp only [tp_one] at one
  --> one : ∀ {D M : Type} [inst : Fintype D] [inst_1 : Fintype M] [DecidableEq D] [DecidableEq M] (a b : ℕ) (A : Peps D) (B : Peps M), peps a b 1 A ⬝ᵥ peps a b 1 B = Zt 1 1 (pair A B) a b
  have h1 (a b) := G.peps_one (a := a) (b := b) (p' := 1) tp_one.symm
  --> h1 : ∀ (a b : ℕ), peps a b 1 (G.A' 1) = peps a b (tp 1 1) (app (Wt G.w) (G.A' 0))
  simp only [tp_one] at h1
  --> h1 : ∀ (a b : ℕ), peps a b 1 (G.A' 1) = peps a b 1 (app (Wt G.w) (G.A' 0))
  interval_cases n <;> simp only [mom3_0, mom3_1, mom3_2, momU_0, momU_1, momU_2] <;> and_intros <;> ext <;>
    simp only [tp_one, ← one, ← peps_dot, ← pow2_peps, ← h1, ← G.peps_one h] <;> rfl

variable {G n}

theorem Base.pos (B : G.Base) (h) : NeZero (G.wide h) := ⟨by have := B.1.1; unfold Top.wide; /-> this : 0 < G.D  ⊢ (if h = 0 then G.D else 2 * G.D) ≠ 0 -/ split <;> omega⟩

theorem Base.sym (B : G.Base) (h) (hh : h < 2 := by omega) : SymPeps (sign G.pa) (G.A h) := by
  have H (s : Bit) (k j l i : G.Bond h) := B.2.1.2 h hh _ (enc_lt s) _ (enc_lt k) _ (enc_lt j) _ (enc_lt l) _ (enc_lt i)
  --> H : ∀ (s : Bit) (k j l i : G.Bond h), G.T ℝ h (enc s) (enc k) (enc j) (enc l) (enc i) = G.T ℝ h (enc s) (enc j) (enc k) (enc l) (enc i) ∧ G.T ℝ h (enc s) (enc k) (enc j) (enc l) (enc i) = G.T ℝ h (enc s) (enc l) (enc i) (enc k) (enc j) ∧ ((enc s + G.pa (enc k) + G.pa (enc j) + G.pa (enc l) + G.pa (enc i)) % 2 = 0 ∨ G.T ℝ h (enc s) (enc k) (enc j) (enc l) (enc i) = 0)
  refine ⟨⟨fun s k j l i => (H ..).1, fun s k j l i => (H ..).2.1⟩, sign_sq, fun s k j l i => ?_⟩
  --> s : Bit;  k j l i : G.Bond h
  --> ⊢ sign G.pa l * sign G.pa i * G.A h s k j l i = sg s * (sign G.pa k * sign G.pa j * G.A h s k j l i)
  rcases (H s k j l i).2.2 with e | e
  --> e : (enc s + G.pa (enc k) + G.pa (enc j) + G.pa (enc l) + G.pa (enc i)) % 2 = 0
  · have : sg s = (-1) ^ enc s := by fin_cases s <;> simp [sg, enc_fin]
    simp only [this, sign, ← mul_assoc, ← pow_add]
    --> ⊢ (-1) ^ (G.pa (enc l) + G.pa (enc i)) * G.A h s k j l i = (-1) ^ (enc s + (G.pa (enc k) + G.pa (enc j))) * G.A h s k j l i
    congr 1; /-> ⊢ (-1) ^ (G.pa (enc l) + G.pa (enc i)) = (-1) ^ (enc s + (G.pa (enc k) + G.pa (enc j))) -/ exact neg_one_pow_congr (by simp only [Nat.even_iff]; /-> ⊢ (G.pa (enc l) + G.pa (enc i)) % 2 = 0 ↔ (enc s + (G.pa (enc k) + G.pa (enc j))) % 2 = 0 -/ omega)
  --> e : G.T ℝ h (enc s) (enc k) (enc j) (enc l) (enc i) = 0
  · simp [A, e]

instance uniqueProd (X Y : Type) [Unique X] [Unique Y] : Unique (X × Y) := .mk' _

theorem rX_eq [∀ h, NeZero (G.wide h)] (h w s) (hh : h < 2 := by omega) : G.rX h w (enc s) = mRing (colT (G.A h)) 0 w s default := by
  have e (s) := nR_eq (f := fun s _ => G.T ℝ 0 s) (T := colT (G.A 0)) (e := 0) rfl (fun _ _ _ _ _ _ => rfl) w s default
  --> e : ∀ (s : ((Bit × Bit) × Bit × Bit) × (Bit × Bit) × Bit × Bit), nR (Code.size (G.Bond 0)) (Code.size Unit) (fun s x => G.T ℝ 0 s) w (enc s) (enc default) = mRing (colT (G.A 0)) 0 w s default
  interval_cases h
  --> hh : 0 < 2  ⊢ G.rX 0 w (enc s) = mRing (colT (G.A 0)) 0 w s default
  · exact e s
  --> hh : 1 < 2  ⊢ G.rX 1 w (enc s) = mRing (colT (G.A 1)) 0 w s default
  rw [← nR_eq (f := fun s _ => G.T ℝ 1 s) (T := colT (G.A 1)) (e := 0) rfl (fun _ _ _ _ _ _ => rfl)]
  --> ⊢ G.rX 1 w (enc s) = nR (Code.size (G.Bond 1)) (Code.size Unit) (fun s x => G.T ℝ 1 s) w (enc s) (enc default)
  refine .trans ?_ (nR_eq (T := colT (app (Wt (32 / 3)) (G.A 0))) (e := (0, 0)) (by simp [enc_prod, enc_fin]) (fun _ _ => G.A_one _) w s default).symm
  --> ⊢ G.rX 1 w (enc s) = mRing (colT (app (Wt (32 / 3)) (G.A 0))) (0, 0) w s default
  rw [mRing_app, rX, if_neg one_ne_zero, mul_apply]
  --> ⊢ ∑ u ∈ range 256, nR 2 2 nW w (enc s) u * nR G.D 1 (fun s x => G.T ℝ 0 s) w u 0 = ∑ j, mRing (matT (Wt (32 / 3))) 0 w s j * mRing (colT (G.A 0)) 0 w j default
  exact sum_code (n := 256) rfl fun u => congr($(nR_eq (f := nW) (T := matT (Wt (32 / 3))) (e := 0) rfl
    (by intros; simp [matT, Wt_eq, nW, enc_fin]) w s u) * $(e u))

theorem Base.rv_eq (B : G.Base) [∀ h, NeZero (G.wide h)] (hn : n < 3) : G.rv n = ring (0, 0) (G.sc n • G.net n) := by
  ext w
  --> w : ℕ  ⊢ G.rv n w = ring (0, 0) (G.sc n • G.net n) w
  rw [ring_smul, net, ring_pair _ _ (B.sym (n / 2)).1 (B.sym (min n 1)).1, rv]
  --> ⊢ G.sc n ^ 8 * ∑ s ∈ range 256, G.rX (n / 2) w s * G.rX (min n 1) w s = G.sc n ^ 8 * ip (mRing (colT (G.A (n / 2))) 0 w) (mRing (colT (G.A (min n 1))) 0 w)
  congr 1; codes s
  --> s : ((Bit × Bit) × Bit × Bit) × (Bit × Bit) × Bit × Bit
  --> ⊢ G.rX (n / 2) w (enc s) * G.rX (min n 1) w (enc s) = ∑ j, mRing (colT (G.A (n / 2))) 0 w s j * mRing (colT (G.A (min n 1))) 0 w s j
  rw [rX_eq (n / 2), rX_eq (min n 1), Fintype.sum_unique]

def Base.net3 (B : G.Base) : Net3 := Ice.net3 G.w (A := G.A' 0) ((B.sym 0).smul _)

theorem Base.twist (B : G.Base) (hn : n < 3) {x} (h : G.rU n ≤ x) : B.net3.nU n 4 4 ≤ x := by
  have := B.pos
  --> this : ∀ (h : ℕ), NeZero (G.wide h)
  have s1 := (B.sym (n / 2)).1; have s2 := (B.sym (min n 1)).1
  --> s1 : SymTen (G.A (n / 2));  s2 : SymTen (G.A (min n 1))
  refine congr($((G.moms n hn).2.2) 4 4).trans_le ((Zt_le_ring (0, 0) ((s1.pair (s2.act _)).smul _)).trans (le_trans (ge_of_eq ?_) h))
  --> ⊢ G.rU n = ring (0, 0) (G.sc n • pair (G.A (n / 2)) (act rot (G.A (min n 1)))) 0 ^ 2
  rw [ring_smul, ring_pair _ _ s1 (s2.act _), mRing_act, rU]
  --> ⊢ (G.sc n ^ 8 * ∑ s ∈ range 256, G.rX (n / 2) 0 s * nU (G.rX (min n 1) 0) s) ^ 2 = (G.sc n ^ 8 * ip (mRing (colT (G.A (n / 2))) 0 0) (sqK (sqK (sqK rot)) * mRing (colT (G.A (min n 1))) 0 0)) ^ 2
  congr 2; codes s
  --> s : ((Bit × Bit) × Bit × Bit) × (Bit × Bit) × Bit × Bit
  --> ⊢ G.rX (n / 2) 0 (enc s) * nU (G.rX (min n 1) 0) (enc s) = ∑ j, mRing (colT (G.A (n / 2))) 0 0 s j * … s j
  rw [rX_eq (n / 2), nU_eq fun s => rX_eq (min n 1) 0 s, Fintype.sum_unique]

theorem Base.tab (B : G.Base) (hn : n < 3) : let g := gtp (grade G.pa) (grade G.pa); Tab g g g (fixed (G.net n)) (toO (G.NN 1 n 0)) := by
  have t (h) (hh : h < 2) (s : Bit) : Tab (grade G.pa) (grade G.pa) (grade G.pa) (fixed (G.A h s)) (toO (G.NN 0 h s)) :=
    Schur.tab (D := G.Bond h) (M := G.Bond h) (S := Fin 3) (fun _ => rfl) (fun _ => rfl) (B.2.2 0 (by simp) h hh s s.2)
  refine (Tab.pair (t _ (by omega)) (t _ (by omega))).trans (ch := gtp id id) (cl := gtp id id) (ci := gtp id id) ?_
  --> ⊢ Tab (gtp id id) (gtp id id) (gtp id id) (fun o o' => pair (fun x => toO (G.NN 0 (n / 2) ↑x) o o') fun x => toO (G.NN 0 (min n 1) ↑x) o o') (toO (G.NN 1 n 0))
  convert Schur.tab (g := gtp id id) (g' := gtp id id) (gh := fun k => gr k k) (gl := fun k => gr k k) (by decide) (by decide)
    (B.2.2 1 (by simp) n hn 0 one_pos) using 1
  --> ⊢ … = toO fun o q k j l i => if 1 = 0 then G.T ℝ n 0 k j l i else if 1 = 1 then G.Np n o q k j l i else G.Nl n 0 o q k j l i
  ext; /-> x✝⁵ x✝⁴ : Bool;  x✝³ x✝² x✝¹ x✝ : Fin 3 × Fin 3  ⊢ pair (fun x => toO (G.NN 0 (n / 2) ↑x) x✝⁵ x✝⁴) (fun x => toO (G.NN 0 (min n 1) ↑x) x✝⁵ x✝⁴) x✝³ x✝² x✝¹ x✝ = toO (fun o q k j l i => …) x✝⁵ x✝⁴ x✝³ x✝² x✝¹ x✝ -/ simp [pair, toO, Np, sum_range, enc_div, enc_mod]

theorem Base.line (B : G.Base) (hn : n < 3) (t) (ht : t < 3) {S : Type} [Fintype S] [DecidableEq S] [Code S] {cg : S → Fin 3}
    (hS : Code.size S = 3 ^ t) (hg : ∀ k, gr (enc k) (enc k) = enc (gtp id (gtp cg id) k)) {N} (hN : N = toO (G.Nb n t)) :
    let NE (a b l : Fin 3) := G.nb n (a * 9 + b * 3 + l)
    Tab (gtp id (gtp cg id)) id id (stackN (topN NE) (stackN N (botN NE))) (toO (G.NN 2 n t)) := by
  intro NE
  --> NE : Fin 3 → Fin 3 → Fin 3 → ℝ
  --> ⊢ Tab (gtp id (gtp cg id)) id id (stackN (topN NE) (stackN N (botN NE))) (toO (G.NN 2 n t))
  have e1 : topN NE = toO fun _ o a b _ l => G.Ne n o a b l := by ext _ o; /-> x✝⁴ o : Bool;  x✝³ x✝² : Fin 3;  x✝¹ : Unit;  x✝ : Fin 3  ⊢ topN NE x✝⁴ o x✝³ x✝² x✝¹ x✝ = toO (fun x o a b x_1 l => G.Ne n o a b l) x✝⁴ o x✝³ x✝² x✝¹ x✝ -/ cases o <;> rfl
  --> e1 : topN NE = toO fun x o a b x_1 l => G.Ne n o a b l
  have e2 : botN NE = toO fun o _ a b l _ => G.Ne n o a b l := by ext o; /-> o x✝⁴ : Bool;  x✝³ x✝² x✝¹ : Fin 3;  x✝ : Unit  ⊢ botN NE o x✝⁴ x✝³ x✝² x✝¹ x✝ = toO (fun o x a b l x_1 => G.Ne n o a b l) o x✝⁴ x✝³ x✝² x✝¹ x✝ -/ cases o <;> rfl
  --> e2 : botN NE = toO fun o x a b l x_1 => G.Ne n o a b l
  rw [e1, e2, hN, stack_toO, stack_toO]
  --> ⊢ Tab (gtp id (gtp cg id)) id id (toO (nStack (Code.size (S × Fin 3)) (fun x o a b x_1 l => G.Ne n o a b l) (nStack (Code.size (Fin 3)) (G.Nb n t) fun o x a b l x_1 => G.Ne n o a b l))) (toO (G.NN 2 n t))
  refine Schur.tab (gh := fun k => gr k k) (gl := fun k => gr k k) (x := G.xs 2 n t) hg (fun _ => rfl) ?_
  --> ⊢ Schur (Code.size (Fin 3 × S × Fin 3)) (Code.size Unit) (Code.size Unit) (fun k => gr k k) (fun k => gr k k) … (G.NN 2 n t) (G.xs 2 n t)
  simp only [size_prod, hS]
  --> ⊢ Schur (Code.size (Fin 3) * (3 ^ t * Code.size (Fin 3))) (Code.size Unit) (Code.size Unit) (fun k => gr k k) (fun k => gr k k) (nStack (3 ^ t * Code.size (Fin 3)) … …) (G.NN 2 n t) (G.xs 2 n t)
  exact B.2.2 2 (by simp) n hn t ht

end Data

namespace Ctx
variable (C : Ctx)

theorem symEdge (v : ℝ) : SymEdge (sign id) (sign C.par) (v • C.E ℝ) := by
  refine ⟨sign_sq, sign_sq, fun l a b => congr(v * $(C.E_symm l a b)), fun l a b => ?_⟩
  --> l : C.K;  a b : C.X  ⊢ sign C.par l * (v • C.E ℝ) l a b = sign id a * sign id b * (v • C.E ℝ) l a b
  by_cases h : (C.par (enc l) + (enc a + enc b) % 2) % 2 = 0
  --> h : (C.par (enc l) + (enc a + enc b) % 2) % 2 = 0
  · congr 1; simp only [sign, ← pow_add, id]; /-> ⊢ (-1) ^ C.par (enc l) = (-1) ^ (enc a + enc b) -/ exact neg_one_pow_congr (by simp only [Nat.even_iff]; /-> ⊢ C.par (enc l) % 2 = 0 ↔ (enc a + enc b) % 2 = 0 -/ omega)
  --> h : ¬(C.par (enc l) + (enc a + enc b) % 2) % 2 = 0
  · simp only [Pi.smul_apply, E, low, max_add_min, h]; simp

theorem Pi_mul : C.Pi ℝ * (C.Pi ℝ)ᵀ = (2 : ℝ) • diagonal (C.P ℝ) := by
  ext u v
  --> u v : C.Y  ⊢ (C.Pi ℝ * (C.Pi ℝ)ᵀ) u v = (2 • diagonal (C.P ℝ)) u v
  have := enc_inj (x := u) (y := v)
  --> this : enc u = enc v ↔ u = v
  simp only [mul_apply, transpose_apply, Pi, of_apply, Matrix.smul_apply, diagonal_apply, P, inP, enc_mk (Y := C.K) (n := C.d) _ _ rfl,
    ite_zero_mul_ite_zero, sum_ite_irrel, sum_const_zero, Prod.mk.eta, Nat.cast_ite, Nat.cast_one, Nat.cast_zero, smul_eq_mul]
  have e (s) (hs : s < C.cols) (f : Fin C.cols → ℝ) : ∑ t, (if enc t = s then f t else 0) = f ⟨s, hs⟩ := by
    convert Fintype.sum_ite_eq' ⟨s, hs⟩ f using 3; rw [Fin.ext_iff]; /-> x✝ : Fin C.cols;  a✝ : x✝ ∈ univ  ⊢ enc x✝ = s ↔ ↑x✝ = ↑⟨s, hs⟩ -/ rfl
  split
  --> h✝ : C.In (C.slot (enc u.1) (enc u.2)) (enc u) ∧ C.In (C.slot (enc v.1) (enc v.2)) (enc v)  ⊢ (long)
  · rename_i h
    --> h : C.In (C.slot (enc u.1) (enc u.2)) (enc u) ∧ C.In (C.slot (enc v.1) (enc v.2)) (enc v)  ⊢ (long)
    simp only [add_mul, sum_add_distrib, ite_mul, zero_mul, e _ h.1.1, e _ h.1.2.2.1]
    simp only [enc_fin (n := C.cols)]
    clear e; grind (splits := 30) only
  --> h✝ : ¬(C.In (C.slot (enc u.1) (enc u.2)) (enc u) ∧ C.In (C.slot (enc v.1) (enc v.2)) (enc v))
  --> ⊢ 0 = 2 * if u = v then if C.In (C.slot (enc u.1) (enc u.2)) (enc u) then 1 else 0 else 0
  · clear e; grind only

theorem trace_Pi (Q) : ((C.Pi ℝ)ᵀ * Q * C.Pi ℝ).trace / 2 = (Q * diagonal (C.P ℝ) : Matrix C.Y C.Y ℝ).trace := by
  rw [trace_mul_cycle, Pi_mul, trace_mul_comm]; /-> ⊢ (Q * 2 • diagonal (C.P ℝ)).trace / 2 = (Q * diagonal (C.P ℝ)).trace -/ simp

theorem fro_Zm {p} (ha : Sym4 p (C.a ℝ)) : fro (C.Zm ℝ * C.F ℝ) = fro (C.M ℝ) := by
  have (z : C.X × C.K × C.K) (a : C.X) : (C.Zm ℝ * C.F ℝ) z a = C.M ℝ (z.1, z.2.2) (a, z.2.1) := by
    simp only [mul_apply, Fintype.sum_prod_type (α₁ := C.X), Zm, F, M, of_apply, sum_mul]
    --> ⊢ ∑ x, ∑ x_1, ∑ x_2, C.a ℝ z.2.1 x_2 z.2.2 x_1 * C.E ℝ x_2 z.1 x * (C.c ℝ x * C.E ℝ x_1 x a) = ∑ x, ∑ x_1, ∑ x_2, C.E ℝ x_2 z.1 x * C.c ℝ x * C.E ℝ x_1 x a * C.a ℝ z.2.2 x_1 x_2 z.2.1
    sums 0 0 0; rw [ha.lr, ha.sw]; /-> x✝⁴ : x✝⁵ ∈ univ;  x✝³ : C.K;  x✝² : x✝³ ∈ univ;  x✝¹ : C.K;  x✝ : x✝¹ ∈ univ  ⊢ C.a ℝ z.2.2 x✝³ x✝¹ z.2.1 * C.E ℝ x✝¹ z.1 x✝⁵ * (C.c ℝ x✝⁵ * C.E ℝ x✝³ x✝⁵ a) = C.E ℝ x✝¹ z.1 x✝⁵ * C.c ℝ x✝⁵ * C.E ℝ x✝³ x✝⁵ a * C.a ℝ z.2.2 x✝³ x✝¹ z.2.1 -/ ring
  simp only [fro, ip, this, Fintype.sum_prod_type (α₁ := C.X), Fintype.sum_prod_type (α₁ := C.K)]
  --> ⊢ ∑ x, ∑ x_1, ∑ x_2, ∑ x_3, C.M ℝ (x, x_2) (x_3, x_1) * C.M ℝ (x, x_2) (x_3, x_1) = ∑ x, ∑ y, ∑ x_1, ∑ y_1, C.M ℝ (x, y) (x_1, y_1) * C.M ℝ (x, y) (x_1, y_1)
  sums 0 1 1; /-> x✝⁵ : C.X;  x✝⁴ : x✝⁵ ∈ univ;  x✝³ : C.K;  x✝² : x✝³ ∈ univ;  x✝¹ : C.X;  x✝ : x✝¹ ∈ univ  ⊢ ∑ x, C.M ℝ (x✝⁵, x✝³) (x✝¹, x) * C.M ℝ (x✝⁵, x✝³) (x✝¹, x) = ∑ y, C.M ℝ (x✝⁵, x✝³) (x✝¹, y) * C.M ℝ (x✝⁵, x✝³) (x✝¹, y) -/ rfl

end Ctx

namespace Data
variable {G : Data} {n : ℕ} {H : Hint0} {u00 l10 u10 u20 l11 u11 l21 u21 te tf u22 fe t l1 u2 : ℝ}

section
variable (S : (G.ctx n H).Sound ℝ)
include S
local notation "𝒞" => G.ctx n H

theorem zN (m) (hm : m < 32 := by omega) : (((Ctx.Fn 𝒞 ℝ m)ᵀ * Ctx.Fn 𝒞 ℝ m) ^ G.dp n m).trace = G.z n m :=
  .trans (by rw [Ctx.Q, if_pos hm]; rfl) (S.1 m (by omega))

theorem NormOk.bd {m} (h : G.NormOk n m) (hm : m < 32) {u : ℝ} (hu : 0 ≤ u) :
    Bd (fun t => (u • Ctx.Fn 𝒞 ℝ m) t.1 t.2) Prod.fst Prod.snd (u * G.nb n m) :=
  bd_of_moment _ h.1 (mul_nonneg hu h.2.1) <| by
    --> ⊢ (((u • (G.ctx n H).Fn ℝ m)ᵀ * u • (G.ctx n H).Fn ℝ m) ^ G.dp n m).trace ≤ ((u * G.nb n m) ^ 2) ^ G.dp n m
    grw [mul_pow, mul_pow, ← h.2.2, ← zN S m]; /-> ⊢ … ≤ (u ^ 2) ^ G.dp n m * ((((G.ctx n H).Fn ℝ m)ᵀ * (G.ctx n H).Fn ℝ m) ^ G.dp n m).trace -/ simp [smul_pow, sq, mul_pow, mul_assoc]

theorem edgeBd (h : ∀ m < 27, G.NormOk n m) : EdgeBd (grade id) (grade (Ctx.par 𝒞)) (Ctx.E 𝒞 ℝ) fun a b l => G.nb n (a * 9 + b * 3 + l) := by
  intro a b l
  --> a b l : Fin 3
  --> ⊢ Bd (fun t => if grade id t.1.1 = a ∧ grade id t.2 = b ∧ grade (G.ctx n H).par t.1.2 = l then (G.ctx n H).E ℝ t.1.2 t.1.1 t.2 else 0) Prod.fst Prod.snd ((fun a b l => G.nb n (↑a * 9 + ↑b * 3 + ↑l)) a b l)
  have e : ∀ a b l : Fin 3, let m := a.1 * 9 + b * 3 + l; m < 27 ∧ m < 28 ∧ m ≠ 28 ∧ m / 9 = a ∧ m / 3 % 3 = b ∧ m % 3 = l := by decide
  refine (((h _ (e a b l).1).bd S (by omega) zero_le_one).mono (one_mul _).le).congr fun t => ?_
  --> t : (G.ctx n H).Y × (G.ctx n H).X
  --> ⊢ (if … then (G.ctx n H).E ℝ t.1.2 t.1.1 t.2 else 0) = (1 • (G.ctx n H).Fn ℝ (↑a * 9 + ↑b * 3 + ↑l)) t.1 t.2
  simp only [one_smul, Ctx.Fn, Ctx.om, Ctx.wn, Ctx.omN, Ctx.wN, e a b l, of_apply, Fin.ext_iff, grade, id, Nat.cast_ite, Nat.cast_zero, Nat.cast_one]
  clear * -; grind only

theorem zs (h2 : G.dp n 29 = 2) : Z20 (Ctx.c 𝒞 ℝ) (Ctx.E 𝒞 ℝ) = G.z n 29 ∧ Z11 (Ctx.a 𝒞 ℝ) (Ctx.c 𝒞 ℝ) (Ctx.E 𝒞 ℝ) = G.z n 32 ∧
    Z21 (Ctx.a 𝒞 ℝ) (Ctx.c 𝒞 ℝ) (Ctx.E 𝒞 ℝ) = G.z n 33 := by
  refine ⟨?_, (ip_tr ..).trans (S.1 32 (by simp)), (ip_tr ..).trans (S.1 33 (by simp))⟩
  --> ⊢ Z20 ((G.ctx n H).c ℝ) ((G.ctx n H).E ℝ) = G.z n 29
  rw [← zN S 29, h2, Z20, fro, ip_tr]; /-> ⊢ (((Fm ((G.ctx n H).c ℝ) ((G.ctx n H).E ℝ))ᵀ * Fm ((G.ctx n H).c ℝ) ((G.ctx n H).E ℝ))ᵀ * ((Fm ((G.ctx n H).c ℝ) ((G.ctx n H).E ℝ))ᵀ * Fm ((G.ctx n H).c ℝ) ((G.ctx n H).E ℝ))).trace = ((((G.ctx n H).Fn ℝ 29)ᵀ * (G.ctx n H).Fn ℝ 29) ^ 2).trace -/ simp [sq, Ctx.Fn, Ctx.om, Ctx.wn, Ctx.wN, Fm]

theorem z22_le (ha : Sym4 (sign (Ctx.par 𝒞)) (Ctx.a 𝒞 ℝ)) (h2 : G.dp n 29 = 2) (h : G.UpOk n u22 fe t l1 u2) :
    G.sz n 8 4 * Z22 (Ctx.a 𝒞 ℝ) (Ctx.c 𝒞 ℝ) (Ctx.E 𝒞 ℝ) ≤ u22 := by
  obtain ⟨⟨hf, hμ, hε, d, φ⟩, h, -⟩ := h
  --> hf : G.full n ≠ 0;  hμ : 0 ≤ G.μ n;  hε : 0 < G.nb n 32;  d : G.dp n 30 = 2;  φ : G.NormOk n 31
  --> h : G.z22 n ≤ u22
  refine le_trans (mul_le_mul_of_nonneg_left ?_ (by unfold sz; positivity)) h
  --> ⊢ … ≤ 2 * G.μ n ^ 2 * G.z n 33 - G.μ n ^ 4 * G.z n 29 + residBound (G.nb n 32) (G.μ n * G.nb n 31) (G.z n 36 / 2 + 3 * G.μ n ^ 4 * G.z n 30) (G.z n 34 - G.z n 35 / 2)
  have e : (1 - diagonal (Ctx.P 𝒞 ℝ)) * (G.μ n • Ctx.F 𝒞 ℝ) = G.μ n • Ctx.Fn 𝒞 ℝ 30 := by
    ext; simp [Matrix.sub_mul, Ctx.Fn, Ctx.om, Ctx.wn, Ctx.wN, Ctx.F]; /-> i✝ : (G.ctx n H).Y;  j✝ : (G.ctx n H).X  ⊢ G.μ n * ((G.ctx n H).c ℝ i✝.1 * (G.ctx n H).E ℝ i✝.2 i✝.1 j✝) - (G.ctx n H).P ℝ i✝ * (G.μ n * ((G.ctx n H).c ℝ i✝.1 * (G.ctx n H).E ℝ i✝.2 i✝.1 j✝)) = G.μ n * ((1 - (G.ctx n H).P ℝ i✝) * (G.ctx n H).c ℝ i✝.1 * (G.ctx n H).E ℝ i✝.2 i✝.1 j✝) -/ ring
  have key := (resid_le (M := Ctx.M 𝒞 ℝ) (P := diagonal (Ctx.P 𝒞 ℝ)) (F := G.μ n • Ctx.F 𝒞 ℝ) (φ := G.μ n * G.nb n 31)
    (Mm_symm ha (one_smul ℝ (Ctx.E 𝒞 ℝ) ▸ Ctx.symEdge 𝒞 1) _) (by simp) (by simp +contextual [Ctx.P, Ctx.inP]) hε
    (by rw [e]; exact φ.bd S (by simp) hμ)).2
  have e1 : _ = G.z n 35 := (S.2 hf).2 0 two_pos
  --> e1 : ((G.ctx n H).Q' ℝ (35 + 0)).trace = G.z n 35
  have e2 : _ = G.z n 36 := (S.2 hf).2 1 one_lt_two
  --> e2 : ((G.ctx n H).Q' ℝ (35 + 1)).trace = G.z n 36
  have e3 : fro (Ctx.M 𝒞 ℝ) = G.z n 34 := (Ctx.fro_Zm _ ha).symm.trans ((ip_tr ..).trans (S.2 hf).1)
  rw [← (zs S h2).1, ← (zs S h2).2.2, ← e1, ← e2, ← e3, Ctx.Q', Ctx.Q', Ctx.trace_Pi, Ctx.trace_Pi, ← zN S 30, d, ← sub_le_iff_le_add']
  refine le_trans (le_of_eq ?_) (key.trans_eq ?_)
  --> ⊢ … - (2 * G.μ n ^ 2 * Z21 ((G.ctx n H).a ℝ) ((G.ctx n H).c ℝ) ((G.ctx n H).E ℝ) - G.μ n ^ 4 * Z20 ((G.ctx n H).c ℝ) ((G.ctx n H).E ℝ)) = fro ((G.ctx n H).M ℝ * (G.ctx n H).M ℝ) - 2 * fro ((G.ctx n H).M ℝ * G.μ n • (G.ctx n H).F ℝ) + fro ((G.μ n • (G.ctx n H).F ℝ)ᵀ * G.μ n • (G.ctx n H).F ℝ)
  · change fro (Ctx.M 𝒞 ℝ * Ctx.M 𝒞 ℝ) - (_ * fro (Ctx.M 𝒞 ℝ * Ctx.F 𝒞 ℝ) - _ * fro ((Ctx.F 𝒞 ℝ)ᵀ * Ctx.F 𝒞 ℝ)) = _
    --> ⊢ … - (2 * G.μ n ^ 2 * fro ((G.ctx n H).M ℝ * (G.ctx n H).F ℝ) - G.μ n ^ 4 * fro (((G.ctx n H).F ℝ)ᵀ * (G.ctx n H).F ℝ)) = fro ((G.ctx n H).M ℝ * (G.ctx n H).M ℝ) - … + …
    simp only [transpose_smul, Matrix.smul_mul, Matrix.mul_smul, fro, ip_smul, smul_ip]; ring
  · congrm residBound _ _ (_ + ?_) _
    --> ⊢ 3 * fro (((1 - diagonal ((G.ctx n H).P ℝ)) * G.μ n • (G.ctx n H).F ℝ)ᵀ * ((1 - diagonal ((G.ctx n H).P ℝ)) * G.μ n • (G.ctx n H).F ℝ)) = 3 * G.μ n ^ 4 * ((((G.ctx n H).Fn ℝ 30)ᵀ * (G.ctx n H).Fn ℝ 30) ^ 2).trace
    rw [e]; simp [fro, ip_tr, sq]; /-> ⊢ 3 * (G.μ n * (G.μ n * (G.μ n * (G.μ n * (((G.ctx n H).Fn ℝ 30)ᵀ * (G.ctx n H).Fn ℝ 30 * …).trace)))) = 3 * G.μ n ^ 4 * (((G.ctx n H).Fn ℝ 30)ᵀ * (G.ctx n H).Fn ℝ 30 * (((G.ctx n H).Fn ℝ 30)ᵀ * (G.ctx n H).Fn ℝ 30)).trace -/ ring

theorem LoOk.from (h : G.LoOk n u00 l10 u10 u20 l11 u11 l21 u21 te tf) (B : G.Base) (hn : n < 3) :
    From (fun N => LoIn N u00 l10 u10 u20 l11 u11 l21 u21 te tf ∧ ∀ {u22 fe t l1 u2}, G.UpOk n u22 fe t l1 u2 →
      UpIn N u00 l10 u10 u20 l11 u11 l21 u21 te tf u22 fe t l1 u2) (B.net3.n n) (B.net3.nm n) := by
  have := B.pos
  --> this : ∀ (h : ℕ), NeZero (G.wide h)
  have p0 : G.pa 0 = 0 := by simp [Top.pa, B.2.1.1]
  have sg : tp (sign G.pa) (sign G.pa) = sign (X := Ctx.K 𝒞) (Ctx.par 𝒞) := by ext; simp [tp, sign, Ctx.par, enc_div, enc_mod, pow_add]; /-> x✝ : Fin (G.ctx n H).d1 × Fin (G.ctx n H).d2  ⊢ (-1) ^ G.pa (enc x✝.1) * (-1) ^ G.pa (enc x✝.2) = (-1) ^ (G.ctx n H).pa (enc x✝.1) * (-1) ^ (G.ctx n H).pa (enc x✝.2) -/ rfl
  have ha : Sym4 (sign (Ctx.par 𝒞)) (Ctx.a 𝒞 ℝ) := sg ▸ (B.sym (n / 2)).pair (B.sym (min n 1))
  let e : Ctx.K 𝒞 := ((0 : G.Bond _), (0 : G.Bond _))
  have gK : Grading (sign (Ctx.par 𝒞)) e _ := grading rfl (by simpa [Ctx.par, ctx])
  --> gK : Grading (sign (G.ctx n H).par) e (grade (G.ctx n H).par)
  have gX : Grading (X := Ctx.X 𝒞) (sign id) ⟨0, (B.1.2.2.1 n hn).1⟩ _ := grading rfl rfl
  have tb : let g := grade (Ctx.par 𝒞); Tab g g g (fixed (Ctx.a 𝒞 ℝ)) (toO (G.NN 1 n 0)) := by
    rw [gK.unique (g' := gtp (grade G.pa) (grade G.pa)) (sg ▸ (grading rfl p0).tp (grading rfl p0))]; /-> ⊢ let g := gtp (grade G.pa) (grade G.pa); Tab g g g (fixed ((G.ctx n H).a ℝ)) (toO (G.NN 1 n 0)) -/ exact B.tab hn
  obtain ⟨⟨w0, d0, d1, d2, bd⟩, h⟩ := h
  --> h : G.sz n 0 0 * G.c4 n ≤ u00 ∧ l10 ≤ G.sz n 2 0 * G.z n 28 ∧ G.sz n 2 0 * G.z n 28 ≤ u10 ∧ G.sz n 4 0 * G.z n 29 ≤ u20 ∧ l11 ≤ G.sz n 4 1 * G.z n 32 ∧ G.sz n 4 1 * G.z n 32 ≤ u11 ∧ l21 ≤ G.sz n 6 2 * G.z n 33 ∧ G.sz n 6 2 * G.z n 33 ≤ u21 ∧ (∀ j < 3, G.gp n j 1 1 ≤ tf ∧ G.gp n j 2 2 + G.gp n j 0 2 ^ 2 / 0.99 ≤ te) ∧ te ≤ tf ∧ (0 < u00 ∧ 0.99 * u00 ≤ l10) ∧ (0 < u10 ∧ 0.99 * u10 ≤ l11) ∧ 0 < u20 ∧ 0.99 * u20 ≤ l21
  --> w0 : 0 ≤ G.sc n;  d0 : G.dp n 27 = 1;  d1 : G.dp n 28 = 1;  d2 : G.dp n 29 = 2
  --> bd : ∀ m < 27, G.NormOk n m
  replace bd := edgeBd S bd
  --> bd : EdgeBd (grade id) (grade (G.ctx n H).par) ((G.ctx n H).E ℝ) fun a b l => G.nb n (↑a * 9 + ↑b * 3 + ↑l)
  have hE := Ctx.symEdge 𝒞 (G.uE n)
  --> hE : SymEdge (sign id) (sign (G.ctx n H).par) (G.uE n • (G.ctx n H).E ℝ)
  have hs := ha.smul (G.sc n)
  --> hs : Sym4 (sign (G.ctx n H).par) (G.sc n • (G.ctx n H).a ℝ)
  have lr := Ctx.E_symm 𝒞 (R := ℝ)
  --> lr : ∀ (k : (G.ctx n H).K) (a b : (G.ctx n H).X), (G.ctx n H).E ℝ k a b = (G.ctx n H).E ℝ k b a
  rw [show B.net3.n n = Zt 1 1 (G.sc n • Ctx.a 𝒞 ℝ) from (G.moms n hn).1,
    show B.net3.nm n = Zt (sign (Ctx.par 𝒞)) 1 (G.sc n • Ctx.a 𝒞 ℝ) from sg ▸ (G.moms n hn).2.1]
  --> ⊢ From … (Zt 1 1 (G.sc n • (G.ctx n H).a ℝ)) (Zt (sign (G.ctx n H).par) 1 (G.sc n • (G.ctx n H).a ℝ))
  refine (from_net hs hE (G.uc n • Ctx.c 𝒞 ℝ) e (g := G.gp n) (fun k => ?_) (fun k => ?_) fun k => ?_).mono fun {N} ⟨v, k0, k1, k2, k3⟩ => ?_
  --> k : G.gp n 0 1 1 ≤ tf✝ ∧ G.gp n 0 2 2 + G.gp n 0 0 2 ^ 2 / 0.99 ≤ te✝
  --> ⊢ Gaps (tn 1 1 (G.uE n • (G.ctx n H).E ℝ) idOp) (tn (sign id) 1 (G.uE n • (G.ctx n H).E ℝ) idOp) te✝ tf✝
  · simpa using bd.gaps (q := 1) (e' := ()) (cg := fun _ => 0) (w := G.sc n ^ 0) tab_id (B.line hn 0 (by simp) rfl (by decide) (by
      --> ⊢ idN ↑(Fintype.card (G.ctx n H).K) = toO (G.Nb n 0)
      ext o q; simp only [toO, Nb, idN, enc_inj, card_size]; cases o <;> cases q <;> rfl)) lr hE
      (by simpa using (SymOp.id hE.pp).strip) gX ⟨by simp, by simp⟩ (by simp) k
  --> k : G.gp n 1 1 1 ≤ tf✝ ∧ G.gp n 1 2 2 + G.gp n 1 0 2 ^ 2 / 0.99 ≤ te✝
  --> ⊢ Gaps (tn 1 1 (G.uE n • (G.ctx n H).E ℝ) (G.sc n • (G.ctx n H).a ℝ)) (tn (sign id) (sign (G.ctx n H).par) (G.uE n • (G.ctx n H).E ℝ) (G.sc n • (G.ctx n H).a ℝ)) te✝ tf✝
  · simpa using bd.gaps (cg := id) (w := G.sc n ^ 1) tb (B.line hn 1 (by simp) rfl (by decide) rfl) lr hE (by simpa using hs.strip) gX gK (by simpa) k
  --> k : G.gp n 2 1 1 ≤ tf✝ ∧ G.gp n 2 2 2 + G.gp n 2 0 2 ^ 2 / 0.99 ≤ te✝
  --> ⊢ Gaps (tn 1 1 (G.uE n • (G.ctx n H).E ℝ) (stack (G.sc n • (G.ctx n H).a ℝ) (G.sc n • (G.ctx n H).a ℝ))) (tn (sign id) (tp (sign (G.ctx n H).par) (sign (G.ctx n H).par)) (G.uE n • (G.ctx n H).E ℝ) (stack (G.sc n • (G.ctx n H).a ℝ) (G.sc n • (G.ctx n H).a ℝ))) te✝ tf✝
  · have := hs.strip2; rw [stack_smul] at this ⊢
    --> this : Strip (tp (sign (G.ctx n H).par) (sign (G.ctx n H).par)) (sign (G.ctx n H).par) (G.sc n ^ 2 • stack ((G.ctx n H).a ℝ) ((G.ctx n H).a ℝ))
    --> ⊢ Gaps (tn 1 1 (G.uE n • (G.ctx n H).E ℝ) (G.sc n ^ 2 • stack ((G.ctx n H).a ℝ) ((G.ctx n H).a ℝ))) (tn (sign id) … (G.uE n • (G.ctx n H).E ℝ) (G.sc n ^ 2 • stack ((G.ctx n H).a ℝ) ((G.ctx n H).a ℝ))) te✝ tf✝
    exact bd.gaps (cg := gtp id id) (tb.stack tb) (B.line hn 2 (by simp) rfl (by decide) (stack_toO ..)) lr hE this gX (gK.tp gK) (sq_nonneg _) k
  --> N : Net2
  --> v : Vals (Z00 (G.uc n • (G.ctx n H).c ℝ)) (Z10 (G.uc n • (G.ctx n H).c ℝ) (G.uE n • (G.ctx n H).E ℝ)) (Z20 (G.uc n • (G.ctx n H).c ℝ) (G.uE n • (G.ctx n H).E ℝ)) (Z11 (G.sc n • (G.ctx n H).a ℝ) (G.uc n • (G.ctx n H).c ℝ) (G.uE n • (G.ctx n H).E ℝ)) (Z21 (G.sc n • (G.ctx n H).a ℝ) (G.uc n • (G.ctx n H).c ℝ) (G.uE n • (G.ctx n H).E ℝ)) (G.gp n) N
  --> k0 : N.y 2 2 = Z22 (G.sc n • (G.ctx n H).a ℝ) (G.uc n • (G.ctx n H).c ℝ) (G.uE n • (G.ctx n H).E ℝ)
  --> k1 : N.n 0 2 ≤ fro (Fm 1 (G.uE n • (G.ctx n H).E ℝ)) ^ 2
  --> k2 : N.Z = Zt 1 1 (G.sc n • (G.ctx n H).a ℝ);  k3 : N.cp = cyl 1 (G.sc n • (G.ctx n H).a ℝ) e
  --> ⊢ LoIn N u00 l10 u10 u20 l11 u11 l21 u21 te tf ∧ ∀ {u22 fe t l1 u2 : ℝ}, G.UpOk n u22 fe t l1 u2 → UpIn N u00 l10 u10 u20 l11 u11 l21 u21 te tf u22 fe t l1 u2
  obtain ⟨s0, s1, s2, s3, s4, s5⟩ := Z_smul (Ctx.a 𝒞 ℝ) (Ctx.E 𝒞 ℝ) (G.uc n) (G.uE n) (G.sc n) (Ctx.c 𝒞 ℝ)
  --> s0 : Z00 (G.uc n • (G.ctx n H).c ℝ) = G.uc n ^ 4 * Z00 ((G.ctx n H).c ℝ)
  --> s1 : Z10 (G.uc n • (G.ctx n H).c ℝ) (G.uE n • (G.ctx n H).E ℝ) = G.uc n ^ 4 * G.uE n ^ 2 * Z10 ((G.ctx n H).c ℝ) ((G.ctx n H).E ℝ)
  --> s2 : Z20 (G.uc n • (G.ctx n H).c ℝ) (G.uE n • (G.ctx n H).E ℝ) = G.uc n ^ 4 * G.uE n ^ 4 * Z20 ((G.ctx n H).c ℝ) ((G.ctx n H).E ℝ)
  --> s3 : Z11 (G.sc n • (G.ctx n H).a ℝ) (G.uc n • (G.ctx n H).c ℝ) (G.uE n • (G.ctx n H).E ℝ) = G.uc n ^ 4 * G.uE n ^ 4 * G.sc n * Z11 ((G.ctx n H).a ℝ) ((G.ctx n H).c ℝ) ((G.ctx n H).E ℝ)
  --> s4 : Z21 (G.sc n • (G.ctx n H).a ℝ) (G.uc n • (G.ctx n H).c ℝ) (G.uE n • (G.ctx n H).E ℝ) = G.uc n ^ 4 * G.uE n ^ 6 * G.sc n ^ 2 * Z21 ((G.ctx n H).a ℝ) ((G.ctx n H).c ℝ) ((G.ctx n H).E ℝ)
  --> s5 : Z22 (G.sc n • (G.ctx n H).a ℝ) (G.uc n • (G.ctx n H).c ℝ) (G.uE n • (G.ctx n H).E ℝ) = G.uc n ^ 4 * G.uE n ^ 8 * G.sc n ^ 4 * Z22 ((G.ctx n H).a ℝ) ((G.ctx n H).c ℝ) ((G.ctx n H).E ℝ)
  have e0 : Z00 (Ctx.c 𝒞 ℝ) = G.c4 n := by
    symm; rw [c4, Z00, fro, ip, diagonal_mul_diagonal]; codes a; simp [diagonal_apply]; ring_nf; /-> a : (G.ctx n H).X  ⊢ sv ℝ (G.cz n (enc a)) ^ 4 = (G.ctx n H).c ℝ a ^ 4 -/ rfl
  have e1 : Z10 (Ctx.c 𝒞 ℝ) (Ctx.E 𝒞 ℝ) = G.z n 28 := by
    rw [← zN S 28, d1, pow_one, ← ip_tr]; /-> ⊢ Z10 ((G.ctx n H).c ℝ) ((G.ctx n H).E ℝ) = ip ((G.ctx n H).Fn ℝ 28) ((G.ctx n H).Fn ℝ 28) -/ exact congrArg fro (ext fun _ _ => mul_diagonal ..)
  simp only [s0, s1, s2, s3, s4, e0, e1, zs S d2] at v
  --> v : Vals (G.uc n ^ 4 * G.c4 n) (G.uc n ^ 4 * G.uE n ^ 2 * G.z n 28) (G.uc n ^ 4 * G.uE n ^ 4 * G.z n 29) (G.uc n ^ 4 * G.uE n ^ 4 * G.sc n * G.z n 32) (G.uc n ^ 4 * G.uE n ^ 6 * G.sc n ^ 2 * G.z n 33) (G.gp n) N
  have lo : LoIn N u00 l10 u10 u20 l11 u11 l21 u21 te tf := Vals.lo (by simpa only [sz, pow_zero, pow_one, mul_one] using v) h
  refine ⟨lo, fun h => ⟨lo, (k0.trans s5).trans_le (z22_le S ha d2 h), k1.trans (le_trans (le_of_eq ?_) h.2.2.1), ?_⟩⟩
  --> h : G.UpOk n u22✝ fe✝ t✝ l1✝ u2✝
  --> ⊢ fro (Fm 1 (G.uE n • (G.ctx n H).E ℝ)) ^ 2 = (G.uE n ^ 2 * G.z n 27) ^ 2
  · rw [← zN S 27, d0, ← one_smul ℝ (1 : Ctx.X 𝒞 → ℝ), Fm_smul]
    --> ⊢ fro ((1 * G.uE n) • Fm 1 ((G.ctx n H).E ℝ)) ^ 2 = (G.uE n ^ 2 * ((((G.ctx n H).Fn ℝ 27)ᵀ * (G.ctx n H).Fn ℝ 27) ^ 1).trace) ^ 2
    simp [fro, ip_tr, Ctx.Fn, Ctx.om, Ctx.wn, Ctx.wN, Ctx.omN, Fm, -smul_of]; /-> ⊢ (G.uE n * (G.uE n * ((of fun u β => (G.ctx n H).E ℝ u.2 u.1 β)ᵀ * of fun u β => (G.ctx n H).E ℝ u.2 u.1 β).trace)) ^ 2 = (G.uE n ^ 2 * ((of fun u β => (G.ctx n H).E ℝ u.2 u.1 β)ᵀ * of fun u β => (G.ctx n H).E ℝ u.2 u.1 β).trace) ^ 2 -/ ring
  --> h : G.UpOk n u22✝ fe✝ t✝ l1✝ u2✝  ⊢ CylIn t✝ l1✝ u2✝ (N.Z 4) N.cp
  · rw [k2, k3]; /-> ⊢ CylIn t✝ l1✝ u2✝ (Zt 1 1 (G.sc n • (G.ctx n H).a ℝ) 4) (cyl 1 (G.sc n • (G.ctx n H).a ℝ) e) -/ exact CylOk.cyl e (B.rv_eq hn ▸ h.2.2.2 : CylOk (ring (0, 0) (G.sc n • G.net n)) _ _ _) hs

end
end Data
end Ice

end
end

section -- T.Glue


/-! Separates the hints of a program from its tests. The kernel checks the result. -/

set_option autoImplicit false
namespace Ice

theorem pass {c : Prop} {d : Decidable c} (h : (if c then 1 else 0) = 1) : c := by simpa using h

open Lean Meta

/-- Like `exact`, but leaves the comparison of types to the kernel, which is faster at it. -/
elab "kernel_exact " t:term : tactic => Elab.Tactic.withMainContext do
  (← Elab.Tactic.getMainGoal).assign (← mkExpectedTypeHint (← Elab.Tactic.elabTerm t none) (← Elab.Tactic.getMainTarget))

abbrev Leaves := List (Name × Expr)

/-- The fields of the nested structure `e : t`. Parameters are identified by their names. -/
partial def leaves (name : Name) (e t : Expr) : MetaM Leaves := do
  if let .forallE n _ b _ := t then return ← leaves name (e.app (.fvar ⟨n⟩)) b
  let some s := getStructureInfo? (← getEnv) t.constName! | return [(name, e)]
  forallTelescope (getStructureCtor (← getEnv) s.structName).type fun xs _ =>
    (List.range xs.size).flatMapM fun i => do leaves s.fieldNames[i]! (.proj s.structName i e) (← inferType xs[i]!)

structure Local where
  (name id : Name)
  (type value : Expr)
  params : List Name

def bindLocals (ls : List Local) (e : Expr) : Expr :=
  ls.foldl (fun e l => if e.containsFVar ⟨l.id⟩ then .letE l.name l.type l.value (e.abstract #[.fvar ⟨l.id⟩]) false else e) e

partial def assemble (ls : List Local) (name : Name) (t : Expr) : MetaM Expr := do
  if let .forallE n a b _ := t then
    return .lam n a ((bindLocals (ls.filter (n == `nn || n ∈ ·.params)) (← assemble ls name b)).abstract #[.fvar ⟨n⟩]) .default
  if let some s := getStructureInfo? (← getEnv) t.constName! then
    let c := getStructureCtor (← getEnv) s.structName
    return ← forallTelescope c.type fun xs _ =>
      mkAppN (.const c.name []) <$> xs.mapIdxM fun i x => do assemble ls s.fieldNames[i]! (← inferType x)
  let some l := ls.find? (·.name == name) | throwError "no hint {name}"
  return .fvar ⟨l.id⟩

partial def hideHints (hs : Leaves) (vars hidden : Array Expr) : Expr → StateM (List Local) Expr
  | .lam n a b i => let x := Expr.fvar ⟨n⟩; return .lam n a ((← hideHints hs (vars.push x) (hidden.push x) b).abstract #[x]) i
  | .mdata _ e => hideHints hs vars hidden e
  | .letE name type v b _ => do
    let ls ← get
    let value := v.instantiateRev vars
    let id := name.num ls.length
    let params := (collectFVars {} value).fvarIds.toList.flatMap fun x => (ls.find? (·.id == x.name)).elim [x.name] (·.params)
    set (Local.mk name id type value params.eraseDups :: ls)
    let h ← if name ∈ [`runN, `runM, `runB] then hideHints hs vars hidden v else pure ((hs.lookup name).getD (v.instantiateRev hidden))
    hideHints hs (vars.push (.fvar ⟨id⟩)) (hidden.push h) b
  | e => return e.instantiateRev hidden

elab "split_hints " f:ident : command => Elab.Command.liftTermElabM do
  let c ← getConstInfo f.getId
  let t := Expr.forallE `nn (.const ``Nat []) (.const ``Hints []) .default
  let H := Expr.fvar ⟨`H⟩
  let bind (e : Expr) := Expr.lam `H t (e.abstract #[H]) .default
  let (e, ls) := (hideHints (← leaves .anonymous H t) #[] #[] c.value! []).run
  addDecl <| .defnDecl <| mkDefinitionValEx `theTests [] (← mkArrow t c.type) (bind e) .abbrev .safe []
  enableRealizationsForConst `theTests
  let p := bind (mkApp3 (.const ``Eq [1]) c.type (.const c.name []) (.app (.const `theTests []) H))
  addDecl <| .thmDecl <| mkTheoremValEx `theHints [] (mkApp2 (.const ``Exists [1]) t p)
    (mkApp4 (.const ``Exists.intro [1]) t p (← assemble ls .anonymous t) (← mkEqRefl (.const c.name []))) []

end Ice

end

section -- B.LMain



namespace Ice.Chain
abbrev P0 (N : Net2) : Prop := UpIn N 1.000000000000000000000000000000000000000100000001 1.00000000000000000050391634956673 1.00000000000000… (a table of numbers)
abbrev P1 (N : Net2) : Prop := LoIn N 1.000000000000000000000000000000000000000100000001 1.00000000000000000188921437973516 1.00000000000000… (a table of numbers)
abbrev In (C : Net3) : Prop := From P0 (C.n 0) (C.nm 0) ∧ From P1 (C.n 1) (C.nm 1)
theorem P0_0 {N : Net2} (I : P0 N) : OpGap (ev (N.n 0) (N.nm 0)) 0.052474627173027 :=
  I.g0.1
theorem P0_1 {N : Net2} (I : P0 N) : N.y 0 0 ≤ 1.000000000000000000000000000000000000000100000001 :=
  I.u00
theorem P0_2 {N : Net2} (I : P0 N) : 1.00000000000000000050391634956673 ≤ N.y 0 1 :=
  I.l01
theorem P0_3 {N : Net2} (I : P0 N) : N.y 0 2 ≤ 1.00000000000000000100783277224017 :=
  I.u02
theorem P0_4 {N : Net2} (I : P0 N) : rad (ev (N.n 0) (N.nm 0)) ≤ 1.00000000000000000050391642672215 :=
  N.line0.even.rTemple (P0_0 I).op (P0_1 I) (P0_2 I) (P0_3 I) (by norm_num [Ev])
theorem P0_5 {N : Net2} (I : P0 N) : rad (N.n 0) ≤ 1.00000000000000000050391642672216 :=
  by linarith [(P0_4 I), N.rad0]
theorem P0_6 {N : Net2} (I : P0 N) : N.y 1 0 ≤ 1.00000000000000000050391634956674 :=
  I.u10
theorem P0_7 {N : Net2} (I : P0 N) : 1.00000000000000000100783269913346 ≤ N.y 1 1 :=
  I.l11
theorem P0_8 {N : Net2} (I : P0 N) : 1.00000000000000000050391634956671 ≤ rad (ev (N.n 1) (N.nm 1)) :=
  N.line1.even.rRay (P0_6 I) (P0_7 I) (by norm_num [Ev])
theorem P0_9 {N : Net2} (I : P0 N) : 1.00000000000000000050391634956670 ≤ rad (N.n 1) :=
  by linarith [(P0_8 I), N.line1.rad_ge]
theorem P0_10 {N : Net2} (I : P0 N) : Low2 N.Z 0.999999999999999999999999922844540000000 :=
  Net2.low (P0_5 I) (P0_9 I) (by norm_num [Ev])
theorem P0_11 {N : Net2} (I : P0 N) : 0.9999999999999999999999925930758400000 ≤ rad (N.Z 96) :=
  Low2.rad (P0_10 I) (N.plane.graded 96).full (by norm_num [Ev])
theorem P0_12 {N : Net2} (I : P0 N) : 0.99999999999999999999999830257988000000 ≤ rad (N.Z 22) :=
  Low2.rad (P0_10 I) (N.plane.graded 22).full (by norm_num [Ev])
theorem P0_13 {N : Net2} (I : P0 N) : 0.99999999999999999999999845689080000000 ≤ rad (N.Z 20) :=
  Low2.rad (P0_10 I) (N.plane.graded 20).full (by norm_num [Ev])
theorem P0_14 {N : Net2} (I : P0 N) : 0.99999999999999999999999876551264000000 ≤ rad (N.Z 16) :=
  Low2.rad (P0_10 I) (N.plane.graded 16).full (by norm_num [Ev])
theorem P0_15 {N : Net2} (I : P0 N) : 0.99999999999999999999999907413448000000 ≤ rad (N.Z 12) :=
  Low2.rad (P0_10 I) (N.plane.graded 12).full (by norm_num [Ev])
theorem P0_16 {N : Net2} (I : P0 N) : 0.99999999999999999999999938275632000000 ≤ rad (N.Z 8) :=
  Low2.rad (P0_10 I) (N.plane.graded 8).full (by norm_num [Ev])
theorem P0_17 {N : Net2} (I : P0 N) : Gap (N.Z 4) 4 0.43502095271243 :=
  I.cp.gap
theorem P0_18 {N : Net2} (I : P0 N) : N.cp 0 ≤ 1 :=
  I.cp.u0
theorem P0_19 {N : Net2} (I : P0 N) : 0.99814766154151202 ≤ N.cp 1 :=
  I.cp.l1
theorem P0_20 {N : Net2} (I : P0 N) : N.cp 2 ≤ 0.99868265404666857 :=
  I.cp.u2
theorem P0_21 {N : Net2} (I : P0 N) : rad (N.Z 4) ≤ 1.00238098908308187 :=
  N.cyl.rTemple (P0_17 I).op (P0_18 I) (P0_19 I) (P0_20 I) (by norm_num [Ev])
theorem P0_22 {N : Net2} (I : P0 N) : N.Z 4 8 ≤ 1.0204899768211139 :=
  (N.plane.graded 4).full.rUp (P0_17 I) (P0_21 I) (by norm_num [Ev])
theorem P0_23 {N : Net2} (I : P0 N) : N.Z 8 4 ≤ 1.0204899768211140 :=
  by linarith [(P0_22 I), N.plane.swap 8 4]
theorem P0_24 {N : Net2} (I : P0 N) : Gap (N.Z 8) 4 0.37834270693944 :=
  (N.plane.graded 8).full.rGap (P0_16 I) (P0_23 I) (by norm_num [Ev])
theorem P0_25 {N : Net2} (I : P0 N) : 1.00000000000000000050391634956672 ≤ rad (ev (N.n 0) (N.nm 0)) :=
  N.line0.even.rRay (P0_1 I) (P0_2 I) (by norm_num [Ev])
theorem P0_26 {N : Net2} (I : P0 N) : 1.00000000000000000050391634956671 ≤ rad (N.n 0) :=
  by linarith [(P0_25 I), N.line0.rad_ge]
theorem P0_27 {N : Net2} (I : P0 N) : N.n 0 2 ≤ 1.965333056137750 :=
  I.fe
theorem P0_28 {N : Net2} (I : P0 N) : Gap (N.n 0) 2 0.9825136417056763 :=
  N.line0.full.rGap (P0_26 I) (P0_27 I) (by norm_num [Ev])
theorem P0_29 {N : Net2} (I : P0 N) : OpGap (N.n 0) 0.168843841809984 :=
  I.g0.2
theorem P0_30 {N : Net2} (I : P0 N) : Gap (N.n 0) 8 0.262239776621209 :=
  N.line0.full.rOp (P0_28 I) (P0_29 I) (by norm_num [Ev])
theorem P0_31 {N : Net2} (I : P0 N) : N.n 0 8 ≤ 1.0000223660108022986 :=
  N.line0.full.rUp (P0_30 I) (P0_5 I) (by norm_num [Ev])
theorem P0_32 {N : Net2} (I : P0 N) : 1.0000000000000000040313307965336 ≤ N.n 1 8 :=
  N.line1.full.rLo (P0_9 I) (by norm_num [Ev])
theorem P0_33 {N : Net2} (I : P0 N) : N.y 2 0 ≤ 1.00000000000000000100783277224017 :=
  I.u20
theorem P0_34 {N : Net2} (I : P0 N) : 1.00000000000000000151174923076025 ≤ N.y 2 1 :=
  I.l21
theorem P0_35 {N : Net2} (I : P0 N) : 1.00000000000000000050391645852007 ≤ rad (ev (N.n 2) (N.nm 2)) :=
  N.line2.even.rRay (P0_33 I) (P0_34 I) (by norm_num [Ev])
theorem P0_36 {N : Net2} (I : P0 N) : 1.00000000000000000050391645852006 ≤ rad (N.n 2) :=
  by linarith [(P0_35 I), N.line2.rad_ge]
theorem P0_37 {N : Net2} (I : P0 N) : Gap (N.n 0) 4 0.40729765270169 :=
  N.line0.full.rOp (P0_28 I) (P0_29 I) (by norm_num [Ev])
theorem P0_38 {N : Net2} (I : P0 N) : N.n 0 4 ≤ 1.0275199492603352 :=
  N.line0.full.rUp (P0_37 I) (P0_5 I) (by norm_num [Ev])
theorem P0_39 {N : Net2} (I : P0 N) : N.n 2 4 ≤ 1.032418801946617 :=
  (N.plane.graded 4).full.rMom (d := 2) (P0_21 I) (P0_38 I) (by norm_num [Ev])
theorem P0_40 {N : Net2} (I : P0 N) : Gap (N.n 2) 4 0.42432560617370 :=
  N.line2.full.rGap (P0_36 I) (P0_39 I) (by norm_num [Ev])
theorem P0_41 {N : Net2} (I : P0 N) : OpGap (N.n 2) 0.168843841809984 :=
  I.g2.2
theorem P0_42 {N : Net2} (I : P0 N) : Gap (N.n 2) 8 0.267665398444995 :=
  N.line2.full.rOp (P0_40 I) (P0_41 I) (by norm_num [Ev])
theorem P0_43 {N : Net2} (I : P0 N) : OpGap (ev (N.n 2) (N.nm 2)) 0.052474627173027 :=
  I.g2.1
theorem P0_44 {N : Net2} (I : P0 N) : N.y 2 2 ≤ 1.00000000000000000201566602884814 :=
  I.u22
theorem P0_45 {N : Net2} (I : P0 N) : rad (ev (N.n 2) (N.nm 2)) ≤ 1.00000000000000000050391681689340 :=
  N.line2.even.rTemple (P0_43 I).op (P0_33 I) (P0_34 I) (P0_44 I) (by norm_num [Ev])
theorem P0_46 {N : Net2} (I : P0 N) : rad (N.n 2) ≤ 1.00000000000000000050391681689341 :=
  by linarith [(P0_45 I), N.rad2]
theorem P0_47 {N : Net2} (I : P0 N) : N.n 2 8 ≤ 1.0000263474059372889 :=
  N.line2.full.rUp (P0_42 I) (P0_46 I) (by norm_num [Ev])
theorem P0_48 {N : Net2} (I : P0 N) : rad (N.Z 8) ≤ 1.000055995316438111 :=
  (N.plane.graded 8).full.rTemple (P0_24 I).op (P0_31 I) (P0_32 I) (P0_47 I) (by norm_num [Ev])

-- Left out here: 39 repetitive declarations (P0_49, P0_50, P0_51, …, P0_87).
theorem P0_88 {N : Net2} (I : P0 N) : 0.9999999999999999999999925930758399999 ≤ rad (ev (N.Z 96) (N.Zm 96)) :=
  by linarith [(P0_11 I), N.radZ 96 (by decide)]
theorem P0_89 {N : Net2} (I : P0 N) : 1.0000000000000000100783269913344 ≤ ev (N.n 0) (N.nm 0) 20 :=
  N.line0.even.rLo (P0_25 I) (by norm_num [Ev])
theorem P0_90 {N : Net2} (I : P0 N) : 1.0000000000000000100783269913342 ≤ ev (N.n 1) (N.nm 1) 20 :=
  N.line1.even.rLo (P0_8 I) (by norm_num [Ev])
theorem P0_91 {N : Net2} (I : P0 N) : N.n 1 4 ≤ 1.0299664630421729 :=
  (N.plane.graded 4).full.rMom (d := 1) (P0_21 I) (P0_38 I) (by norm_num [Ev])
theorem P0_92 {N : Net2} (I : P0 N) : Gap (N.n 1) 4 0.41606278471749 :=
  N.line1.full.rGap (P0_9 I) (P0_91 I) (by norm_num [Ev])
theorem P0_93 {N : Net2} (I : P0 N) : OpGap (N.n 1) 0.168843841809984 :=
  I.g1.2
theorem P0_94 {N : Net2} (I : P0 N) : Gap (N.n 1) 20 0.202218066970615 :=
  N.line1.full.rOp (P0_92 I) (P0_93 I) (by norm_num [Ev])
theorem P0_95 {N : Net2} (I : P0 N) : N.y 1 2 ≤ 1.00000000000000000151174923076026 :=
  I.u12
theorem P0_96 {N : Net2} (I : P0 N) : rad (N.n 1) ≤ 1.00000000000000000050391656861110 :=
  N.line1.full.rTemple (P0_93 I).op (P0_6 I) (P0_7 I) (P0_95 I) (by norm_num [Ev])
theorem P0_97 {N : Net2} (I : P0 N) : N.n 1 20 ≤ 1.0000000000000130837956954322 :=
  N.line1.full.rUp (P0_94 I) (P0_96 I) (by norm_num [Ev])
theorem P0_98 {N : Net2} (I : P0 N) : ev (N.n 0) (N.nm 0) 2 ≤ 1.965333056137751 :=
  by linarith [(P0_27 I), N.line0.ev_le (c := 2) (by decide)]
theorem P0_99 {N : Net2} (I : P0 N) : Gap (ev (N.n 0) (N.nm 0)) 2 0.9825136417056768 :=
  N.line0.even.rGap (P0_25 I) (P0_98 I) (by norm_num [Ev])
theorem P0_100 {N : Net2} (I : P0 N) : Gap (ev (N.n 0) (N.nm 0)) 20 0.070337719651900 :=
  N.line0.even.rOp (P0_99 I) (P0_0 I) (by norm_num [Ev])
theorem P0_101 {N : Net2} (I : P0 N) : ev (N.n 0) (N.nm 0) 20 ≤ 1.0000000000000000100783373199270 :=
  N.line0.even.rUp (P0_100 I) (P0_4 I) (by norm_num [Ev])
theorem P0_102 {N : Net2} (I : P0 N) : N.n 0 20 + N.nm 0 20 ≤ 2.0000000000000000201566746398541 :=
  (ev_le (P0_101 I)).trans (by norm_num [Ev])
theorem P0_103 {N : Net2} (I : P0 N) : Gap (ev (N.n 0) (N.nm 0)) 4 0.227061747198683 :=
  N.line0.even.rOp (P0_99 I) (P0_0 I) (by norm_num [Ev])
theorem P0_104 {N : Net2} (I : P0 N) : ev (N.n 0) (N.nm 0) 4 ≤ 1.00265812806843866 :=
  N.line0.even.rUp (P0_103 I) (P0_4 I) (by norm_num [Ev])
theorem P0_105 {N : Net2} (I : P0 N) : ev (N.n 2) (N.nm 2) 4 ≤ 1.0074384483606588 :=
  N.rEven (d := 2) (P0_21 I) (P0_104 I) (by norm_num [Ev])
theorem P0_106 {N : Net2} (I : P0 N) : Gap (ev (N.n 2) (N.nm 2)) 4 0.293677441589327 :=
  N.line2.even.rGap (P0_35 I) (P0_105 I) (by norm_num [Ev])
theorem P0_107 {N : Net2} (I : P0 N) : Gap (ev (N.n 2) (N.nm 2)) 20 0.074051456834794 :=
  N.line2.even.rOp (P0_106 I) (P0_43 I) (by norm_num [Ev])
theorem P0_108 {N : Net2} (I : P0 N) : ev (N.n 2) (N.nm 2) 20 ≤ 1.0000000000000000100783609229771 :=
  N.line2.even.rUp (P0_107 I) (P0_45 I) (by norm_num [Ev])
theorem P0_109 {N : Net2} (I : P0 N) : N.n 2 20 + N.nm 2 20 ≤ 2.0000000000000000201567218459542 :=
  (ev_le (P0_108 I)).trans (by norm_num [Ev])
theorem P0_110 {N : Net2} (I : P0 N) : N.Z 20 96 + N.Zm 96 20 ≤ 2.0000000000000000000096624347466661 :=
  (N.plane.graded 20).full.rPair (N.plane.twist 20) (N.rad_twist (by decide)) (P0_69 I) (((N.plane.graded 16).le (c := 20) (by decide)).trans (P0_67 I)) (P0_75 I) (N.line0.both (P0_89 I) (P0_71 I) (by decide)) (N.line1.both (P0_90 I) (P0_97 I) (by decide)) (P0_102 I) (P0_109 I) 0.9999999999999749199261241938 0.0000000000000130837956954322 0.269949531424616 0.0000000000000250800738758062 0.999999999999976187365682443392996662168570939847 (by norm_num [Ev])
theorem P0_111 {N : Net2} (I : P0 N) : ev (N.Z 96) (N.Zm 96) 20 ≤ 1.0000000000000000000048312173733331 :=
  by unfold ev; /-> ⊢ (N.Z 96 20 + N.Zm 96 20) / 2 ≤ 1.0000000000000000000048312173733331 -/ linarith [(P0_110 I), N.plane.swap 96 20]
theorem P0_112 {N : Net2} (I : P0 N) : Gap (ev (N.Z 96) (N.Zm 96)) 20 0.096573652751033 :=
  (N.plane.graded 96).even.rGap (P0_88 I) (P0_111 I) (by norm_num [Ev])
theorem P0_113 {N : Net2} (I : P0 N) : Gap (N.n 0) 96 0.175153842983156 :=
  N.line0.full.rOp (P0_28 I) (P0_29 I) (by norm_num [Ev])
theorem P0_114 {N : Net2} (I : P0 N) : N.n 0 96 ≤ 1.000000000000000048375976965328 :=
  N.line0.full.rUp (P0_113 I) (P0_5 I) (by norm_num [Ev])
theorem P0_115 {N : Net2} (I : P0 N) : 1.000000000000000048375969558403 ≤ N.n 1 96 :=
  N.line1.full.rLo (P0_9 I) (by norm_num [Ev])
theorem P0_116 {N : Net2} (I : P0 N) : Gap (N.n 2) 96 0.175453004397416 :=
  N.line2.full.rOp (P0_40 I) (P0_41 I) (by norm_num [Ev])
theorem P0_117 {N : Net2} (I : P0 N) : N.n 2 96 ≤ 1.000000000000000048376014421768 :=
  N.line2.full.rUp (P0_116 I) (P0_46 I) (by norm_num [Ev])
theorem P0_118 {N : Net2} (I : P0 N) : rad (ev (N.Z 96) (N.Zm 96)) ≤ 1.000000000000000000000050450907195363 :=
  (N.plane.graded 96).even.rTemple (P0_112 I).op (P0_114 I) (P0_115 I) (P0_117 I) (by norm_num [Ev])
theorem P0_119 {N : Net2} (I : P0 N) : rad (N.Z 96) ≤ 1.000000000000000000000050450907195364 :=
  by linarith [(P0_118 I), N.radZ 96 (by decide)]
theorem P0_120 {N : Net2} (I : P0 N) : N.Z 96 96 ≤ 1.0000000000000000000048432870907550 :=
  (N.plane.graded 96).full.rUp (P0_87 I) (P0_119 I) (by norm_num [Ev])
theorem S_121 {C : Net3} (I : In C) : C.n 0 96 96 ≤ 1.0000000000000000000048432870907551 :=
  (I.1.up P0_120).trans (by norm_num [Ev])
theorem P1_122 {N : Net2} (I : P1 N) : OpGap (ev (N.n 0) (N.nm 0)) 0.063545137246328 :=
  I.g0.1
theorem P1_123 {N : Net2} (I : P1 N) : N.y 0 0 ≤ 1.000000000000000000000000000000000000000100000001 :=
  I.u00
theorem P1_124 {N : Net2} (I : P1 N) : 1.00000000000000000188921437973516 ≤ N.y 0 1 :=
  I.l01
theorem P1_125 {N : Net2} (I : P1 N) : N.y 0 2 ≤ 1.0000000000000000037784288153633 :=
  I.u02
theorem P1_126 {N : Net2} (I : P1 N) : rad (ev (N.n 0) (N.nm 0)) ≤ 1.00000000000000000188921443942088 :=
  N.line0.even.rTemple (P1_122 I).op (P1_123 I) (P1_124 I) (P1_125 I) (by norm_num [Ev])
theorem P1_127 {N : Net2} (I : P1 N) : rad (N.n 0) ≤ 1.00000000000000000188921443942089 :=
  by linarith [(P1_126 I), N.rad0]
theorem P1_128 {N : Net2} (I : P1 N) : N.y 1 0 ≤ 1.00000000000000000188921437973517 :=
  I.u10
theorem P1_129 {N : Net2} (I : P1 N) : 1.0000000000000000037784287594703 ≤ N.y 1 1 :=
  I.l11
theorem P1_130 {N : Net2} (I : P1 N) : 1.00000000000000000188921437973512 ≤ rad (ev (N.n 1) (N.nm 1)) :=
  N.line1.even.rRay (P1_128 I) (P1_129 I) (by norm_num [Ev])
theorem P1_131 {N : Net2} (I : P1 N) : 1.00000000000000000188921437973511 ≤ rad (N.n 1) :=
  by linarith [(P1_130 I), N.line1.rad_ge]
theorem P1_132 {N : Net2} (I : P1 N) : Low2 N.Z 0.999999999999999999999999940314220000000 :=
  Net2.low (P1_127 I) (P1_131 I) (by norm_num [Ev])
theorem S_133 {C : Net3} (I : In C) : Low3 C.Z 0.99999999999999999999999941478393671493 :=
  C.S.low I.1.sheet (S_121 I) (I.2.low P1_132) 1.00000000000000000000000052553028328507 1.000000000000000000000050450907195366 (by norm_num [Ev])
theorem result {C : Net3} (I : In C) (h : C.Z = Zw (8 / 3 / 2.7506174069524200047938063652749821929084)) : Lower 1.011825398098579767551173978509127163915620 :=
  lower_of (s := 2.7506174069524200047938063652749821929084) (h ▸ S_133 I) 1.6584985399307471216673512399993234364646533865 (by norm_num [Ev, Finset.sum_range_succ, Nat.factorial])
end Ice.Chain

open Ice
split_hints Numerics.net

open Numerics in
noncomputable def theData : Data := ⟨⟨RR, deg, D, odd, chi, full, cz, depth, limb, Az⟩, uA, uW, nb, NN, xs⟩

theorem tests_ok (H n r0 x r1 r2 r3 r4) (h : theTests H n r0 x r1 r2 r3 r4 = 1) : (H n).Ok theData.toTop n r0 x r1 r2 r3 r4 := by
  have h := pass h
  have k := h.2.2.2.2.2.2
  refine ⟨by kernel_exact h.1, by kernel_exact h.2.1, by kernel_exact h.2.2.1, by kernel_exact h.2.2.2.1, by kernel_exact h.2.2.2.2.1,
    by kernel_exact h.2.2.2.2.2.1, fun i hi j hj => (k.1 i hi j hj).imp_right fun h => by kernel_exact pass h, fun m hm => by kernel_exact pass (k.2 m hm)⟩

theorem main : Facts → Lower (1.011825398098579767551173978509127163915620) := by
  intro ⟨hB, l0, u0, l1, h, _⟩
  --> h : 1 / 10 ^ 9 < Chance.law.real {d | Passes d};  right✝ : True
  have B : theData.Base := hB
  obtain ⟨H, e⟩ := theHints
  --> H : ℕ → Hints;  e : Numerics.net = theTests H
  have f0 := Data.LoOk.from ((H 0).sound B.1 (n := 0) (by decide) h fun d k => tests_ok H _ _ _ _ _ _ _ (by rw [← e]; exact k.1)) l0 B (by decide)
  have f1 := Data.LoOk.from ((H 1).sound B.1 (n := 1) (by decide) h fun d k => tests_ok H _ _ _ _ _ _ _ (by rw [← e]; exact k.2.1)) l1 B (by decide)
  exact Chain.result (C := B.net3) ⟨f0.mono (·.2 u0), f1.mono (·.1)⟩ rfl

end
```

## Numerical facts for the upper bound

The proof assumes some finite numerical facts, as the proposition `Facts`, with their definitions in the namespace `Numerics`. They were checked in ball arithmetic by a generated program, which isn't shown.

Some assertions are random. `Passes d` says that those hold for a draw `d` of independent uniform numbers, whose law is `Chance.law`. Of them, `Facts` says only that they hold with probability above 10⁻⁹.

## Proof for the upper bound

What is the same as in the lower bound's proof, or nearly so, is left out.

```lean
-- Left out here: 790 repetitive declarations (Ev, even, abs_le, …, P2).
section
namespace Ice.Chain
abbrev In (C : Net3) : Prop := SpaceIn C P0 P1 P2 0.0095838683552412 0.0195216590535340

-- Left out here: 95 repetitive declarations (P0_0, P0_1, P0_2, …, P0_94).
theorem P0_95 {N : Net2} (I : P0 N) : N.y 1 2 ≤ 1.0000000000000000048900318657673 :=
  I.u12
theorem P0_96 {N : Net2} (I : P0 N) : rad (N.n 1) ≤ 1.00000000000000000163001798232834 :=
  N.line1.full.rTemple (P0_93 I).op (P0_6 I) (P0_7 I) (P0_95 I) (by norm_num [Ev])
theorem P0_97 {N : Net2} (I : P0 N) : N.n 1 16 ≤ 1.0000000000148373869894176 :=
  N.line1.full.rUp (P0_94 I) (P0_96 I) (by norm_num [Ev])
theorem P0_98 {N : Net2} (I : P0 N) : ev (N.n 0) (N.nm 0) 2 ≤ 1.943842517317329 :=
  by linarith [(P0_27 I), N.line0.ev_le (c := 2) (by decide)]
theorem P0_99 {N : Net2} (I : P0 N) : Gap (ev (N.n 0) (N.nm 0)) 2 0.9715155774959705 :=
  N.line0.even.rGap (P0_25 I) (P0_98 I) (by norm_num [Ev])
theorem P0_100 {N : Net2} (I : P0 N) : Gap (ev (N.n 0) (N.nm 0)) 16 0.075204489007480 :=
  N.line0.even.rOp (P0_99 I) (P0_0 I) (by norm_num [Ev])
theorem P0_101 {N : Net2} (I : P0 N) : ev (N.n 0) (N.nm 0) 16 ≤ 1.0000000000000000271270675929535 :=
  N.line0.even.rUp (P0_100 I) (P0_4 I) (by norm_num [Ev])
theorem P0_102 {N : Net2} (I : P0 N) : N.n 0 16 + N.nm 0 16 ≤ 2.000000000000000054254135185908 :=
  (ev_le (P0_101 I)).trans (by norm_num [Ev])
theorem P0_103 {N : Net2} (I : P0 N) : Gap (ev (N.n 0) (N.nm 0)) 4 0.225151533468416 :=
  N.line0.even.rOp (P0_99 I) (P0_0 I) (by norm_num [Ev])
theorem P0_104 {N : Net2} (I : P0 N) : ev (N.n 0) (N.nm 0) 4 ≤ 1.00256980184661344 :=
  N.line0.even.rUp (P0_103 I) (P0_4 I) (by norm_num [Ev])
theorem P0_105 {N : Net2} (I : P0 N) : ev (N.n 2) (N.nm 2) 4 ≤ 1.0073497010305627 :=
  N.rEven (d := 2) (P0_21 I) (P0_104 I) (by norm_num [Ev])
theorem P0_106 {N : Net2} (I : P0 N) : Gap (ev (N.n 2) (N.nm 2)) 4 0.292797536455677 :=
  N.line2.even.rGap (P0_35 I) (P0_105 I) (by norm_num [Ev])
theorem P0_107 {N : Net2} (I : P0 N) : Gap (ev (N.n 2) (N.nm 2)) 16 0.080309494442055 :=
  N.line2.even.rOp (P0_106 I) (P0_43 I) (by norm_num [Ev])
theorem P0_108 {N : Net2} (I : P0 N) : ev (N.n 2) (N.nm 2) 16 ≤ 1.0000000000000000290746316451616 :=
  N.line2.even.rUp (P0_107 I) (P0_45 I) (by norm_num [Ev])
theorem P0_109 {N : Net2} (I : P0 N) : N.n 2 16 + N.nm 2 16 ≤ 2.000000000000000058149263290324 :=
  (ev_le (P0_108 I)).trans (by norm_num [Ev])
theorem P0_110 {N : Net2} (I : P0 N) : N.Z 16 96 + N.Zm 96 16 ≤ 2.00000000000000094808372169288 := …  -- left out, as it's much like another proof
theorem P0_111 {N : Net2} (I : P0 N) : ev (N.Z 96) (N.Zm 96) 16 ≤ 1.00000000000000047404186084645 :=
  by unfold ev; linarith [(P0_110 I), N.plane.swap 96 16]
theorem P0_112 {N : Net2} (I : P0 N) : Gap (ev (N.Z 96) (N.Zm 96)) 16 0.110214527872628 :=
  (N.plane.graded 96).even.rGap (P0_88 I) (P0_111 I) (by norm_num [Ev])
theorem P0_113 {N : Net2} (I : P0 N) : Gap (N.n 0) 96 0.174369393638925 :=
  N.line0.full.rOp (P0_28 I) (P0_29 I) (by norm_num [Ev])
theorem P0_114 {N : Net2} (I : P0 N) : N.n 0 96 ≤ 1.000000000000000156481077362529 :=
  N.line0.full.rUp (P0_113 I) (P0_5 I) (by norm_num [Ev])
theorem P0_115 {N : Net2} (I : P0 N) : 1.000000000000000156480748587862 ≤ N.n 1 96 :=
  N.line1.full.rLo (P0_9 I) (by norm_num [Ev])
theorem P0_116 {N : Net2} (I : P0 N) : Gap (N.n 2) 96 0.174675676583105 :=
  N.line2.full.rOp (P0_40 I) (P0_41 I) (by norm_num [Ev])
theorem P0_117 {N : Net2} (I : P0 N) : N.n 2 96 ≤ 1.000000000000000156483025634249 :=
  N.line2.full.rUp (P0_116 I) (P0_46 I) (by norm_num [Ev])
theorem P0_118 {N : Net2} (I : P0 N) : rad (ev (N.Z 96) (N.Zm 96)) ≤ 1.00000000000000000000259982007367361 := …  -- left out, as it's much like another proof
theorem P0_119 {N : Net2} (I : P0 N) : rad (N.Z 96) ≤ 1.00000000000000000000259982007367362 :=
  by linarith [(P0_118 I), N.radZ 96 (by decide)]
theorem P0_120 {N : Net2} (I : P0 N) : N.Z 96 96 ≤ 1.000000000000000000249582727072668 :=
  (N.plane.graded 96).full.rUp (P0_87 I) (P0_119 I) (by norm_num [Ev])
theorem S_121 {C : Net3} (I : In C) : C.n 0 96 96 ≤ 1.000000000000000000249582727072669 :=
  (I.f0.up P0_120).trans (by norm_num [Ev])
theorem P1_122 {N : Net2} (I : P1 N) : OpGap (ev (N.n 0) (N.nm 0)) 0.063397350854951 :=
  I.g0.1
theorem P1_123 {N : Net2} (I : P1 N) : N.y 0 0 ≤ 1.000000000000000000000000000000000000000100000001 :=
  I.u00
theorem P1_124 {N : Net2} (I : P1 N) : 1.000000000000000000237695938096512 ≤ N.y 0 1 :=
  I.l01
theorem P1_125 {N : Net2} (I : P1 N) : N.y 0 2 ≤ 1.00000000000000000047539259117309 :=
  I.u02
theorem P1_126 {N : Net2} (I : P1 N) : rad (ev (N.n 0) (N.nm 0)) ≤ 1.000000000000000000237696701472600 :=
  N.line0.even.rTemple (P1_122 I).op (P1_123 I) (P1_124 I) (P1_125 I) (by norm_num [Ev])
theorem P1_127 {N : Net2} (I : P1 N) : rad (N.n 0) ≤ 1.000000000000000000237696701472601 :=
  by linarith [(P1_126 I), N.rad0]
theorem P1_128 {N : Net2} (I : P1 N) : N.y 1 0 ≤ 1.000000000000000000237695938096513 :=
  I.u10
theorem P1_129 {N : Net2} (I : P1 N) : 1.00000000000000000047539187619302 ≤ N.y 1 1 :=
  I.l11
theorem P1_130 {N : Net2} (I : P1 N) : 1.000000000000000000237695938096506 ≤ rad (ev (N.n 1) (N.nm 1)) :=
  N.line1.even.rRay (P1_128 I) (P1_129 I) (by norm_num [Ev])
theorem P1_131 {N : Net2} (I : P1 N) : 1.000000000000000000237695938096506 ≤ rad (N.n 1) :=
  by linarith [(P1_130 I), N.line1.rad_ge]
theorem P1_132 {N : Net2} (I : P1 N) : Low2 N.Z 0.99999999999999999999999923662390500000 :=
  Net2.low (P1_127 I) (P1_131 I) (by norm_num [Ev])
theorem S_133 {C : Net3} (I : In C) : Low3 C.Z 0.9999999999999999999999721551648042329 :=
  C.S.low I.f0.sheet (S_121 I) (I.f1.low P1_132) 1.0000000000000000000000270814591007671 1.00000000000000000000259982007367364 (by norm_num [Ev])
theorem S_134 {C : Net3} (I : In C) : 0.999999999999999999955448263686772 ≤ rad (ev (zf (C.Z 40 40) (C.ZU 40 40)) (C.Zm 40 40)) :=
  ((Low3.low2 (a := 40) (y := 0.99999999999999999999888620659216931) (S_133 I) (by norm_num [Ev])).rad (C.S.full _ 40) (by norm_num [Ev])).trans (C.S.rad_ev (by decide))
theorem S_135 {C : Net3} (I : In C) : 0.9999999999999999999777241318433860 ≤ rad (zf (C.Z 20 40) (C.ZU 20 40)) :=
  ((Low3.low2 (a := 20) (y := 0.99999999999999999999944310329608465) (S_133 I) (by norm_num [Ev])).rad (C.S.full _ 40) (by norm_num [Ev])).trans (C.S.rad_zf (by decide))
theorem S_136 {C : Net3} (I : In C) : 0.9999999999999999999888620659216930 ≤ rad (zf (C.Z 20 20) (C.ZU 20 20)) := …  -- left out, as it's much like another proof
theorem S_137 {C : Net3} (I : In C) : 0.9999999999999999999910896527373544 ≤ rad (zf (C.Z 16 20) (C.ZU 16 20)) := …  -- left out, as it's much like another proof
theorem S_138 {C : Net3} (I : In C) : 0.9999999999999999999928717221898835 ≤ rad (zf (C.Z 16 16) (C.ZU 16 16)) := …  -- left out, as it's much like another proof
theorem S_139 {C : Net3} (I : In C) : 0.9999999999999999999946537916424126 ≤ rad (zf (C.Z 12 16) (C.ZU 12 16)) := …  -- left out, as it's much like another proof
theorem S_140 {C : Net3} (I : In C) : 0.9999999999999999999959903437318094 ≤ rad (zf (C.Z 12 12) (C.ZU 12 12)) := …  -- left out, as it's much like another proof
theorem S_141 {C : Net3} (I : In C) : 0.99999999999999999999955448263686772 ≤ rad (zf (C.Z 4 4) (C.ZU 4 4)) := …  -- left out, as it's much like another proof
theorem S_142 {C : Net3} (I : In C) : C.Z 4 4 2 ≤ 3.5 :=
  I.Z
theorem S_143 {C : Net3} (I : In C) : C.ZU 4 4 2 ≤ 0.005 :=
  I.ZU
theorem S_144 {C : Net3} (I : In C) : zf (C.Z 4 4) (C.ZU 4 4) 2 ≤ 1.170000000000001 :=
  C.S.rZero (S_142 I) (S_143 I) (by norm_num [Ev])
theorem S_145 {C : Net3} (I : In C) : Gap (zf (C.Z 4 4) (C.ZU 4 4)) 2 0.41231056256177 :=
  (C.S.graded 4 4).full.rGap (S_141 I) (S_144 I) (by norm_num [Ev])
theorem S_146 {C : Net3} (I : In C) : C.o 0 4 4 ≤ 1.0001 :=
  I.o0
theorem S_147 {C : Net3} (I : In C) : C.oU 0 4 4 ≤ 0.0001 :=
  I.u0
theorem S_148 {C : Net3} (I : In C) : C.o 0 4 4 + 2 * C.oU 0 4 4 ≤ 1.000300000000000001 :=
  by linarith [(S_146 I), (S_147 I)]
theorem S_149 {C : Net3} (I : In C) : 0.998 ≤ C.o 1 4 4 :=
  I.o1
theorem S_150 {C : Net3} (I : In C) : 0.99799999999999999 ≤ C.o 1 4 4 + 2 * C.oU 1 4 4 :=
  by linarith [(S_149 I), ((C.so 1 (by decide)).2 4).nonneg (c := 4) (by decide)]
theorem S_151 {C : Net3} (I : In C) : C.o 2 4 4 ≤ 0.999 :=
  I.o2
theorem S_152 {C : Net3} (I : In C) : C.oU 2 4 4 ≤ 0.0008 :=
  I.u2
theorem S_153 {C : Net3} (I : In C) : C.o 2 4 4 + 2 * C.oU 2 4 4 ≤ 1.00060000000000001 :=
  by linarith [(S_151 I), (S_152 I)]
theorem S_154 {C : Net3} (I : In C) : rad (zf (C.Z 4 4) (C.ZU 4 4)) ≤ 1.0060596343427140 :=
  (C.O.graded 4 4).full.rTemple (S_145 I).op (S_148 I) (S_150 I) (S_153 I) (by norm_num [Ev])
theorem S_155 {C : Net3} (I : In C) : zf (C.Z 4 4) (C.ZU 4 4) 12 ≤ 1.075212839759175 :=
  (C.S.graded 4 4).full.rUp (S_145 I) (S_154 I) (by norm_num [Ev])
theorem S_156 {C : Net3} (I : In C) : C.Z 4 12 4 ≤ 3.225638519277526 :=
  C.S.turn (S_155 I) (by norm_num [Ev])
theorem S_157 {C : Net3} (I : In C) : zf (C.Z 4 4) (C.ZU 4 4) 4 ≤ 1.053359743748294 :=
  (C.S.graded 4 4).full.rUp (S_145 I) (S_154 I) (by norm_num [Ev])
theorem S_158 {C : Net3} (I : In C) : C.ZU 4 4 4 ≤ 0.062925239011117 :=
  C.O.rWall (S_157 I) I.o0 (((C.so 0 (by decide)).2 4).nonneg (c := 4) (by decide)) I.o1 I.u1 0.9976 (by norm_num [Ev])
theorem S_159 {C : Net3} (I : In C) : C.ZU 4 12 4 ≤ 0.000249157876847363 :=
  (C.S.sheetU (c := 4) (by decide)).rLen (a := 4) (b := 4) (a' := 4) (b' := 12) (S_158 I) 0.50084831665582 0.125637317564072 (by norm_num [Ev])
theorem S_160 {C : Net3} (I : In C) : zf (C.Z 4 12) (C.ZU 4 12) 4 ≤ 1.075378945010407 :=
  C.S.rZero (S_156 I) (S_159 I) (by norm_num [Ev])
theorem S_161 {C : Net3} (I : In C) : zf (C.Z 4 12) (C.ZU 4 12) 12 ≤ 1.243611093145182 :=
  (C.S.graded 4 12).full.rLen (S_160 I) 1.0183343238229275 (by norm_num [Ev])

-- Left out here: 22 repetitive declarations (S_162, S_163, S_164, …, S_183).
theorem S_184 {C : Net3} (I : In C) : C.nU 0 4 4 ≤ 0.0095838683552412 :=
  I.x0
theorem S_185 {C : Net3} (I : In C) : C.nU 0 12 12 ≤ 0.00000000000000000068213063781272 :=
  (C.sn 0 (by decide)).rLen (a := 4) (b := 4) (a' := 12) (b' := 12) (S_184 I) 0.312885336256714 0.0306306088674543 (by norm_num [Ev])
theorem S_186 {C : Net3} (I : In C) : C.n 0 12 12 + 2 * C.nU 0 12 12 ≤ 1.0000169955886740272 :=
  by linarith [(S_183 I), (S_185 I)]
theorem S_187 {C : Net3} (I : In C) : 0.999999999999999999999890073842319999 ≤ C.n 1 12 12 + 2 * C.nU 1 12 12 :=
  by have h := (I.f1.lo (a := 12) (b := 12) (y := 0.999999999999999999999890073842320000) P1_132 0.9999999999999999999999908394868600000 (by norm_num [Ev])); /-> h : 2 * 0.999999999999999999999890073842320000 ≤ C.n 1 12 12 + C.nm 1 12 12 ∧ C.nm 1 12 12 ≤ C.n 1 12 12 -/ linarith [h.1, h.2, ((C.sn 1 (by decide)).2 12).nonneg (c := 12) (by decide)]

-- Left out here: 85 repetitive declarations (P2_188, P2_189, P2_190, …, S_272).
theorem S_273 {C : Net3} (I : In C) : rad (zf (C.Z 12 12) (C.ZU 12 12)) ≤ 1.000249059501302833 :=
  (C.S.graded 12 12).full.rTemple (S_165 I).op (S_186 I) (S_187 I) (S_272 I) (by norm_num [Ev])

-- Left out here: 127 repetitive declarations (S_274, S_275, S_276, …, S_400).
theorem S_401 {C : Net3} (I : In C) : 0.99999999999999999999726021111199999 ≤ (C.n 0 20 40 + 2 * C.nU 0 20 40 + C.nm 0 20 40) / 2 :=
  by have h := (I.f0.lo (a := 20) (b := 40) (y := 0.99999999999999999999726021111200000) P0_10 0.999999999999999999999863010555600000 (by norm_num [Ev])); /-> h : 2 * 0.99999999999999999999726021111200000 ≤ C.n 0 20 40 + C.nm 0 20 40 ∧ C.nm 0 20 40 ≤ C.n 0 20 40 -/ linarith [h.1, h.2, ((C.sn 0 (by decide)).2 20).nonneg (c := 40) (by decide)]
theorem S_402 {C : Net3} (I : In C) : 0.99999999999999999999938929912399999 ≤ (C.n 1 20 40 + 2 * C.nU 1 20 40 + C.nm 1 20 40) / 2 := …  -- left out, as it's much like another proof
theorem S_403 {C : Net3} (I : In C) : C.n 1 20 40 + 2 * C.nU 1 20 40 ≤ 1.0000000000054204367827657 :=
  (C.S.graded 20 40).full.rMom (d := 1) (S_400 I) (S_394 I) (by norm_num [Ev])

-- Left out here: 11 repetitive declarations (P0_404, P0_405, P0_406, …, P0_414).
theorem S_415 {C : Net3} (I : In C) : C.n 0 20 40 + 2 * C.nU 0 20 40 + C.nm 0 20 40 ≤ 2.000000000000000000056569014723604 :=
  by linarith [I.f0.up2 P0_414, (S_393 I)]

-- Left out here: 13 repetitive declarations (P2_416, P2_417, P2_418, …, S_428).
theorem S_429 {C : Net3} (I : In C) : zf (C.Z 20 40) (C.ZU 20 40) 40 + C.Zm 40 40 20 ≤ 2.0000000000000000268513482057112 :=
  (C.S.graded 20 40).full.rPair (C.S.twist 20 40 (by decide)) (C.S.rad_twist (by decide) (by decide)) (S_387 I) (((C.S.graded 40 20).le (c := 20) (by decide)).trans (S_390 I)) (S_400 I) (I.f0.both (((C.sn 0 (by decide)).2 20).nonneg (c := 40) (by decide)) (S_401 I) (S_394 I) (by decide)) (I.f1.both (((C.sn 1 (by decide)).2 20).nonneg (c := 40) (by decide)) (S_402 I) (S_403 I) (by decide)) (S_415 I) (S_428 I) 0.9999999999938281777002154 0.0000000000054204367839872 0.36632797275587 0.0000000000061718222997847 0.999999999995330949235402798460804457681143297202 (by norm_num [Ev])
theorem S_430 {C : Net3} (I : In C) : C.ZU 40 40 20 ≤ 0.000000000000000000000000000000000000000000000001 := …  -- left out, as it's much like another proof
theorem S_431 {C : Net3} (I : In C) : ev (zf (C.Z 40 40) (C.ZU 40 40)) (C.Zm 40 40) 20 ≤ 1.0000000000000000134256741028557 :=
  C.S.rEven (S_429 I) (S_430 I) (by norm_num [Ev])
theorem S_432 {C : Net3} (I : In C) : Gap (ev (zf (C.Z 40 40) (C.ZU 40 40)) (C.Zm 40 40)) 20 0.143811017693279 :=
  (C.S.graded 40 40).even.rGap (S_134 I) (S_431 I) (by norm_num [Ev])

-- Left out here: 48 repetitive declarations (P0_433, P0_434, P0_435, …, S_480).
theorem S_481 {C : Net3} (I : In C) : rad (ev (zf (C.Z 40 40) (C.ZU 40 40)) (C.Zm 40 40)) ≤ 1.000000000000000000174257737284085 :=
  (C.S.graded 40 40).even.rTemple (S_432 I).op (S_451 I) (S_452 I) (S_480 I) (by norm_num [Ev])
theorem result {C : Net3} (I : In C) (h : C.Z = Zw (8 / 3 / 2.7506174069524200047938260748131068116992)) : Upper 1.011825398098579767551290640307028476331875 :=
  upper_of (b := 40) (s := 2.7506174069524200047938260748131068116992) (h ▸ (C.S.rad_ev (by decide)).trans (S_481 I)) 1.000000000000000000000108911085802555 1.0000000000000000000043564434321022 (by norm_num [Ev, Finset.sum_range_succ, Nat.factorial])
end Ice.Chain

open Ice
split_hints Numerics.net

open Numerics in
noncomputable def theData : Data := ⟨⟨RR, deg, D, odd, chi, full, cz, depth, limb, Az⟩, uA, uW, nb, NN, xs⟩

theorem tests_ok (H n r0 x r1 r2 r3 r4) (h : theTests H n r0 x r1 r2 r3 r4 = 1) : (H n).Ok theData.toTop n r0 x r1 r2 r3 r4 := …  -- left out, as it's much like another proof

theorem main : Facts → Upper (1.011825398098579767551290640307028476331875) := by
  intro ⟨hB, l0, u0, l1, l2, u2, hf, hU, h, _⟩
  --> hf : Numerics.fix 0 0 ≤ 1.0001 ∧ 0.998 ≤ Numerics.fix 1 0 ∧ Numerics.fix 2 0 ≤ 0.999 ∧ Numerics.fix 3 0 ≤ 3.5 ∧ Numerics.fix 0 1 ≤ 1e-4 ∧ Numerics.fix 1 1 ≤ 3e-4 ∧ Numerics.fix 2 1 ≤ 8e-4 ∧ Numerics.fix 3 1 ≤ 5e-3
  --> hU : Numerics.rU 0 ≤ 95838683552412e-16 ∧ Numerics.rU 2 ≤ 195216590535340e-16
  --> h : 1 / 10 ^ 9 < Chance.law.real {d | Passes d};  right✝ : True
  have B : theData.Base := hB
  obtain ⟨H, e⟩ := theHints
  --> H : ℕ → Hints;  e : Numerics.net = theTests H
  have f0 := Data.LoOk.from ((H 0).sound B.1 (n := 0) (by decide) h fun d k => tests_ok H _ _ _ _ _ _ _ (by rw [← e]; exact k.1)) l0 B (by decide)
  have f1 := Data.LoOk.from ((H 1).sound B.1 (n := 1) (by decide) h fun d k => tests_ok H _ _ _ _ _ _ _ (by rw [← e]; exact k.2.1)) l1 B (by decide)
  have f2 := Data.LoOk.from ((H 2).sound B.1 (n := 2) (by decide) h fun d k => tests_ok H _ _ _ _ _ _ _ (by rw [← e]; exact k.2.2.1)) l2 B (by decide)
  exact Chain.result (C := B.net3) ⟨FixOk.fix (w := Numerics.uW) hf, f0.mono (·.2 u0), f1.mono (·.1), f2.mono (·.2 u2),
    B.twist (by decide) hU.1, B.twist (by decide) hU.2⟩ rfl

end
```
